# Second-order energy of 10 electrons in 1/Z: bounds proved in Lean

## Problem

I want rigorous lower and upper bounds on the coefficient e₂, in hartree, in the expansion e₀Z² + e₁Z + e₂ + O(1/Z) of the lowest energy of 10 electrons around a nucleus of large charge Z. The Hamiltonian is the nonrelativistic Coulomb one, with a fixed point nucleus.

## Result

The exact value is between -15.90815920998020795299986174172959737879064644252462231648982042 and -15.90815920998020795299986174172959737879064644252462231253177810. The bounds differ by 2.5e-55 of the size of the lower one.

## The claim in Lean 4

```lean
import Mathlib

open MeasureTheory

abbrev Space := EuclideanSpace ℝ (Fin 3)

/-- `N` quantum particles: their masses, their potential energy, and a condition on their wave function. -/
structure Particles (N : ℕ) where
  mass : Fin N → ℝ
  potential : (Fin N → Space) → ℝ
  Allowed : ((Fin N → Space) → ℝ) → Prop

def Particles.IsState {N : ℕ} (S : Particles N) (ψ : (Fin N → Space) → ℝ) : Prop :=
  ContDiff ℝ (⊤ : ℕ∞) ψ ∧ HasCompactSupport ψ ∧ S.Allowed ψ ∧ ∫ x, ψ x ^ 2 = 1

noncomputable def kinetic {N : ℕ} (mass : Fin N → ℝ) (ψ : (Fin N → Space) → ℝ)
    (x : Fin N → Space) : ℝ :=
  ∑ i, ∑ k, fderiv ℝ ψ x (Pi.single i (EuclideanSpace.single k 1)) ^ 2 / (2 * mass i)

noncomputable def Particles.energy {N : ℕ} (S : Particles N) (ψ : (Fin N → Space) → ℝ) : ℝ :=
  ∫ x, (kinetic S.mass ψ x + S.potential x * ψ x ^ 2)

noncomputable def Particles.groundEnergy {N : ℕ} (S : Particles N) : ℝ :=
  sInf (S.energy '' {ψ | S.IsState ψ})

/-- The Pauli principle for electrons, of which the first `up` have spin up and the rest spin down. -/
def Pauli {N : ℕ} (up : ℕ) (ψ : (Fin N → Space) → ℝ) : Prop :=
  ∀ i j : Fin N, i ≠ j → (i.val < up ↔ j.val < up) → ∀ x, ψ (x ∘ Equiv.swap i j) = -ψ x

/-- The Coulomb energy of electrons at `x`, among nuclei given as (charge, position). -/
noncomputable def coulomb {N : ℕ} (nuclei : List (ℝ × Space)) (x : Fin N → Space) : ℝ :=
  ∑ i, ((∑ j ∈ Finset.Iio i, 1 / ‖x i - x j‖) - (nuclei.map fun n => n.1 / ‖x i - n.2‖).sum)

/-- The Coulomb repulsion of the nuclei, with each pair counted once. -/
noncomputable def nuclearRepulsion : List (ℝ × Space) → ℝ
  | [] => 0
  | n :: rest => (rest.map fun m => n.1 * m.1 / ‖n.2 - m.2‖).sum + nuclearRepulsion rest

/-- `N` electrons, `up` of them with spin up, among fixed nuclei. -/
noncomputable def molecule (N up : ℕ) (nuclei : List (ℝ × Space)) : Particles N where
  mass _ := 1
  potential x := coulomb nuclei x + nuclearRepulsion nuclei
  Allowed := Pauli up

/-- The same particles, with a further condition on their wave function. -/
def Particles.restrict {N : ℕ} (S : Particles N) (P : ((Fin N → Space) → ℝ) → Prop) : Particles N :=
  { S with Allowed := fun ψ => S.Allowed ψ ∧ P ψ }

/-- The same particles, with `V` added to their potential energy. -/
def Particles.perturb {N : ℕ} (S : Particles N) (V : (Fin N → Space) → ℝ) : Particles N :=
  { S with potential := fun x => S.potential x + V x }

/-- The energy levels, by the min-max principle. They are counted from 0, with multiplicity. -/
noncomputable def Particles.level {N : ℕ} (S : Particles N) (k : ℕ) : ℝ :=
  sInf {E | ∃ ψ : Fin (k + 1) → (Fin N → Space) → ℝ, ∀ c : Fin (k + 1) → ℝ, ∑ a, c a ^ 2 = 1 →
    S.IsState (∑ a, c a • ψ a) ∧ S.energy (∑ a, c a • ψ a) ≤ E}

noncomputable def mean {N : ℕ} (f ψ : (Fin N → Space) → ℝ) : ℝ :=
  ∫ x, f x * ψ x ^ 2

/-- The value of `A` in the ground state, or its least value if there are several: the lower limit of
`A ψ` as the energy of `ψ` tends to the lowest. -/
noncomputable def Particles.groundValue {N : ℕ} (S : Particles N) (A : ((Fin N → Space) → ℝ) → ℝ) : ℝ :=
  sSup {a | ∃ ε > 0, ∀ ψ, S.IsState ψ → S.energy ψ ≤ S.groundEnergy + ε → a ≤ A ψ}

/-- Electrons in the potential `v`, with their repulsion multiplied by `coupling`. -/
noncomputable def inPotential (N up : ℕ) (coupling : ℝ) (v : Space → ℝ) : Particles N where
  mass _ := 1
  potential x := coupling * (∑ i, ∑ j ∈ Finset.Iio i, 1 / ‖x i - x j‖) + ∑ i, v (x i)
  Allowed := Pauli up

/-- The energy divided by `Z²`, where `t = 1 / Z`. -/
noncomputable def scaledEnergy (t : ℝ) : ℝ :=
  (inPotential 10 5 t fun r => -1 / ‖r‖).groundEnergy

noncomputable def quantity : ℝ :=
  Filter.liminf (fun t => (scaledEnergy (2 * t) - 2 * scaledEnergy t + scaledEnergy 0) / (2 * t ^ 2))
    (nhdsWithin 0 (Set.Ioi 0))

def Claim (bound : ℝ) : Prop :=
  bound ≤ quantity
```

## Numerical facts

These assertions were checked in ball arithmetic. The proof assumes them, as the proposition `Facts` about exact real numbers, with their definitions in the namespace `Numerics`. A body of `...` stands for an array in the certificate.

```python
bits = 448
# Small polynomials in the perimetric coordinates, as coded lists of terms.
def cd1(t: Nat) -> Nat:
    return (9996003013 if t == 0 else 10004003103 if t == 1 else 9996003112 if t == 2 else 10004001202 if t == 3 else 10004003211 if t == 4 else 10004001301 if t == 5 else 10004003310 if t == 6 else 10004003400)
def cd2(t: Nat) -> Nat:
    return (9996003031 if t == 0 else 9996003121 if t == 1 else 10004003211 if t == 2 else 10004003301 if t == 3 else 10004003130 if t == 4 else 10004001220 if t == 5 else 10004001310 if t == 6 else 10004003400)
def cd3(t: Nat) -> Nat:
    return (9997002002 if t == 0 else 9997001011 if t == 1 else 9997001101 if t == 2 else 10001002020 if t == 3 else 9997001110 if t == 4 else 9998001200)
def cd4(t: Nat) -> Nat:
    return (9997002002 if t == 0 else 9999002020 if t == 1 else 10002001200)
def cd5(t: Nat) -> Nat:
    return (9998001012 if t == 0 else 9998001102 if t == 1 else 9996001111 if t == 2 else 10004001011 if t == 3 else 9996001201 if t == 4 else 10004001101 if t == 5 else 9998001210 if t == 6 else 10004001110 if t == 7 else 9998001300 if t == 8 else 10004001200)
def cd6(t: Nat) -> Nat:
    return (9999001000)
def cd7(t: Nat) -> Nat:
    return (9999001001 if t == 0 else 9999001100 if t == 1 else 10002001000)
def cd8(t: Nat) -> Nat:
    return (9999001002 if t == 0 else 9998001011 if t == 1 else 9998001101 if t == 2 else 9999001020 if t == 3 else 9998001110)
def cd9(t: Nat) -> Nat:
    return (9999001002 if t == 0 else 9998001011 if t == 1 else 9998001101 if t == 2 else 10001001020 if t == 3 else 9998001110 if t == 4 else 9998001200)
def cd10(t: Nat) -> Nat:
    return (9999001002 if t == 0 else 9998001011 if t == 1 else 9998001101 if t == 2 else 10001002020 if t == 3 else 9998001110 if t == 4 else 9997002200)
def cd11(t: Nat) -> Nat:
    return (9999001002 if t == 0 else 9999001020 if t == 1 else 10002001200)
def cd12(t: Nat) -> Nat:
    return (9999001002 if t == 0 else 9999002020 if t == 1 else 10003002200)
def cd13(t: Nat) -> Nat:
    return (9999001010 if t == 0 else 9999001100 if t == 1 else 10002001000)
def cd14(t: Nat) -> Nat:
    return (9999001011 if t == 0 else 9999001101 if t == 1 else 9999001110 if t == 2 else 9999001200)
def cd15(t: Nat) -> Nat:
    return (9999001011 if t == 0 else 10001001101 if t == 1 else 10001001110 if t == 2 else 10001001200)
def cd16(t: Nat) -> Nat:
    return (9999001012 if t == 0 else 9999001102 if t == 1 else 10002001002 if t == 2 else 9998001111 if t == 3 else 9998001201 if t == 4 else 10004001101 if t == 5 else 9999001210 if t == 6 else 9999001300 if t == 7 else 10002001200)
def cd17(t: Nat) -> Nat:
    return (9999001013 if t == 0 else 10001001103 if t == 1 else 9999001112 if t == 2 else 10003001202 if t == 3 else 10001001211 if t == 4 else 10003001301 if t == 5 else 10001001310 if t == 6 else 10001001400)
def cd18(t: Nat) -> Nat:
    return (9999001014 if t == 0 else 9999001104 if t == 1 else 10002001004 if t == 2 else 9996001113 if t == 3 else 9996001203 if t == 4 else 10008001103 if t == 5 else 9994001212 if t == 6 else 9994001302 if t == 7 else 10012001202 if t == 8 else 9996001311 if t == 9 else 9996001401 if t == 10 else 10008001301 if t == 11 else 9999001410 if t == 12 else 9999001500 if t == 13 else 10002001400)
def cd19(t: Nat) -> Nat:
    return (9999001015 if t == 0 else 10001001105 if t == 1 else 9997001114 if t == 2 else 10005001204 if t == 3 else 9998001213 if t == 4 else 10010001303 if t == 5 else 10002001312 if t == 6 else 10010001402 if t == 7 else 10003001411 if t == 8 else 10005001501 if t == 9 else 10001001510 if t == 10 else 10001001600)
def cd20(t: Nat) -> Nat:
    return (9999001032 if t == 0 else 10003001122 if t == 1 else 10002001022 if t == 2 else 10003001212 if t == 3 else 9992001112 if t == 4 else 9999001302 if t == 5 else 10002001202 if t == 6 else 10004001131 if t == 7 else 10006001221 if t == 8 else 9992001121 if t == 9 else 9996001211 if t == 10 else 9998001401 if t == 11 else 10004001301 if t == 12 else 9999001230 if t == 13 else 9997001320 if t == 14 else 10002001220 if t == 15 else 9997001410 if t == 16 else 10004001310 if t == 17 else 9999001500 if t == 18 else 10002001400)
def cd21(t: Nat) -> Nat:
    return (9999001033 if t == 0 else 10009001123 if t == 1 else 9991001213 if t == 2 else 10001001303 if t == 3 else 10009001132 if t == 4 else 9991001222 if t == 5 else 9985001312 if t == 6 else 10003001402 if t == 7 else 9991001231 if t == 8 else 9985001321 if t == 9 else 9997001411 if t == 10 else 10003001501 if t == 11 else 10001001330 if t == 12 else 10003001420 if t == 13 else 10003001510 if t == 14 else 10001001600)
# Left out here: 26 repetitive lines, which define cd22, cd23, cd24, cd25, cd26, cd27, cd28, cd29, cd30, cd31, cd32, cd33 and more.

def cd35(t: Nat) -> Nat:
    return (9999008032 if t == 0 else 9997008122 if t == 1 else 10001004022 if t == 2 else 9997008212 if t == 3 else 10001002112 if t == 4 else 9999004012 if t == 5 else 9999008302 if t == 6 else 10001004202 if t == 7 else 9999004102 if t == 8 else 9999004131 if t == 9 else 10001004031 if t == 10 else 9997004221 if t == 11 else 10005004121 if t == 12 else 9999002021 if t == 13 else 9997004311 if t == 14 else 10007004211 if t == 15 else 9997002111 if t == 16 else 10001002011 if t == 17 else 9999004401 if t == 18 else 10003004301 if t == 19 else 9999001201 if t == 20 else 10001002101 if t == 21 else 9999008230 if t == 22 else 10001004130 if t == 23 else 9997008320 if t == 24 else 10001001220 if t == 25 else 9999002120 if t == 26 else 9997008410 if t == 27 else 10005004310 if t == 28 else 9995004210 if t == 29 else 10001002110 if t == 30 else 9999008500 if t == 31 else 10001002400 if t == 32 else 9997004300 if t == 33 else 10001002200)
# Left out here: 18 repetitive lines, which define cd36, cd37, cd38, cd39, cd40, cd41, cd42, cd43, cd44.

def cd45(t: Nat) -> Nat:
    return (10001001012 if t == 0 else 10001001102 if t == 1 else 10001001021 if t == 2 else 10002001111 if t == 3 else 10001001201 if t == 4 else 10001001120 if t == 5 else 10001001210)
def cd46(t: Nat) -> Nat:
    return (10001001020 if t == 0 else 10002001110 if t == 1 else 10001001200)
def cd47(t: Nat) -> Nat:
    return (10001001021 if t == 0 else 9998001011 if t == 1 else 9999001201 if t == 2 else 10002001101 if t == 3 else 9999001120 if t == 4 else 9998001210 if t == 5 else 10002001110 if t == 6 else 9999001300 if t == 7 else 10002001200)
def cd48(t: Nat) -> Nat:
    return (10001001021 if t == 0 else 10002001111 if t == 1 else 9998001011 if t == 2 else 10001001201 if t == 3 else 9998001101 if t == 4 else 10001001120 if t == 5 else 10002001210 if t == 6 else 9998001110 if t == 7 else 10001001300 if t == 8 else 9998001200)
def cd49(t: Nat) -> Nat:
    return (10001001022 if t == 0 else 9996001112 if t == 1 else 10001001202 if t == 2 else 9996001121 if t == 3 else 9998001211 if t == 4 else 10002001301 if t == 5 else 10001001220 if t == 6 else 10002001310 if t == 7 else 10001001400)
def cd50(t: Nat) -> Nat:
    return (10001001022 if t == 0 else 9999001202 if t == 1 else 9998001211 if t == 2 else 9998001301 if t == 3 else 9999001220 if t == 4 else 9998001310 if t == 5 else 9999001400)
def cd51(t: Nat) -> Nat:
    return (10001001023 if t == 0 else 9998001013 if t == 1 else 9999001203 if t == 2 else 10002001103 if t == 3 else 10001001122 if t == 4 else 9998001212 if t == 5 else 9998001112 if t == 6 else 9997001302 if t == 7 else 10006001202 if t == 8 else 9999001221 if t == 9 else 9996001311 if t == 10 else 10002001211 if t == 11 else 9997001401 if t == 12 else 10006001301 if t == 13 else 9999001320 if t == 14 else 9998001410 if t == 15 else 10002001310 if t == 16 else 9999001500 if t == 17 else 10002001400)
def cd52(t: Nat) -> Nat:
    return (10001001024 if t == 0 else 9996001114 if t == 1 else 10001001204 if t == 2 else 9998001123 if t == 3 else 9990001213 if t == 4 else 10004001303 if t == 5 else 9994001222 if t == 6 else 9994001312 if t == 7 else 10006001402 if t == 8 else 9998001321 if t == 9 else 10002001411 if t == 10 else 10004001501 if t == 11 else 10001001420 if t == 12 else 10002001510 if t == 13 else 10001001600)
def cd53(t: Nat) -> Nat:
    return (10001001102 if t == 0 else 10001001201)
def cd54(t: Nat) -> Nat:
    return (10001001120 if t == 0 else 10001001210)
def cd55(t: Nat) -> Nat:
    return (10001002002 if t == 0 else 9997001011 if t == 1 else 9997001101 if t == 2 else 9997002020 if t == 3 else 9997001110 if t == 4 else 9998001200)
def cd56(t: Nat) -> Nat:
    return (10001002002 if t == 0 else 9998001011 if t == 1 else 9998001101 if t == 2 else 9999001020 if t == 3 else 9998001110 if t == 4 else 9997002200)
def cd57(t: Nat) -> Nat:
    return (10001002002 if t == 0 else 9999001011 if t == 1 else 9999001101 if t == 2 else 9999002020 if t == 3 else 9999001110 if t == 4 else 9999001200)
def cd58(t: Nat) -> Nat:
    return (10001002011 if t == 0 else 10001002101 if t == 1 else 10001002110 if t == 2 else 10001002200)
def cd59(t: Nat) -> Nat:
    return (10001003020 if t == 0 else 10002003110 if t == 1 else 10001003200)
def cd60(t: Nat) -> Nat:
    return (10001005022 if t == 0 else 10001005112 if t == 1 else 10001005202 if t == 2 else 10001005121 if t == 3 else 10003005211 if t == 4 else 10002005301 if t == 5 else 10001005220 if t == 6 else 10002005310 if t == 7 else 10001005400)
def cd61(t: Nat) -> Nat:
    return (10001008031 if t == 0 else 10003008121 if t == 1 else 9999004021 if t == 2 else 10003008211 if t == 3 else 9999002111 if t == 4 else 10001004011 if t == 5 else 10001008301 if t == 6 else 9999004201 if t == 7 else 10001004101 if t == 8 else 10001008130 if t == 9 else 10003008220 if t == 10 else 9999004120 if t == 11 else 10003008310 if t == 12 else 9999002210 if t == 13 else 10001004110 if t == 14 else 10001008400 if t == 15 else 9999004300 if t == 16 else 10001004200)
def cd62(t: Nat) -> Nat:
    return (10001008033 if t == 0 else 10003008123 if t == 1 else 9999004023 if t == 2 else 10003008213 if t == 3 else 9999002113 if t == 4 else 10001004013 if t == 5 else 10001008303 if t == 6 else 9999004203 if t == 7 else 10001004103 if t == 8 else 10003008132 if t == 9 else 10009008222 if t == 10 else 9997004122 if t == 11 else 10009008312 if t == 12 else 9997002212 if t == 13 else 10003004112 if t == 14 else 10003008402 if t == 15 else 9997004302 if t == 16 else 10003004202 if t == 17 else 10003008231 if t == 18 else 10009008321 if t == 19 else 9997004221 if t == 20 else 10009008411 if t == 21 else 9997002311 if t == 22 else 10003004211 if t == 23 else 10003008501 if t == 24 else 9997004401 if t == 25 else 10003004301 if t == 26 else 10001008330 if t == 27 else 10003008420 if t == 28 else 9999004320 if t == 29 else 10003008510 if t == 30 else 9999002410 if t == 31 else 10001004310 if t == 32 else 10001008600 if t == 33 else 9999004500 if t == 34 else 10001004400)
def cd63(t: Nat) -> Nat:
    return (10001016122 if t == 0 else 9999016022 if t == 1 else 10001008212 if t == 2 else 9999004112 if t == 3 else 10001008012 if t == 4 else 10001016302 if t == 5 else 9997016202 if t == 6 else 10001008102 if t == 7 else 10001016131 if t == 8 else 9999016031 if t == 9 else 10001004221 if t == 10 else 9993016121 if t == 11 else 10001004021 if t == 12 else 10005016311 if t == 13 else 9987016211 if t == 14 else 10003004111 if t == 15 else 9999004011 if t == 16 else 10001008401 if t == 17 else 9993016301 if t == 18 else 10001002201 if t == 19 else 9999004101 if t == 20 else 10001016230 if t == 21 else 9999016130 if t == 22 else 10003016320 if t == 23 else 9997008220 if t == 24 else 10001004120 if t == 25 else 10003016410 if t == 26 else 9991016310 if t == 27 else 10005008210 if t == 28 else 9999004110 if t == 29 else 10001016500 if t == 30 else 9999004400 if t == 31 else 10003008300 if t == 32 else 9999004200)
def cd64(t: Nat) -> Nat:
    return (10001016123 if t == 0 else 9999016023 if t == 1 else 9999016303 if t == 2 else 10001016203 if t == 3 else 10001016132 if t == 4 else 9999016032 if t == 5 else 10001016222 if t == 6 else 9999008122 if t == 7 else 10001008022 if t == 8 else 9997016312 if t == 9 else 10003016212 if t == 10 else 9997016402 if t == 11 else 10001004302 if t == 12 else 9999008202 if t == 13 else 9997016321 if t == 14 else 10003016221 if t == 15 else 9997008411 if t == 16 else 10001002311 if t == 17 else 9999004211 if t == 18 else 9997016501 if t == 19 else 10005016401 if t == 20 else 9999004301 if t == 21 else 9999016330 if t == 22 else 10001016230 if t == 23 else 9997016420 if t == 24 else 10001004320 if t == 25 else 9999008220 if t == 26 else 9997016510 if t == 27 else 10005016410 if t == 28 else 9999004310 if t == 29 else 9999016600 if t == 30 else 10001008500 if t == 31 else 9999008400)
# Left out here: 18 repetitive lines, which define cd65, cd66, cd67, cd68, cd69, cd70, cd71, cd72, cd73.

def uid(d: Nat) -> Nat:
    return ((((((((45 if d == 1 else 0) if d < 2 else (44 if d == 2 else 0)) if d < 10 else ((37 if d == 10 else 0) if d < 19 else (46 if d == 19 else 0))) if d < 20 else (((15 if d == 20 else 0) if d < 22 else (15 if d == 22 else 0)) if d < 23 else ((40 if d == 23 else 0) if d < 28 else ((69 if d == 28 else 0) if d < 37 else (73 if d == 37 else 0))))) if d < 38 else ((((2 if d == 38 else 0) if d < 39 else (71 if d == 39 else 0)) if d < 40 else ((2 if d == 40 else 0) if d < 41 else (72 if d == 41 else 0))) if d < 42 else (((1 if d == 42 else 0) if d < 43 else (71 if d == 43 else 0)) if d < 44  … (5630 more characters)
def ucd(d: Nat, t: Nat) -> Nat:
    return (((((((cd1(t) if d == 1 else 0) if d < 2 else (cd2(t) if d == 2 else 0)) if d < 3 else ((cd3(t) if d == 3 else 0) if d < 4 else (cd4(t) if d == 4 else 0))) if d < 5 else (((cd5(t) if d == 5 else 0) if d < 6 else (cd6(t) if d == 6 else 0)) if d < 7 else ((cd7(t) if d == 7 else 0) if d < 8 else ((cd8(t) if d == 8 else 0) if d < 9 else (cd9(t) if d == 9 else 0))))) if d < 10 else ((((cd10(t) if d == 10 else 0) if d < 11 else (cd11(t) if d == 11 else 0)) if d < 12 else ((cd12(t) if d == 12 else 0) if d < 13 else (cd13(t) if d == 13 else 0))) if d < 14 else (((cd14(t) if d == 14 else 0)  … (2653 more characters)
# Left out here: 2 repetitive lines, which define ucn.

@table(1000)
def cnt(d: Nat) -> Nat:
    return ucn(uid(d))
def code(d: Nat, t: Nat) -> Nat:
    return ucd(uid(d),t)
@table(1000,64)
def pa(d: Nat, t: Nat) -> Nat:
    return code(d,t)%10
@table(1000,64)
def pb(d: Nat, t: Nat) -> Nat:
    return code(d,t)//10%10
@table(1000,64)
def pc(d: Nat, t: Nat) -> Nat:
    return code(d,t)//100%10
@table(1000,64)
def pz(d: Nat, t: Nat) -> Real:
    return (real(code(d,t)//1000000)-10000)/real(code(d,t)//1000%1000)
# The eleven pair channels, and their four angular types.
def cty(c: Nat) -> Nat:
    return (0 if c == 0 else 0 if c == 1 else 0 if c == 2 else 0 if c == 3 else 0 if c == 4 else 1 if c == 5 else 1 if c == 6 else 1 if c == 7 else 1 if c == 8 else 2 if c == 9 else 3)
@table(11)
def cen(c: Nat) -> Real:
    return (real(-1) if c == 0 else -5/8 if c == 1 else -5/8 if c == 2 else -1/4 if c == 3 else -1/4 if c == 4 else -5/8 if c == 5 else -5/8 if c == 6 else -1/4 if c == 7 else -1/4 if c == 8 else -1/4 if c == 9 else -1/4)
def cwt(c: Nat) -> Real:
    return (real(1) if c == 0 else 1/64 if c == 1 else 3/64 if c == 2 else 1/1024 if c == 3 else 1/3072 if c == 4 else 1/64 if c == 5 else 3/64 if c == 6 else 1/2048 if c == 7 else 3/2048 if c == 8 else 3/2048 if c == 9 else 1/2048)
def csg(c: Nat) -> Real:
    return (real(1) if c == 0 else real(1) if c == 1 else real(-1) if c == 2 else real(1) if c == 3 else real(1) if c == 4 else real(1) if c == 5 else real(-1) if c == 6 else real(1) if c == 7 else real(-1) if c == 8 else real(1) if c == 9 else real(1))
def nm(y: Nat) -> Nat:
    return (1 if y == 0 else 2 if y == 1 else 1 if y == 2 else 3)
def gd(y: Nat) -> Nat:
    return (0 if y == 0 else 2 if y == 1 else 4 if y == 2 else 4)
def nv(y: Nat) -> Nat:
    return (3 if y == 0 else 4 if y == 1 else 1 if y == 2 else 4)
@table(4)
def tau(y: Nat) -> Real:
    return -1 if y == 2 else 1
def vs(y: Nat, v: Nat) -> Nat:
    return ((0 if v == 0 else 1 if v == 1 else 2) if y == 0 else (0 if v == 0 else 1 if v == 1 else 2 if v == 2 else 2) if y == 1 else (2) if y == 2 else (0 if v == 0 else 1 if v == 1 else 2 if v == 2 else 2))
def vl(y: Nat, v: Nat) -> Nat:
    return ((0 if v == 0 else 0 if v == 1 else 1) if y == 0 else (1 if v == 0 else 1 if v == 1 else 0 if v == 2 else 2) if y == 1 else (1) if y == 2 else (2 if v == 0 else 2 if v == 1 else 1 if v == 2 else 3))
def kap(y: Nat, v: Nat) -> Real:
    return ((real(1) if v == 0 else 1/32 if v == 1 else 1/32) if y == 0 else (real(1) if v == 0 else 1/32 if v == 1 else 3/32 if v == 2 else 1/48) if y == 1 else (1/16) if y == 2 else (4/3 if v == 0 else 1/24 if v == 1 else 5/12 if v == 2 else 1/40))
def sb(s: Nat) -> Real:
    return 1 if s == 0 else 1/2
def sn(s: Nat) -> Real:
    return 1 if s == 0 else 1/32
def sl(s: Nat) -> Nat:
    return 1 if s == 2 else 0
def se(s: Nat) -> Real:
    return -1/2 if s == 0 else -1/8
def sr(s: Nat) -> Real:
    return real(2) if s == 1 else 1
def sq(s: Nat) -> Real:
    return -1 if s == 1 else 0
@table(17)
def ea(k: Nat) -> Real:
    return 1 if k == 0 else (1/2 if k < 3 else real(3)**(k-3)*(3/2)**(k-8))
@table(17)
def eb(k: Nat) -> Real:
    return 1 if k == 1 else (1/2 if k < 3 else real(3)**(k-3)*(3/2)**(k-8))
@table(17)
def ec(k: Nat) -> Real:
    return ea(k)+eb(k)
@table(200,200)
def bn(n: Nat, k: Nat) -> Real:
    return choose(n,k)
@table(300)
def fa(n: Nat) -> Real:
    return factorial(n)
def mu(n: Nat, b: Real) -> Real:
    return fa(n)/b**(n+1)
def fpn(j: Nat, b: Real) -> Real:
    return (-b)**j/fa(j)*(sum(1/real(t+1) for t in range(j))-log(b))
def fp(n: Nat, S: Nat, b: Real) -> Real:
    return mu(n-S,b) if S <= n else fpn(S-n-1,b)
def th(z: Nat) -> Real:
    return 1 if z == 0 else 2/3
@table(2,128)
def po(z: Nat, n: Nat) -> Real:
    return prod(th(z)+real(t) for t in range(n))
@table(2,128)
def om(z: Nat, n: Nat) -> Real:
    return fa(n)/po(z,n)
def pf(z: Nat, x: Real) -> Real:
    return 1/x if z == 0 else exp(-(2/3)*log(x))
# Trial functions. The proof holds for any values of these.
def dgd(c: Nat, k: Nat) -> Nat: ...
def word(i: Nat) -> Nat: ...
def wid(i: Nat) -> Nat: ...
def sft(i: Nat) -> Nat: ...
def flt(a: Nat, i: Nat, t: Nat) -> Real: ...
@table(40,200)
def aux(a: Nat, i: Nat) -> Real:
    return sum(flt(a,i,t) for t in range(7))
@table(11,17)
def dg(c: Nat, k: Nat) -> Nat:
    return dgd(c,k)+3
def mx(c: Nat) -> Nat: ...
def half(c: Nat, m: Nat) -> Nat:
    return 1 if 2*m+1 == nm(cty(c)) else 0
def odd(c: Nat) -> Nat:
    return 1 if c == 2 else 0
def start(c: Nat, m: Nat, k: Nat, n: Nat) -> Nat: ...
def rid(c: Nat, m: Nat, k: Nat, n: Nat, d: Nat) -> Nat:
    return (((c*2+m)*17+k)*90+d)*90+n
def get(s: Nat, n: Nat) -> Nat:
    return (word(s//32)+word(s//32+1)*4294967296)//2**(s%32)%2**n
@table(4096)
def two(n: Nat) -> Real:
    return real(2)**n
@table(90,90,90)
def JC(d: Nat, j: Nat, a: Nat) -> Real:
    return (-1)**(d-a)*bn(d-j,a-j)*bn(d+1+a,d-j)*sqrt((2*j+1)*(2*d+2)) if j <= a and a <= d else 0
@table(90,90,90)
def LG(e: Nat, j: Nat, i: Nat) -> Real:
    return sum((-1)**t*bn(j,t)**2*bn(e-j,i-t) for t in range(min(i,j)+1)) if j <= e and i <= e else 0
def raw(c: Nat, m: Nat, k: Nat, n: Nat, d: Nat, j: Nat) -> Real:
    W = wid(rid(c,m,k,n,d))
    s = start(c,m,k,n)+sum(wid(rid(c,m,k,n,e))*((e+2-odd(c))//2 if half(c,m) == 1 else e+1) for e in range(d))+W*(j//(1+half(c,m)))
    return (sum(get(s+30*t,min(30,W-30*t))*two(30*t) for t in range((W+29)//30))-two(W-1))*two(sft(rid(c,m,k,n,d)))/two(2000)
def dl(i: Nat, j: Nat, l: Nat) -> Real:
    return 1 if i+j+l == 0 else real(0)
def prd(c: Nat, k: Nat, m: Nat, i: Nat, j: Nat, l: Nat) -> Real:
    return (sum(pz(100+(c*5+min(k,4))*3+m%3,t)*dl(i-pa(100+(c*5+min(k,4))*3+m%3,t),j-pb(100+(c*5+min(k,4))*3+m%3,t),l-pc(100+(c*5+min(k,4))*3+m%3,t)) if pa(100+(c*5+min(k,4))*3+m%3,t) <= i and pb(100+(c*5+min(k,4))*3+m%3,t) <= j and pc(100+(c*5+min(k,4))*3+m%3,t) <= l else 0 for t in range(cnt(100+(c*5+min(k,4))*3+m%3)))) if i+j+l < 3 else 0
def src(c: Nat, k: Nat, m: Nat, i: Nat, j: Nat, l: Nat) -> Real:
    return (sum(pz(2,t)*prd(c,k,m,i-pa(2,t),j-pb(2,t),l-pc(2,t)) if pa(2,t) <= i and pb(2,t) <= j and pc(2,t) <= l else 0 for t in range(cnt(2)))) if i+j+l < 5 else 0
def nul(c: Nat, k: Nat, m: Nat, i: Nat, j: Nat, l: Nat) -> Real:
    return aux(33,c)*prd(c,k,m,i,j,l)+aux(34,c)*prd(7-c if cty(c) == 0 and 3 <= c else c,k,m,i,j,l)+(((aux(c,i+l)*bn(i+l,i) if j == 0 and i+l < dg(c,k) else 0) if m+1 == nm(cty(c)) else 0)+((aux(11+c,j+l)*bn(j+l,j) if i == 0 and j+l < dg(c,k) else 0) if m == 0 else 0) if k == 3 and cty(c) != 2 else 0)
def chan(c: Nat) -> Real:
    y = cty(c)
    @table((nm(y)+1)//2,17,mx(c),mx(c),mx(c))
    def C0(m: Nat, k: Nat, n: Nat, d: Nat, j: Nat) -> Real:
        return raw(c,m,k,n,d,j) if j <= d and 0 < wid(rid(c,m,k,n,d)) and (half(c,m) == 0 or j%2 == odd(c)) else 0
    @table((nm(y)+1)//2,17,mx(c),mx(c),mx(c))
    def C1(m: Nat, k: Nat, n: Nat, a: Nat, j: Nat) -> Real:
        return sum(C0(m,k,n,a+t,j)*JC(a+t,j,a) for t in range(n+1-a)) if n < dg(c,k) and j <= a and a <= n and (half(c,m) == 0 or j%2 == odd(c)) else 0
    @table((nm(y)+1)//2,17,mx(c),mx(c),mx(c))
    def C2(m: Nat, k: Nat, n: Nat, a: Nat, j: Nat) -> Real:
        return two(n-a)*sum(C1(m,k,n,j+t,j)*bn(n-j-t,n-a) for t in range(a+1-j)) if n < dg(c,k) and j <= a and a <= n and (half(c,m) == 0 or j%2 == odd(c)) else 0
    def C3(k: Nat, m: Nat, i: Nat, j: Nat, l: Nat) -> Real:
        return sum(C2(m,k,i+j+l,i+j,t)*LG(i+j,t,i) for t in range(i+j+1))
    @table(17,nm(y),mx(c)+5,mx(c)+5,mx(c)+5)
    def U(k: Nat, m: Nat, i: Nat, j: Nat, l: Nat) -> Real:
        return (C3(k,m,i,j,l) if 2*m < nm(y) else csg(c)*C3(k,0,j,i,l)) if i+j+l < dg(c,k) else 0
    def D1(f: Nat, k: Nat, m: Nat, i: Nat, j: Nat, l: Nat) -> Real:
        return U(k,m,i,j,l) if f == 0 else (real(i+1)*U(k,m,i+1,j,l)-eb(k)*U(k,m,i,j,l) if f == 1 else (real(j+1)*U(k,m,i,j+1,l)-ea(k)*U(k,m,i,j,l) if f == 2 else real(l+1)*U(k,m,i,j,l+1)-ec(k)*U(k,m,i,j,l)))
    def D2(e: Nat, f: Nat, k: Nat, m: Nat, i: Nat, j: Nat, l: Nat) -> Real:
        return D1(f,k,m,i,j,l) if e == 0 else (real(i+1)*D1(f,k,m,i+1,j,l)-eb(k)*D1(f,k,m,i,j,l) if e == 1 else (real(j+1)*D1(f,k,m,i,j+1,l)-ea(k)*D1(f,k,m,i,j,l) if e == 2 else real(l+1)*D1(f,k,m,i,j,l+1)-ec(k)*D1(f,k,m,i,j,l)))
    @table(17,nm(y),mx(c)+3,mx(c)+3,mx(c)+3)
    def MU(k: Nat, m: Nat, i: Nat, j: Nat, l: Nat) -> Real:
        return (sum(pz(1,t)*U(k,m,i-pa(1,t),j-pb(1,t),l-pc(1,t)) if pa(1,t) <= i and pb(1,t) <= j and pc(1,t) <= l else 0 for t in range(cnt(1)))) if i+j+l < dg(c,k)+3 else 0
    @table(17,nm(y),mx(c)+3,mx(c)+3,mx(c)+3)
    def KU(k: Nat, m: Nat, i: Nat, j: Nat, l: Nat) -> Real:
        return (sum(sum(pz(400+(((y*3+m)*3+n)*4+e)*4+f,t)*D2(e,f,k,n,i-pa(400+(((y*3+m)*3+n)*4+e)*4+f,t),j-pb(400+(((y*3+m)*3+n)*4+e)*4+f,t),l-pc(400+(((y*3+m)*3+n)*4+e)*4+f,t)) if pa(400+(((y*3+m)*3+n)*4+e)*4+f,t) <= i and pb(400+(((y*3+m)*3+n)*4+e)*4+f,t) <= j and pc(400+(((y*3+m)*3+n)*4+e)*4+f,t) <= l else 0 for t in range(cnt(400+(((y*3+m)*3+n)*4+e)*4+f))) for n in range(nm(y)) for e in range(4) for f in range(e+1))+(-cen(c))*MU(k,m,i,j,l)) if i+j+l < dg(c,k)+3 else 0
    def row(k: Nat, m: Nat) -> Real:
        @table(dg(c,k)+gd(y),dg(c,k)+gd(y),dg(c,k)+gd(y))
        def GU(i: Nat, j: Nat, l: Nat) -> Real:
            return (sum(sum(pz(10+(y*3+m)*3+n,t)*U(k,n,i-pa(10+(y*3+m)*3+n,t),j-pb(10+(y*3+m)*3+n,t),l-pc(10+(y*3+m)*3+n,t)) if pa(10+(y*3+m)*3+n,t) <= i and pb(10+(y*3+m)*3+n,t) <= j and pc(10+(y*3+m)*3+n,t) <= l else 0 for t in range(cnt(10+(y*3+m)*3+n))) for n in range(nm(y)))) if i+j+l < dg(c,k)+gd(y) else 0
        def g1(k2: Nat) -> Real:
            @table(max(dg(c,k)+gd(y),dg(c,k2)+3),min(dg(c,k)+gd(y),dg(c,k2)+3))
            def La(i: Nat, t: Nat) -> Real:
                return bn(i,t)*po(0,i)/(eb(k)+eb(k2))**i
            @table(max(dg(c,k)+gd(y),dg(c,k2)+3),min(dg(c,k)+gd(y),dg(c,k2)+3))
            def Lb(i: Nat, t: Nat) -> Real:
                return bn(i,t)*po(0,i)/(ea(k)+ea(k2))**i
            @table(max(dg(c,k)+gd(y),dg(c,k2)+3),min(dg(c,k)+gd(y),dg(c,k2)+3))
            def Lc(i: Nat, t: Nat) -> Real:
                return bn(i,t)*po(0,i)/(ec(k)+ec(k2))**i
            @table(dg(c,k)+gd(y),dg(c,k)+gd(y),min(dg(c,k)+gd(y),dg(c,k2)+3))
            def X1(i: Nat, j: Nat, l: Nat) -> Real:
                return sum(La(l+s,l)*GU(l+s,i,j) for s in range(dg(c,k)+gd(y)-(i+j+l)))
            @table(dg(c,k)+gd(y),min(dg(c,k)+gd(y),dg(c,k2)+3),min(dg(c,k)+gd(y),dg(c,k2)+3))
            def X2(i: Nat, j: Nat, l: Nat) -> Real:
                return sum(Lb(l+s,l)*X1(l+s,i,j) for s in range(dg(c,k)+gd(y)-(i+j+l))) if j+l < min(dg(c,k)+gd(y),dg(c,k2)+3) else 0
            def X3(i: Nat, j: Nat, l: Nat) -> Real:
                return sum(Lc(l+s,l)*X2(l+s,i,j) for s in range(dg(c,k)+gd(y)-(i+j+l)))
            @table(dg(c,k2)+3,dg(c,k2)+3,min(dg(c,k)+gd(y),dg(c,k2)+3))
            def Y1(i: Nat, j: Nat, l: Nat) -> Real:
                return sum(La(l+s,l)*KU(k2,m,l+s,i,j) for s in range(dg(c,k2)+3-(i+j+l)))
            @table(dg(c,k2)+3,min(dg(c,k)+gd(y),dg(c,k2)+3),min(dg(c,k)+gd(y),dg(c,k2)+3))
            def Y2(i: Nat, j: Nat, l: Nat) -> Real:
                return sum(Lb(l+s,l)*Y1(l+s,i,j) for s in range(dg(c,k2)+3-(i+j+l))) if j+l < min(dg(c,k)+gd(y),dg(c,k2)+3) else 0
            def Y3(i: Nat, j: Nat, l: Nat) -> Real:
                return sum(Lc(l+s,l)*Y2(l+s,i,j) for s in range(dg(c,k2)+3-(i+j+l)))
            return pf(0,(eb(k)+eb(k2))*(ea(k)+ea(k2))*(ec(k)+ec(k2)))*sum(om(0,i)*om(0,j)*sum(om(0,l)*X3(i,j,l)*Y3(i,j,l) for l in range(min(dg(c,k)+gd(y),dg(c,k2)+3)-(i+j))) for i in range(min(dg(c,k)+gd(y),dg(c,k2)+3)) for j in range(min(dg(c,k)+gd(y),dg(c,k2)+3)-i))
        def g2(k2: Nat) -> Real:
            @table(max(dg(c,k)+gd(y),(5 if k2 < 4 else 0)),min(dg(c,k)+gd(y),(5 if k2 < 4 else 0)))
            def La(i: Nat, t: Nat) -> Real:
                return bn(i,t)*po(0,i)/(eb(k)+eb(k2))**i
            @table(max(dg(c,k)+gd(y),(5 if k2 < 4 else 0)),min(dg(c,k)+gd(y),(5 if k2 < 4 else 0)))
            def Lb(i: Nat, t: Nat) -> Real:
                return bn(i,t)*po(0,i)/(ea(k)+ea(k2))**i
            @table(max(dg(c,k)+gd(y),(5 if k2 < 4 else 0)),min(dg(c,k)+gd(y),(5 if k2 < 4 else 0)))
            def Lc(i: Nat, t: Nat) -> Real:
                return bn(i,t)*po(0,i)/(ec(k)+ec(k2))**i
            @table(dg(c,k)+gd(y),dg(c,k)+gd(y),min(dg(c,k)+gd(y),(5 if k2 < 4 else 0)))
            def X1(i: Nat, j: Nat, l: Nat) -> Real:
                return sum(La(l+s,l)*GU(l+s,i,j) for s in range(dg(c,k)+gd(y)-(i+j+l)))
            @table(dg(c,k)+gd(y),min(dg(c,k)+gd(y),(5 if k2 < 4 else 0)),min(dg(c,k)+gd(y),(5 if k2 < 4 else 0)))
            def X2(i: Nat, j: Nat, l: Nat) -> Real:
                return sum(Lb(l+s,l)*X1(l+s,i,j) for s in range(dg(c,k)+gd(y)-(i+j+l))) if j+l < min(dg(c,k)+gd(y),(5 if k2 < 4 else 0)) else 0
            def X3(i: Nat, j: Nat, l: Nat) -> Real:
                return sum(Lc(l+s,l)*X2(l+s,i,j) for s in range(dg(c,k)+gd(y)-(i+j+l)))
            @table((5 if k2 < 4 else 0),(5 if k2 < 4 else 0),min(dg(c,k)+gd(y),(5 if k2 < 4 else 0)))
            def Y1(i: Nat, j: Nat, l: Nat) -> Real:
                return sum(La(l+s,l)*src(c,k2,m,l+s,i,j) for s in range((5 if k2 < 4 else 0)-(i+j+l)))
            @table((5 if k2 < 4 else 0),min(dg(c,k)+gd(y),(5 if k2 < 4 else 0)),min(dg(c,k)+gd(y),(5 if k2 < 4 else 0)))
            def Y2(i: Nat, j: Nat, l: Nat) -> Real:
                return sum(Lb(l+s,l)*Y1(l+s,i,j) for s in range((5 if k2 < 4 else 0)-(i+j+l))) if j+l < min(dg(c,k)+gd(y),(5 if k2 < 4 else 0)) else 0
            def Y3(i: Nat, j: Nat, l: Nat) -> Real:
                return sum(Lc(l+s,l)*Y2(l+s,i,j) for s in range((5 if k2 < 4 else 0)-(i+j+l)))
            return pf(0,(eb(k)+eb(k2))*(ea(k)+ea(k2))*(ec(k)+ec(k2)))*sum(om(0,i)*om(0,j)*sum(om(0,l)*X3(i,j,l)*Y3(i,j,l) for l in range(min(dg(c,k)+gd(y),(5 if k2 < 4 else 0))-(i+j))) for i in range(min(dg(c,k)+gd(y),(5 if k2 < 4 else 0))) for j in range(min(dg(c,k)+gd(y),(5 if k2 < 4 else 0))-i))
        return sum((1 if k2 == k else real(2))*g1(k2) for k2 in range(k+1))+2*sum(g2(k2) for k2 in range(17))
    def resid() -> Real:
        @table(17,nm(y),mx(c)+3,mx(c)+3,mx(c)+3)
        def RS(k: Nat, m: Nat, i: Nat, j: Nat, l: Nat) -> Real:
            return (KU(k,m,i,j,l)+src(c,k,m,i,j,l)+sum(pz(1,t)*nul(c,k,m,i-pa(1,t),j-pb(1,t),l-pc(1,t)) if pa(1,t) <= i and pb(1,t) <= j and pc(1,t) <= l else 0 for t in range(cnt(1)))) if i+j+l < dg(c,k)+3 else 0
        def RC(k: Nat, m: Nat, i: Nat, j: Nat, l: Nat) -> Real:
            return (RS(k,m,i,j,l)) if i+j+l < dg(c,k)+3 else 0
        def rrow(k: Nat, m: Nat) -> Real:
            @table(dg(c,k)+3+gd(y),dg(c,k)+3+gd(y),dg(c,k)+3+gd(y))
            def GR(i: Nat, j: Nat, l: Nat) -> Real:
                return (sum(sum(pz(10+(y*3+m)*3+n,t)*RC(k,n,i-pa(10+(y*3+m)*3+n,t),j-pb(10+(y*3+m)*3+n,t),l-pc(10+(y*3+m)*3+n,t)) if pa(10+(y*3+m)*3+n,t) <= i and pb(10+(y*3+m)*3+n,t) <= j and pc(10+(y*3+m)*3+n,t) <= l else 0 for t in range(cnt(10+(y*3+m)*3+n))) for n in range(nm(y)))) if i+j+l < dg(c,k)+3+gd(y) else 0
            def g3(k2: Nat) -> Real:
                @table(max(dg(c,k)+3+gd(y),dg(c,k2)+3),min(dg(c,k)+3+gd(y),dg(c,k2)+3))
                def La(i: Nat, t: Nat) -> Real:
                    return bn(i,t)*po(1,i)/(eb(k)+eb(k2))**i
                @table(max(dg(c,k)+3+gd(y),dg(c,k2)+3),min(dg(c,k)+3+gd(y),dg(c,k2)+3))
                def Lb(i: Nat, t: Nat) -> Real:
                    return bn(i,t)*po(1,i)/(ea(k)+ea(k2))**i
                @table(max(dg(c,k)+3+gd(y),dg(c,k2)+3),min(dg(c,k)+3+gd(y),dg(c,k2)+3))
                def Lc(i: Nat, t: Nat) -> Real:
                    return bn(i,t)*po(1,i)/(ec(k)+ec(k2))**i
                @table(dg(c,k)+3+gd(y),dg(c,k)+3+gd(y),min(dg(c,k)+3+gd(y),dg(c,k2)+3))
                def X1(i: Nat, j: Nat, l: Nat) -> Real:
                    return sum(La(l+s,l)*GR(l+s,i,j) for s in range(dg(c,k)+3+gd(y)-(i+j+l)))
                @table(dg(c,k)+3+gd(y),min(dg(c,k)+3+gd(y),dg(c,k2)+3),min(dg(c,k)+3+gd(y),dg(c,k2)+3))
                def X2(i: Nat, j: Nat, l: Nat) -> Real:
                    return sum(Lb(l+s,l)*X1(l+s,i,j) for s in range(dg(c,k)+3+gd(y)-(i+j+l))) if j+l < min(dg(c,k)+3+gd(y),dg(c,k2)+3) else 0
                def X3(i: Nat, j: Nat, l: Nat) -> Real:
                    return sum(Lc(l+s,l)*X2(l+s,i,j) for s in range(dg(c,k)+3+gd(y)-(i+j+l)))
                @table(dg(c,k2)+3,dg(c,k2)+3,min(dg(c,k)+3+gd(y),dg(c,k2)+3))
                def Y1(i: Nat, j: Nat, l: Nat) -> Real:
                    return sum(La(l+s,l)*RS(k2,m,l+s,i,j) for s in range(dg(c,k2)+3-(i+j+l)))
                @table(dg(c,k2)+3,min(dg(c,k)+3+gd(y),dg(c,k2)+3),min(dg(c,k)+3+gd(y),dg(c,k2)+3))
                def Y2(i: Nat, j: Nat, l: Nat) -> Real:
                    return sum(Lb(l+s,l)*Y1(l+s,i,j) for s in range(dg(c,k2)+3-(i+j+l))) if j+l < min(dg(c,k)+3+gd(y),dg(c,k2)+3) else 0
                def Y3(i: Nat, j: Nat, l: Nat) -> Real:
                    return sum(Lc(l+s,l)*Y2(l+s,i,j) for s in range(dg(c,k2)+3-(i+j+l)))
                return pf(1,(eb(k)+eb(k2))*(ea(k)+ea(k2))*(ec(k)+ec(k2)))*sum(om(1,i)*om(1,j)*sum(om(1,l)*X3(i,j,l)*Y3(i,j,l) for l in range(min(dg(c,k)+3+gd(y),dg(c,k2)+3)-(i+j))) for i in range(min(dg(c,k)+3+gd(y),dg(c,k2)+3)) for j in range(min(dg(c,k)+3+gd(y),dg(c,k2)+3)-i))
            return sum((1 if k2 == k else real(2))*g3(k2) for k2 in range(k+1))
        return sum(rrow(k,m) for k in range(17) for m in range(nm(y)))
    def MB(w: Nat, k: Nat, m: Nat, i: Nat, j: Nat, l: Nat) -> Real:
        return (MU(k,m,i,j,l) if w == 0 else KU(k,m,i,j,l)+2*src(c,k,m,i,j,l)) if i+j+l < dg(c,k)+3 else 0
    def MS(w: Nat, k: Nat, m: Nat, i: Nat, j: Nat, l: Nat) -> Real:
        return tau(y)*MB(w,k,nm(y)-1-m,j,i,l)
    def pr1(v: Nat) -> Real:
        @table(17,2*(mx(c)+9))
        def mt(k: Nat, n: Nat) -> Real:
            return mu(n,ea(k)+sb(vs(y,v)))
        @table(2,17,mx(c)+9,mx(c)+9)
        def Z1(w: Nat, k: Nat, i: Nat, l: Nat) -> Real:
            return sum(sum(sum(pz(50+(y*4+v)*3+m,t)*MB(w,k,m,i-pa(50+(y*4+v)*3+m,t),j-pb(50+(y*4+v)*3+m,t),l-pc(50+(y*4+v)*3+m,t)) if pa(50+(y*4+v)*3+m,t) <= i and pb(50+(y*4+v)*3+m,t) <= j and pc(50+(y*4+v)*3+m,t) <= l else 0 for t in range(cnt(50+(y*4+v)*3+m))) for m in range(nm(y)))*mt(k,j) for j in range(dg(c,k)+9-(i+l)))
        @table(2,17,mx(c)+9)
        def HA(w: Nat, k: Nat, e: Nat) -> Real:
            return sum(bn(i,e)*(-1)**(i-e)*sum(Z1(w,k,i,l)*mt(k,l+(i-e)) for l in range(dg(c,k)+9-i)) for i in range(dg(c,k)+9))
        @table(2,17,mx(c)+9)
        def HB(w: Nat, k: Nat, e: Nat) -> Real:
            return -sum((-1)**i*sum(bn(l,e)*Z1(w,k,i,l)*mt(k,i+(l-e)) for l in range(dg(c,k)+9-i)) for i in range(dg(c,k)+9))
        def HH(w: Nat, e: Nat, n: Nat) -> Real:
            return HA(w,e,n) if e < 17 else HB(w,e-17,n)
        def be(e: Nat) -> Real:
            return eb(e) if e < 17 else ea(e-17)+sb(vs(y,v))+eb(e-17)
        def ln(e: Nat) -> Nat:
            return dg(c,e)+9 if e < 17 else dg(c,e-17)+9
        def blk(e: Nat, f: Nat) -> Real:
            @table(ln(e)+ln(f))
            def ft(n: Nat) -> Real:
                return fp(n,2+2*vl(y,v),be(e)+be(f))
            return sum(HH(0,e,n)*sum(HH(1,f,t)*ft(n+t) for t in range(ln(f))) for n in range(ln(e)))
        return sum(blk(e,f) for e in range(17+17) for f in range(17+17))-4*sum(sn(h)/(2*real(vl(y,v))+1)*sum(HH(0,e,n)*(sr(h)*mu(n,be(e)+sb(h))+sq(h)*mu(n+1,be(e)+sb(h))) for e in range(17+17) for n in range(ln(e)))*sum(HH(1,e,n)*(sr(h)*mu(n,be(e)+sb(h))+sq(h)*mu(n+1,be(e)+sb(h))) for e in range(17+17) for n in range(ln(e))) if sl(h) == vl(y,v) else 0 for h in range(3))
    def pr2(v: Nat) -> Real:
        @table(17,2*(mx(c)+9))
        def mt(k: Nat, n: Nat) -> Real:
            return mu(n,eb(k)+sb(vs(y,v)))
        @table(2,17,mx(c)+9,mx(c)+9)
        def Z1(w: Nat, k: Nat, i: Nat, l: Nat) -> Real:
            return sum(sum(sum(pz(50+(y*4+v)*3+m,t)*MS(w,k,m,i-pa(50+(y*4+v)*3+m,t),j-pb(50+(y*4+v)*3+m,t),l-pc(50+(y*4+v)*3+m,t)) if pa(50+(y*4+v)*3+m,t) <= i and pb(50+(y*4+v)*3+m,t) <= j and pc(50+(y*4+v)*3+m,t) <= l else 0 for t in range(cnt(50+(y*4+v)*3+m))) for m in range(nm(y)))*mt(k,j) for j in range(dg(c,k)+9-(i+l)))
        @table(2,17,mx(c)+9)
        def HA(w: Nat, k: Nat, e: Nat) -> Real:
            return sum(bn(i,e)*(-1)**(i-e)*sum(Z1(w,k,i,l)*mt(k,l+(i-e)) for l in range(dg(c,k)+9-i)) for i in range(dg(c,k)+9))
        @table(2,17,mx(c)+9)
        def HB(w: Nat, k: Nat, e: Nat) -> Real:
            return -sum((-1)**i*sum(bn(l,e)*Z1(w,k,i,l)*mt(k,i+(l-e)) for l in range(dg(c,k)+9-i)) for i in range(dg(c,k)+9))
        def HH(w: Nat, e: Nat, n: Nat) -> Real:
            return HA(w,e,n) if e < 17 else HB(w,e-17,n)
        def be(e: Nat) -> Real:
            return ea(e) if e < 17 else eb(e-17)+sb(vs(y,v))+ea(e-17)
        def ln(e: Nat) -> Nat:
            return dg(c,e)+9 if e < 17 else dg(c,e-17)+9
        def blk(e: Nat, f: Nat) -> Real:
            @table(ln(e)+ln(f))
            def ft(n: Nat) -> Real:
                return fp(n,2+2*vl(y,v),be(e)+be(f))
            return sum(HH(0,e,n)*sum(HH(1,f,t)*ft(n+t) for t in range(ln(f))) for n in range(ln(e)))
        return sum(blk(e,f) for e in range(17+17) for f in range(17+17))-0*sum(sn(h)/(2*real(vl(y,v))+1)*sum(HH(0,e,n)*(sr(h)*mu(n,be(e)+sb(h))+sq(h)*mu(n+1,be(e)+sb(h))) for e in range(17+17) for n in range(ln(e)))*sum(HH(1,e,n)*(sr(h)*mu(n,be(e)+sb(h))+sq(h)*mu(n+1,be(e)+sb(h))) for e in range(17+17) for n in range(ln(e))) if sl(h) == vl(y,v) else 0 for h in range(3))
    J = show(16*cwt(c)*(sum(row(k,m) for k in range(17) for m in range(nm(y)))-4*sum(kap(y,v)*pr2(v) for v in range(nv(y)))-4*sum(kap(y,v)*pr1(v) for v in range(nv(y)))))
    E = show(13300*cwt(c)*resid())
    return abs(J-E/2-aux(35,c))+E/2
# Single excitations.
def xa(s: Nat, k: Nat) -> Real:
    return 2 if k == 0 else (1 if k == 1 else (1+sb(s) if k == 2 else 1/2+sb(s)))
def xb(s: Nat, k: Nat) -> Real:
    return sb(s) if k < 2 else (1 if k == 2 else 1/2)
def kc(s: Nat, e: Nat, n: Nat) -> Real:
    return -(real(n)*(real(n)+1+2*real(sl(s))))/2 if e == 0 else (real(sl(s))+real(n) if e == 1 else -1/2-se(s))
def sing(s: Nat, a1: Real, b1: Real, c1: Real, a2: Real, b2: Real, c2: Real) -> Real:
    @table(4,2*(7))
    def mt(k: Nat, n: Nat) -> Real:
        return mu(n,xa(s,k))
    @table(1,4,7,7)
    def Z1(w: Nat, k: Nat, i: Nat, l: Nat) -> Real:
        return sum(sum(pz(300+s*4+k,t)*dl(i-pa(300+s*4+k,t),j-pb(300+s*4+k,t),l-pc(300+s*4+k,t)) if pa(300+s*4+k,t) <= i and pb(300+s*4+k,t) <= j and pc(300+s*4+k,t) <= l else 0 for t in range(cnt(300+s*4+k)))*mt(k,j) for j in range(7-(i+l)))
    @table(1,4,7)
    def HA(w: Nat, k: Nat, e: Nat) -> Real:
        return sum(bn(i,e)*(-1)**(i-e)*sum(Z1(w,k,i,l)*mt(k,l+(i-e)) for l in range(7-i)) for i in range(7))
    @table(1,4,7)
    def HB(w: Nat, k: Nat, e: Nat) -> Real:
        return -sum((-1)**i*sum(bn(l,e)*Z1(w,k,i,l)*mt(k,i+(l-e)) for l in range(7-i)) for i in range(7))
    def HH(a: Real, b: Real, c: Real, e: Nat, n: Nat) -> Real:
        return (((a if e == 2 else 0)+b*kc(s,e,n-(2*sl(s)+e)))*aux(36+s,n-(2*sl(s)+e)) if 2*sl(s)+e <= n else 0) if e < 3 else c*(HA(0,e-3,n) if e-3 < 4 else HB(0,e-3-4,n))
    def be(e: Nat) -> Real:
        return 1 if e < 3 else (xb(s,e-3) if e-3 < 4 else xa(s,e-3-4)+xb(s,e-3-4))
    def ln(e: Nat) -> Nat:
        return 2*sl(s)+e+112 if e < 3 else (7 if e-3 < 4 else 7)
    def blk(e: Nat, f: Nat) -> Real:
        @table(ln(e)+ln(f))
        def ft(n: Nat) -> Real:
            return fp(n,2+2*sl(s),be(e)+be(f))
        return sum(HH(a1,b1,c1,e,n)*sum(HH(a2,b2,c2,f,t)*ft(n+t) for t in range(ln(f))) for n in range(ln(e)))
    return sum(blk(e,f) for e in range(3+(4+4)) for f in range(3+(4+4)))-4*sum(sn(h)/(2*real(sl(s))+1)*sum(HH(a1,b1,c1,e,n)*(sr(h)*mu(n,be(e)+sb(h))+sq(h)*mu(n+1,be(e)+sb(h))) for e in range(3+(4+4)) for n in range(ln(e)))*sum(HH(a2,b2,c2,e,n)*(sr(h)*mu(n,be(e)+sb(h))+sq(h)*mu(n+1,be(e)+sb(h))) for e in range(3+(4+4)) for n in range(ln(e))) if sl(h) == sl(s) else 0 for h in range(3))
def serr(s: Nat) -> Real:
    J = show(128*sn(s)*sing(s,1,0,0,0,1,2))
    E = show(1920*sn(s)*sing(s,0,1,1,0,1,1))
    return abs(J-E/2-aux(39,s))+E/2
err = serr(0)+serr(1)+serr(2)+chan(0)+chan(1)+chan(2)+chan(3)+chan(4)+chan(5)+chan(6)+chan(7)+chan(8)+chan(9)+chan(10)
mid = sum(aux(39,s) for s in range(3))+sum(aux(35,c) for c in range(11))
assert mid+err < -15.90815920998020795299986174172959737879064644252462231253177810
assert -15.90815920998020795299986174172959737879064644252462231648982042 < mid-err
```

The certificate's arrays, by value or by size: word: 3895326; wid: 3029400; sft: 3029400; start: 11 × 2 × 17 × 90; dgd: 11 × 17; mx = [85, 85, 85, 85, 85, 85, 84, 85, 85, 86, 86]; flt: 40 × 200 × 7.

The calls to `show` printed:

```text
[-0.09572459425676082606750400 +/- 3.27e-27]
[2.485680308911204935808226e-55 +/- 1.69e-80]
[-0.09051093550169782003424022 +/- 4.67e-27]
[9.916940037660739137059246e-58 +/- 2.66e-83]
[-0.02986216874127861728322959 +/- 4.22e-27]
[3.085838122477221491707827e-55 +/- 2.78e-80]
[-0.05162731296926879585562264 +/- 6.95e-28]
[3.011528180285461936994863e-55 +/- 3.41e-80]
[-0.02879616325306444814846101 +/- 3.28e-27]
[2.511313696414492613089011e-55 +/- 4.42e-80]
[-0.02018613193852466315902296 +/- 2.67e-27]
[3.442509608820444473107567e-55 +/- 2.46e-80]
[-0.05386478321138468369612301 +/- 4.72e-27]
[2.515284816461749813746015e-55 +/- 3.60e-80]
[-0.01400522118788911379429831 +/- 3.61e-27]
[2.904335201387588340801524e-55 +/- 1.53e-80]
[-0.001662328511369813237582769 +/- 3.79e-28]
[2.305954353642478391179280e-55 +/- 2.42e-80]
[-0.007302751447604765698984289 +/- 4.13e-28]
[5.743913355860645538468782e-55 +/- 4.54e-80]
[-0.03512311821721984974526191 +/- 2.30e-27]
[1.156414771151940142248025e-54 +/- 4.24e-79]
[-12.07782571240385808681525 +/- 3.63e-24]
[2.430234914043727376664490e-77 +/- 1.84e-102]
[-3.235905193914000558887985 +/- 4.49e-25]
[3.998938731475102874581805e-76 +/- 2.58e-101]
[-0.1657627944262859105763001 +/- 4.55e-27]
[4.512420317928197732598115e-62 +/- 4.59e-87]
```

## Proof

Comments that start with `-->` or `/->` are Lean's own output: what is new in the first goal and its hypotheses before the next tactic, apart from very long entries. In them, … is a subterm that hasn't changed since that goal or hypothesis was last shown.

```lean
open MeasureTheory Finset
set_option maxHeartbeats 1000000
noncomputable section
namespace Ne10

/-! ## Sobolev space, Hardy inequality, weak Laplacians -/
section
section ip
variable {X : Type} [MeasureSpace X] {f g h : X → ℝ}
abbrev L2 (f : X → ℝ) : Prop := MemLp f 2 volume
def ip (f g : X → ℝ) : ℝ := ∫ x, f x * g x
lemma imul (hf : L2 f) (hg : L2 g) : Integrable fun x => f x * g x := hf.integrable_mul hg
lemma ip_comm (f g : X → ℝ) : ip f g = ip g f := by simp [ip, mul_comm]
lemma ip_nn (f : X → ℝ) : 0 ≤ ip f f := integral_nonneg fun _ => mul_self_nonneg _
lemma ip_inner (F G : Lp ℝ 2 (volume : Measure X)) (a : F =ᵐ[volume] f) (b : G =ᵐ[volume] g) : inner ℝ F G = ip f g := by
  rw [L2.inner_def]; apply integral_congr_ae; filter_upwards [a,b] with x a b; /-> x : X;  a : ↑↑F x = f x;  b : ↑↑G x = g x  ⊢ inner ℝ (↑↑F x) (↑↑G x) = f x * g x -/ simp [a,b,mul_comm]
lemma ip_congr (f : X → ℝ) (b : ∀ᵐ x, g x = h x) : ip f g = ip f h := by
  apply integral_congr_ae; filter_upwards [b] with x b; /-> x : X;  b : g x = h x  ⊢ f x * g x = f x * h x -/ rw [b]
lemma ip_add (hf : L2 f) (hg : L2 g) (hh : L2 h) : ip f (fun x => g x + h x) = ip f g + ip f h := by
  simp only [ip, mul_add]; exact integral_add (imul hf hg) (imul hf hh)
lemma ip_smul (c : ℝ) : ip f (fun x => c * g x) = c * ip f g := by
  simp only [ip, mul_left_comm _ c, integral_const_mul]
lemma ip_sum {ι} (s : Finset ι) {g : ι → X → ℝ} (hf : L2 f) (hg : ∀ i, L2 (g i)) : ip f (fun x => ∑ i ∈ s, g i x) = ∑ i ∈ s, ip f (g i) := by
  simp only [ip, mul_sum]; /-> ⊢ ∫ (x : X), ∑ i ∈ s, f x * g i x = ∑ i ∈ s, ∫ (x : X), f x * g i x -/ exact integral_finsetSum _ fun i _ => imul hf (hg i)
lemma l2add (hf : L2 f) (hg : L2 g) : L2 fun x => f x + g x := hf.add hg
lemma l2sum {ι} (s : Finset ι) {g : ι → X → ℝ} (hg : ∀ i, L2 (g i)) : L2 fun x => ∑ i ∈ s, g i x := memLp_finsetSum _ fun i _ => hg i
lemma l2bd (hf : L2 f) (hg : Measurable g) (C : ℝ) (b : ∀ x, |g x| ≤ C) : L2 fun x => f x * g x :=
  hf.of_le_mul (c := C) (hf.1.mul hg.aestronglyMeasurable) (ae_of_all _ fun x => by simp only [Real.norm_eq_abs, abs_mul]; /-> ⊢ |f x| * |g x| ≤ C * |f x| -/ nlinarith [b x, abs_nonneg (f x)])
end ip
lemma nsq (x : Space) : ‖x‖^2 = x 0^2 + x 1^2 + x 2^2 := by simp [EuclideanSpace.norm_sq_eq, Fin.sum_univ_three]
lemma inn (x y : Space) : inner ℝ x y = x 0*y 0 + x 1*y 1 + x 2*y 2 := by simp [PiLp.inner_apply, Fin.sum_univ_three, mul_comm]
lemma cle (x : Space) (a) : |x a| ≤ ‖x‖ := PiLp.norm_apply_le x a
def ee (a : Fin 3) : Space := EuclideanSpace.single a 1
lemma ee_ap (a b) : ee a b = if b = a then 1 else 0 := by simp [ee]

class Geo (X : Type) [NormedAddCommGroup X] [NormedSpace ℝ X] [MeasureSpace X] (κ : outParam Type) where
  v : κ → X
  U : Set X
  line : ∀ w : X, ∀ᵐ x : X, ∀ t : ℝ, x + t • w ∈ U
section geo
variable {X κ : Type} [NormedAddCommGroup X] [NormedSpace ℝ X] [MeasureSpace X] [G : Geo X κ] {f g f' g' : X → ℝ} {k : κ}
lemma aeU : ∀ᵐ x : X, x ∈ G.U := by filter_upwards [G.line 0] with x h; /-> x : X;  h : ∀ (t : ℝ), x + t • 0 ∈ Geo.U -/ simpa using h 0
def dd (k : κ) (f : X → ℝ) (x : X) : ℝ := fderiv ℝ f x (G.v k)
def Der (k : κ) (f f' : X → ℝ) : Prop := ∀ x ∈ G.U, DifferentiableAt ℝ f x ∧ dd k f x = f' x
lemma Der.of (h : ∀ x ∈ G.U, ∃ L : X →L[ℝ] ℝ, HasFDerivAt f L x ∧ L (G.v k) = f' x) : Der k f f' := fun x hx => by
  --> ⊢ DifferentiableAt ℝ f x ∧ dd k f x = f' x
  obtain ⟨L,a,b⟩ := h x hx; /-> L : X →L[ℝ] ℝ;  a : HasFDerivAt f L x;  b : L (Geo.v k) = f' x -/ exact ⟨a.differentiableAt, by rw [dd, a.fderiv, b]⟩
lemma Der.ae (h : Der k f f') : dd k f =ᵐ[volume] f' := by filter_upwards [aeU (X := X)] with x hx using (h x hx).2
lemma Der.cg (h : Der k f f') (e : ∀ x ∈ G.U, f' x = g' x) : Der k f g' := fun x hx => ⟨(h x hx).1, (h x hx).2.trans (e x hx)⟩
lemma Der.const (c : ℝ) : Der k (fun _ : X => c) (fun _ => 0) := .of fun x _ => ⟨_, hasFDerivAt_const c x, rfl⟩
lemma Der.add (a : Der k f f') (b : Der k g g') : Der k (fun x => f x + g x) (fun x => f' x + g' x) :=
  .of fun x h => ⟨_, (a x h).1.hasFDerivAt.add (b x h).1.hasFDerivAt, by rw [← (a x h).2, ← (b x h).2]; /-> ⊢ (fderiv ℝ f x + fderiv ℝ g x) (Geo.v k) = dd k f x + dd k g x -/ rfl⟩
lemma Der.mul (a : Der k f f') (b : Der k g g') : Der k (fun x => f x * g x) (fun x => f x * g' x + g x * f' x) :=
  .of fun x h => ⟨_, (a x h).1.hasFDerivAt.mul (b x h).1.hasFDerivAt, by rw [← (a x h).2, ← (b x h).2]; /-> ⊢ (f x • fderiv ℝ g x + g x • fderiv ℝ f x) (Geo.v k) = f x * dd k g x + g x * dd k f x -/ rfl⟩
lemma Der.smul (a : Der k f f') (c : ℝ) : Der k (fun x => c * f x) (fun x => c * f' x) := ((Der.const c).mul a).cg (by simp)
lemma Der.comp (a : Der k f f') {p : ℝ → ℝ} (b : ∀ x ∈ G.U, HasDerivAt p (g x) (f x)) : Der k (fun x => p (f x)) (fun x => g x * f' x) :=
  .of fun x h => ⟨_, (b x h).comp_hasFDerivAt x (a x h).1.hasFDerivAt, by rw [← (a x h).2]; /-> ⊢ (g x • fderiv ℝ f x) (Geo.v k) = g x * dd k f x -/ rfl⟩
lemma Der.lin (L : X →L[ℝ] ℝ) : Der k L (fun _ => L (G.v k)) := .of fun _ _ => ⟨_, L.hasFDerivAt, rfl⟩
lemma Der.co (L : X →L[ℝ] Space) (a : Fin 3) : Der k (fun x => L x a) (fun _ => L (G.v k) a) := Der.lin ((EuclideanSpace.proj a).comp L)
lemma Der.nsq (L : X →L[ℝ] Space) : Der k (fun x => ‖L x‖^2) (fun x => 2 * inner ℝ (L x) (L (G.v k))) :=
  .of fun _ _ => ⟨_, L.hasFDerivAt.norm_sq, by simp⟩
variable (X) in
structure Cen where
  L : X →L[ℝ] Space
  k : Fin 3 → κ
  e : ∀ a, L (G.v (k a)) = ee a
  nz : ∀ x ∈ G.U, L x ≠ 0
def IsH (f : X → ℝ) : Prop := Continuous f ∧ L2 f ∧ ∀ k : κ, ∃ f', Der k f f' ∧ L2 f'
variable (X) in
def H1 : Submodule ℝ (X → ℝ) where
  carrier := {f | IsH f}
  zero_mem' := ⟨continuous_const, MemLp.zero, fun _ => ⟨_, .const 0, MemLp.zero⟩⟩
  add_mem' a b := ⟨a.1.add b.1, a.2.1.add b.2.1, fun k => let ⟨_,p,q⟩ := a.2.2 k; let ⟨_,r,s⟩ := b.2.2 k; ⟨_, p.add r, q.add s⟩⟩
  smul_mem' c _ a := ⟨a.1.const_smul c, a.2.1.const_mul c, fun k => let ⟨_,p,q⟩ := a.2.2 k; ⟨_, p.smul c, q.const_mul c⟩⟩
variable (X) in
structure HH where
  f : X → ℝ
  h : IsH f
instance : CoeFun (HH X) fun _ => X → ℝ := ⟨HH.f⟩
@[ext] lemma HH.ext' {a b : HH X} (h : ∀ x, a x = b x) : a = b := by cases a; cases b; congr; /-> f✝¹ : X → ℝ;  h✝¹ : IsH f✝¹;  f✝ : X → ℝ;  h✝ : IsH f✝;  h : ∀ (x : X), { f := f✝¹, h := h✝¹ }.f x = { f := f✝, h := h✝ }.f x  ⊢ f✝¹ = f✝ -/ exact funext h
def HH.eqv : HH X ≃ H1 X := ⟨fun a => ⟨a.1,a.2⟩, fun a => ⟨a.1,a.2⟩, fun _ => rfl, fun _ => rfl⟩
instance : AddCommGroup (HH X) := fast_instance% HH.eqv.addCommGroup
instance : Module ℝ (HH X) := fast_instance% HH.eqv.module ℝ
@[simp] lemma HH.add_ap (a b : HH X) (x) : (a+b) x = a x + b x := rfl
@[simp] lemma HH.sub_ap (a b : HH X) (x) : (a-b) x = a x - b x := rfl
@[simp] lemma HH.smul_ap (c : ℝ) (a : HH X) (x) : (c • a) x = c * a x := rfl
@[simp] lemma HH.zero_ap (x) : (0 : HH X) x = 0 := rfl
@[simp] lemma HH.sum_ap {ι} (s : Finset ι) (a : ι → HH X) (x) : (∑ i ∈ s, a i) x = ∑ i ∈ s, a i x := by
  classical induction s using Finset.induction <;> simp [*]
lemma HH.l2 (a : HH X) : L2 a := a.h.2.1
@[fun_prop] lemma HH.ct (a : HH X) : Continuous a.f := a.h.1
lemma HH.der (a : HH X) (k : κ) : Der k a (dd k a) := fun x h => let ⟨_,p,_⟩ := a.h.2.2 k; ⟨(p x h).1, rfl⟩
lemma HH.dl2 (a : HH X) (k : κ) : L2 (dd k a.f) := let ⟨_,p,q⟩ := a.h.2.2 k; q.ae_eq p.ae.symm
def mkL (A : HH X → X → ℝ) (h : ∀ a, L2 (A a)) (h1 : ∀ a b, A (a+b) =ᵐ[volume] A a + A b) (h2 : ∀ (c : ℝ) a, A (c • a) =ᵐ[volume] c • A a) : HH X →ₗ[ℝ] Lp ℝ 2 (volume : Measure X) where
  toFun a := (h a).toLp _
  map_add' a b := MemLp.toLp_congr _ ((h a).add (h b)) (h1 a b)
  map_smul' c a := MemLp.toLp_congr _ ((h a).const_smul c) (h2 c a)
def jf (o : Option κ) (f : X → ℝ) : X → ℝ := o.elim f fun k => dd k f
lemma HH.jl2 (a : HH X) (o : Option κ) : L2 (jf o a.f) := by cases o; /-> ⊢ L2 (jf none a.f) -/ exacts [a.l2, a.dl2 _]
def jl (o : Option κ) := mkL (X := X) (fun a => jf o a) (fun a => a.jl2 o)
  (fun a b => by cases o; exacts [.rfl, ((a.der _).add (b.der _)).ae]) (fun c a => by cases o; /-> ⊢ jf none (c • a).f =ᵐ[volume] c • jf none a.f -/ exacts [.rfl, ((a.der _).smul c).ae])
lemma jl_ae (o : Option κ) (a : HH X) : jl o a =ᵐ[volume] jf o a.f := (a.jl2 o).coeFn_toLp
def jet : HH X →ₗ[ℝ] PiLp 2 fun _ : Option κ => Lp ℝ 2 (volume : Measure X) := (WithLp.linearEquiv 2 ℝ _).symm.toLinearMap.comp (LinearMap.pi jl)
variable [BorelSpace X] [FiniteDimensional ℝ X] [(volume : Measure X).IsAddHaarMeasure] [Fintype κ]
lemma jl_inj : Function.Injective (jl (X := X) none) := fun a b h => HH.ext' <| congrFun <|
  (a.ct.ae_eq_iff_eq volume b.ct).1 ((jl_ae none a).symm.trans (h ▸ jl_ae none b))
instance : NormedAddCommGroup (HH X) := NormedAddCommGroup.induced _ _ (jet (X := X)) fun _ _ h => jl_inj (congrArg (· none) h)
instance : NormedSpace ℝ (HH X) := NormedSpace.induced ℝ _ _ (jet (X := X))
lemma ip_norm (F : Lp ℝ 2 (volume : Measure X)) (a : F =ᵐ[volume] f) : ‖F‖^2 = ip f f := by rw [← ip_inner F F a a, real_inner_self_eq_norm_sq]
lemma jl_le (o : Option κ) (a : HH X) : ‖jl o a‖ ≤ ‖a‖ := PiLp.norm_apply_le (jet a) o
lemma HH.norm_sq (a : HH X) : ‖a‖^2 = ip a a + ∑ k, ip (dd k a.f) (dd k a.f) := by
  change ‖jet a‖^2 = _
  --> ⊢ ‖jet a‖ ^ 2 = ip a.f a.f + ∑ k, ip (dd k a.f) (dd k a.f)
  rw [PiLp.norm_sq_eq_of_L2, Fintype.sum_option]
  --> ⊢ ‖(jet a).ofLp none‖ ^ 2 + ∑ i, ‖(jet a).ofLp (some i)‖ ^ 2 = ip a.f a.f + ∑ k, ip (dd k a.f) (dd k a.f)
  exact congrArg₂ _ (ip_norm _ (jl_ae none a)) (sum_congr rfl fun k _ => ip_norm _ (jl_ae (some k) a))
def jc (o : Option κ) := (jl (X := X) o).mkContinuous 1 (by simpa using jl_le o)

lemma int_shift {Y : Type} [MeasurableSpace Y] {μ : Measure Y} [SFinite μ] {ρ : Y → ℝ} {s : Y → X} (hs : Measurable s) (hρ : Integrable ρ μ) (hm : Measurable f) (hf : Integrable f) :
    Integrable (fun p : Y × X => ρ p.1 * f (p.2 + s p.1)) (μ.prod volume) := by
  refine (integrable_prod_iff (hρ.1.comp_fst.mul (Measurable.aestronglyMeasurable (by fun_prop)))).2 ⟨ae_of_all _ fun y => (hf.comp_add_right (s y)).const_mul (ρ y), ?_⟩
  --> ⊢ Integrable (fun x => ∫ (y : X), ‖((fun z => ρ z.1) * fun p => f (p.2 + s p.1)) (x, y)‖) μ
  simp only [Pi.mul_apply, norm_mul, integral_const_mul, integral_add_right_eq_self (fun x => ‖f x‖)]
  --> ⊢ Integrable (fun x => ‖ρ x‖ * ∫ (x : X), ‖f x‖) μ
  exact hρ.norm.mul_const _
@[fun_prop] lemma dd_meas (k : κ) (f : X → ℝ) : Measurable (dd k f) := measurable_fderiv_apply_const ℝ f _
lemma Der.zero (h : Der k f f') (a : Integrable f) (b : Integrable f') : ∫ x, f' x = 0 := by
  rw [← integral_congr_ae h.ae]
  --> ⊢ ∫ (a : X), dd k f a = 0
  have I := int_shift (μ := volume.restrict (Set.Ioc (0:ℝ) 1)) (s := fun t => t • G.v k) (by fun_prop) (integrable_const 1) (dd_meas k f) (b.congr h.ae.symm)
  --> I : Integrable (fun p => 1 * dd k f (p.2 + p.1 • Geo.v k)) ((volume.restrict (Set.Ioc 0 1)).prod volume)
  simp only [one_mul] at I
  --> I : Integrable (fun p => dd k f (p.2 + p.1 • Geo.v k)) ((volume.restrict (Set.Ioc 0 1)).prod volume)
  have e := integral_integral_swap (f := fun (t : ℝ) x => dd k f (x + t • G.v k)) I
  --> e : ∫ (x : ℝ) in Set.Ioc 0 1, ∫ (y : X), dd k f (y + x • Geo.v k) ∂volume = ∫ (y : X), ∫ (x : ℝ) in Set.Ioc 0 1, dd k f (y + x • Geo.v k) ∂volume
  simp [integral_add_right_eq_self (dd k f)] at e
  --> e : ∫ (x : X), dd k f x = ∫ (y : X), ∫ (x : ℝ) in Set.Ioc 0 1, dd k f (y + x • Geo.v k) ∂volume
  refine e.trans (Eq.trans ?_ (sub_eq_zero.2 (integral_add_right_eq_self (μ := volume) f (G.v k))))
  --> ⊢ ∫ (y : X), ∫ (x : ℝ) in Set.Ioc 0 1, dd k f (y + x • Geo.v k) ∂volume = (∫ (x : X), f (x + Geo.v k)) - ∫ (x : X), f x
  rw [← integral_sub (a.comp_add_right _) a]
  --> ⊢ ∫ (y : X), ∫ (x : ℝ) in Set.Ioc 0 1, dd k f (y + x • Geo.v k) ∂volume = ∫ (a : X), f (a + Geo.v k) - f a
  apply integral_congr_ae
  --> ⊢ (fun a => ∫ (x : ℝ) in Set.Ioc 0 1, dd k f (a + x • Geo.v k) ∂volume) =ᵐ[volume] fun a => f (a + Geo.v k) - f a
  filter_upwards [G.line (G.v k), I.prod_left_ae] with x hx hi
  --> x : X;  hx : ∀ (t : ℝ), x + t • Geo.v k ∈ Geo.U
  --> hi : Integrable (fun x_1 => dd k f (x + x_1 • Geo.v k)) (volume.restrict (Set.Ioc 0 1))
  --> ⊢ ∫ (x_1 : ℝ) in Set.Ioc 0 1, dd k f (x + x_1 • Geo.v k) ∂volume = f (x + Geo.v k) - f x
  rw [← intervalIntegral.integral_of_le zero_le_one, intervalIntegral.integral_eq_sub_of_hasDerivAt (f := fun t => f (x + t • G.v k)) _ ((intervalIntegrable_iff_integrableOn_Ioc_of_le zero_le_one).2 hi)]
  --> ⊢ f (x + 1 • Geo.v k) - f (x + 0 • Geo.v k) = f (x + Geo.v k) - f x
  · simp
  --> ⊢ ∀ x_1 ∈ Set.uIcc 0 1, HasDerivAt (fun t => f (x + t • Geo.v k)) (dd k f (x + x_1 • Geo.v k)) x_1
  · exact fun t _ => (h _ (hx t)).1.hasFDerivAt.comp_hasDerivAt t (by simpa using ((hasDerivAt_id t).smul_const (G.v k)).const_add x)
lemma ibp (a : Der k f f') (b : Der k g g') (h1 : L2 f) (h2 : L2 f') (h3 : L2 g) (h4 : L2 g') : ip f g' + ip g f' = 0 := by
  rw [← (a.mul b).zero (imul h1 h3) ((imul h1 h4).add (imul h3 h2)), integral_add (imul h1 h4) (imul h3 h2)]; /-> ⊢ ip f g' + ip g f' = (∫ (a : X), f a * g' a) + ∫ (a : X), g a * f' a -/ rfl

lemma hardy0 (c : Cen X) (u : HH X) {ε : ℝ} (he : 0 < ε) :
    Integrable (fun x => u x * (u x * (‖c.L x‖^2+ε)⁻¹)) ∧ ∫ x, u x * (u x * (‖c.L x‖^2+ε)⁻¹) ≤ 4 * ∑ a, ip (dd (c.k a) u.f) (dd (c.k a) u.f) := by
  let w x := (‖c.L x‖^2+ε)⁻¹
  have wp x : 0 < w x := by positivity
  have w1 x : w x * (‖c.L x‖^2+ε) = 1 := inv_mul_cancel₀ (by positivity)
  have wl x : w x ≤ ε⁻¹ := inv_anti₀ he (by simp)
  have A {f : X → ℝ} (h : L2 f) : L2 fun x => f x * w x := l2bd h (by fun_prop) ε⁻¹ fun x => by rw [abs_of_pos (wp x)]; /-> f : X → ℝ;  h : L2 f;  x : X  ⊢ w x ≤ ε⁻¹ -/ exact wl x
  have B {f : X → ℝ} (h : L2 f) a : L2 fun x => f x * (c.L x a * w x) := l2bd h (by fun_prop) (1+ε⁻¹) fun x => by
    --> f : X → ℝ;  h : L2 f;  a : Fin 3;  x : X  ⊢ |(c.L x).ofLp a * w x| ≤ 1 + ε⁻¹
    rw [abs_mul, abs_of_pos (wp x)]
    --> ⊢ |(c.L x).ofLp a| * w x ≤ 1 + ε⁻¹
    have : |c.L x a| ≤ ‖c.L x‖^2+ε+1 := by nlinarith [cle (c.L x) a, sq_nonneg (‖c.L x‖-1)]
    nlinarith [wp x, w1 x, wl x]
  let d a x := u x * (u x * w x + (-2) * (u x * (c.L x a * w x) * (c.L x a * w x)) + 2 * (dd (c.k a) u.f x * (c.L x a * w x)))
  have di a : Integrable (d a) := imul u.l2 (l2add (l2add (A u.l2) ((B (B u.l2 a) a).const_mul _)) ((B (u.dl2 _) a).const_mul _))
  have dz a : ∫ x, d a x = 0 := by
    refine Der.zero (k := c.k a) (Der.cg ((u.der _).mul ((u.der _).mul ((Der.co c.L a).mul (((Der.nsq c.L).add (.const ε)).comp (p := fun t => t⁻¹) fun x _ => hasDerivAt_inv (by positivity))))) fun x _ => ?_) (imul u.l2 (B u.l2 a)) (di a)
    --> x : X;  x✝ : x ∈ Geo.U
    --> ⊢ u.f x * (u.f x * ((c.L x).ofLp a * (-((‖c.L x‖ ^ 2 + ε) ^ 2)⁻¹ * (2 * inner ℝ (c.L x) (c.L (Geo.v (c.k a))) + 0)) + (‖c.L x‖ ^ 2 + ε)⁻¹ * (c.L (Geo.v (c.k a))).ofLp a) + (c.L x).ofLp a * (‖c.L x‖ ^ 2 + ε)⁻¹ * dd (c.k a) u.f x) + u.f x * ((c.L x).ofLp a * (‖c.L x‖ ^ 2 + ε)⁻¹) * dd (c.k a) u.f x = d a x
    simp [c.e, ee, EuclideanSpace.inner_single_right, d, w, ← inv_pow]; /-> ⊢ u.f x * (u.f x * (-((c.L x).ofLp a * ((‖c.L x‖ ^ 2 + ε)⁻¹ ^ 2 * (2 * (c.L x).ofLp a))) + (‖c.L x‖ ^ 2 + ε)⁻¹) + …) + … = u.f x * (u.f x * (‖c.L x‖ ^ 2 + ε)⁻¹ + -(2 * (u.f x * ((c.L x).ofLp a * (‖c.L x‖ ^ 2 + ε)⁻¹) * ((c.L x).ofLp a * (‖c.L x‖ ^ 2 + ε)⁻¹))) + 2 * (dd (c.k a) u.f x * ((c.L x).ofLp a * (‖c.L x‖ ^ 2 + ε)⁻¹))) -/ ring
  have j a := (imul (u.dl2 (c.k a)) (u.dl2 (c.k a))).const_mul 4
  --> j : ∀ (a : Fin 3), Integrable (fun x => 4 * (dd (c.k a) u.f x * dd (c.k a) u.f x)) volume
  have J a := (j a).fun_add ((di a).const_mul 2)
  --> J : ∀ (a : Fin 3), Integrable (fun i => 4 * (dd (c.k a) u.f i * dd (c.k a) u.f i) + 2 * d a i) volume
  refine ⟨imul u.l2 (A u.l2), (integral_mono (imul u.l2 (A u.l2)) (integrable_finsetSum univ fun a _ => J a) fun x => ?_).trans ?_⟩
  --> x : X  ⊢ u.f x * (u.f x * w x) ≤ ∑ i, (4 * (dd (c.k i) u.f x * dd (c.k i) u.f x) + 2 * d i x)
  · have s a := sq_nonneg (2 * dd (c.k a) u.f x + u x * c.L x a * w x)
    --> s : ∀ (a : Fin 3), 0 ≤ (2 * dd (c.k a) u.f x + u.f x * (c.L x).ofLp a * w x) ^ 2
    have := w1 x; rw [nsq] at this
    --> this : w x * ((c.L x).ofLp 0 ^ 2 + (c.L x).ofLp 1 ^ 2 + (c.L x).ofLp 2 ^ 2 + ε) = 1
    have p : 0 ≤ (u x * w x)^2 * ε := by positivity
    simp only [Fin.sum_univ_three, d]
    linear_combination s 0 + s 1 + s 2 + 5*p + 5 * u x^2 * w x * this
  --> ⊢ ∫ (x : X), ∑ i, (4 * (dd (c.k i) u.f x * dd (c.k i) u.f x) + 2 * d i x) ≤ …
  · rw [integral_finsetSum _ fun a _ => J a, mul_sum]
    --> ⊢ ∑ i, ∫ (a : X), 4 * (dd (c.k i) u.f a * dd (c.k i) u.f a) + 2 * d i a ≤ ∑ i, 4 * ip (dd (c.k i) u.f) (dd (c.k i) u.f)
    refine sum_le_sum fun a _ => ?_
    --> a : Fin 3;  x✝ : a ∈ univ
    --> ⊢ ∫ (a_1 : X), 4 * (dd (c.k a) u.f a_1 * dd (c.k a) u.f a_1) + 2 * d a a_1 ≤ 4 * ip (dd (c.k a) u.f) (dd (c.k a) u.f)
    rw [integral_add (j a) ((di a).const_mul 2), integral_const_mul, integral_const_mul, dz]; /-> ⊢ (4 * ∫ (a_1 : X), dd (c.k a) u.f a_1 * dd (c.k a) u.f a_1) + 2 * 0 ≤ 4 * ip (dd (c.k a) u.f) (dd (c.k a) u.f) -/ simp [ip]
lemma hardy (c : Cen X) (u : HH X) : L2 (fun x => u x / ‖c.L x‖) ∧
    ip (fun x => u x / ‖c.L x‖) (fun x => u x / ‖c.L x‖) ≤ 4 * ∑ a, ip (dd (c.k a) u.f) (dd (c.k a) u.f) := by
  have H (n : ℕ) := hardy0 c u (ε := 1/(n+1)) (by positivity)
  --> H : ∀ (n : ℕ), Integrable (fun x => u.f x * (u.f x * (‖c.L x‖ ^ 2 + 1 / (↑n + 1))⁻¹)) volume ∧ ∫ (x : X), u.f x * (u.f x * (‖c.L x‖ ^ 2 + 1 / (↑n + 1))⁻¹) ≤ 4 * ∑ a, ip (dd (c.k a) u.f) (dd (c.k a) u.f)
  have m : Measurable fun x => u x / ‖c.L x‖ := by fun_prop
  have K : ∫⁻ x, .ofReal ((u x / ‖c.L x‖)^2) ≤ .ofReal (4 * ∑ a, ip (dd (c.k a) u.f) (dd (c.k a) u.f)) := by
    refine le_trans (le_of_eq (lintegral_congr_ae ?_)) ((lintegral_liminf_le (u := Filter.atTop) (f := fun (n : ℕ) x => .ofReal (u x * (u x * (‖c.L x‖^2+1/(n+1))⁻¹))) (by fun_prop)).trans (Filter.liminf_le_of_frequently_le' (.of_forall fun n => ?_)))
    --> ⊢ (fun x => …) =ᵐ[volume] fun a => Filter.liminf (fun i => ENNReal.ofReal (u.f a * (u.f a * (‖c.L a‖ ^ 2 + 1 / (↑i + 1))⁻¹))) Filter.atTop
    · filter_upwards [aeU (X := X)] with x hx
      --> x : X;  hx : x ∈ Geo.U
      --> ⊢ … = Filter.liminf (fun i => ENNReal.ofReal (u.f x * (u.f x * (‖c.L x‖ ^ 2 + 1 / (↑i + 1))⁻¹))) Filter.atTop
      refine (ENNReal.tendsto_ofReal ?_).liminf_eq.symm
      --> ⊢ Filter.Tendsto (fun i => u.f x * …) Filter.atTop (nhds ((u.f x / ‖c.L x‖) ^ 2))
      convert ((((tendsto_one_div_add_atTop_nhds_zero_nat (𝕜 := ℝ)).const_add (‖c.L x‖^2)).inv₀ (by simpa using c.nz x hx)).const_mul (u x)).const_mul (u x) using 2; /-> ⊢ (u.f x / ‖c.L x‖) ^ 2 = u.f x * (u.f x * (‖c.L x‖ ^ 2 + 0)⁻¹) -/ ring
    --> n : ℕ  ⊢ ∫⁻ (a : X), ENNReal.ofReal (u.f a * (u.f a * (‖c.L a‖ ^ 2 + 1 / (↑n + 1))⁻¹)) ≤ …
    · rw [← ofReal_integral_eq_lintegral_ofReal (H n).1 (ae_of_all _ fun x => by dsimp; rw [← mul_assoc, ← sq]; /-> x : X  ⊢ 0 ≤ u.f x ^ 2 * (‖c.L x‖ ^ 2 + 1 / (↑n + 1))⁻¹ -/ positivity)]
      --> ⊢ ENNReal.ofReal (∫ (x : X), u.f x * (u.f x * (‖c.L x‖ ^ 2 + 1 / (↑n + 1))⁻¹)) ≤ …
      exact ENNReal.ofReal_le_ofReal (H n).2
  have I : Integrable fun x => (u x / ‖c.L x‖)^2 := ⟨(m.pow_const 2).aestronglyMeasurable, (hasFiniteIntegral_iff_ofReal (ae_of_all _ fun x => sq_nonneg _)).2 (K.trans_lt ENNReal.ofReal_lt_top)⟩
  refine ⟨(memLp_two_iff_integrable_sq m.aestronglyMeasurable).2 I, ?_⟩
  --> ⊢ (ip (fun x => u.f x / ‖c.L x‖) fun x => u.f x / ‖c.L x‖) ≤ 4 * ∑ a, ip (dd (c.k a) u.f) (dd (c.k a) u.f)
  rw [← ofReal_integral_eq_lintegral_ofReal I (ae_of_all _ fun x => sq_nonneg _), ENNReal.ofReal_le_ofReal_iff (mul_nonneg (by norm_num) (sum_nonneg fun _ _ => ip_nn _))] at K
  --> K : ∫ (x : X), (u.f x / ‖c.L x‖) ^ 2 ≤ 4 * ∑ i, ip (dd (c.k i) u.f) (dd (c.k i) u.f)
  simpa only [ip, sq] using K
def Cen.inv (c : Cen X) := (mkL (fun u x => u x / ‖c.L x‖) (fun u => (hardy c u).1) (fun a b => ae_of_all _ fun x => add_div _ _ _) (fun a b => ae_of_all _ fun x => mul_div_assoc _ _ _)).mkContinuous 4 fun u => by
  --> ⊢ ‖(mkL (fun u x => u.f x / ‖c.L x‖) ⋯ ⋯ ⋯) u‖ ≤ 4 * ‖u‖
  apply le_of_sq_le_sq _ (by positivity)
  --> ⊢ ‖(mkL (fun u x => u.f x / ‖c.L x‖) ⋯ ⋯ ⋯) u‖ ^ 2 ≤ (4 * ‖u‖) ^ 2
  refine (ip_norm _ (hardy c u).1.coeFn_toLp).trans_le ((hardy c u).2.trans ?_)
  --> ⊢ 4 * ∑ a, ip (dd (c.k a) u.f) (dd (c.k a) u.f) ≤ (4 * ‖u‖) ^ 2
  have s a : ip (dd (c.k a) u.f) (dd (c.k a) u.f) ≤ ‖u‖^2 := (ip_norm _ (jl_ae (some _) u)).ge.trans (by gcongr; /-> a : Fin 3  ⊢ ‖(jl (some (c.k a))) u‖ ≤ ‖u‖ -/ apply jl_le)
  rw [Fin.sum_univ_three]; /-> ⊢ 4 * (ip (dd (c.k 0) u.f) (dd (c.k 0) u.f) + ip (dd (c.k 1) u.f) (dd (c.k 1) u.f) + ip (dd (c.k 2) u.f) (dd (c.k 2) u.f)) ≤ (4 * ‖u‖) ^ 2 -/ linarith [s 0, s 1, s 2, sq_nonneg ‖u‖]
abbrev Form (E : Type) [NormedAddCommGroup E] [NormedSpace ℝ E] := E →L[ℝ] E →L[ℝ] ℝ
def mkF (A B : HH X →L[ℝ] Lp ℝ 2 (volume : Measure X)) : Form (HH X) := ContinuousLinearMap.bilinearComp (innerSL ℝ : Form (Lp ℝ 2 (volume : Measure X))) A B
def nn : Form (HH X) := mkF (jc none) (jc none)
def kk (k : κ) : Form (HH X) := mkF (jc (some k)) (jc (some k))
def cou (c : Cen X) : Form (HH X) := mkF (jc none) c.inv
def pr (g : X → ℝ) (h : L2 g) : HH X →L[ℝ] ℝ := (innerSL ℝ (h.toLp g)).comp (jc none)
lemma nn_eq (a b : HH X) : nn a b = ip a b := ip_inner (jl none a) (jl none b) (jl_ae none a) (jl_ae none b)
lemma kk_eq (a b : HH X) : kk k a b = ip (dd k a.f) (dd k b.f) := ip_inner (jl (some k) a) (jl (some k) b) (jl_ae _ a) (jl_ae _ b)
lemma cou_eq (c : Cen X) (a b : HH X) : cou c a b = ip a fun x => b x / ‖c.L x‖ := ip_inner (jl none a) (c.inv b) (jl_ae none a) (hardy c b).1.coeFn_toLp
lemma pr_eq (h : L2 g) (a : HH X) : pr g h a = ip a g := (ip_inner (h.toLp g) (jl none a) h.coeFn_toLp (jl_ae none a)).trans (ip_comm _ _)
lemma nn_pos (a : HH X) (h : a ≠ 0) : 0 < nn a a := real_inner_self_pos (x := jl none a).2 fun e => h (jl_inj (by simpa using e))
attribute [irreducible] nn kk cou pr
lemma nn_comm (a b : HH X) : nn a b = nn b a := by rw [nn_eq, nn_eq, ip_comm]
lemma kk_comm (a b : HH X) : kk k a b = kk k b a := by rw [kk_eq, kk_eq, ip_comm]
lemma cou_comm (c : Cen X) (a b : HH X) : cou c a b = cou c b a := by simp only [cou_eq, ip]; congr 1; ext x; /-> x : X  ⊢ a.f x * (b.f x / ‖c.L x‖) = b.f x * (a.f x / ‖c.L x‖) -/ ring
lemma nn_nn (a : HH X) : 0 ≤ nn a a := by rw [nn_eq]; /-> ⊢ 0 ≤ ip a.f a.f -/ apply ip_nn
lemma kk_nn (a : HH X) : 0 ≤ kk k a a := by rw [kk_eq]; /-> ⊢ 0 ≤ ip (dd k a.f) (dd k a.f) -/ apply ip_nn
lemma cou_nn (c : Cen X) (a : HH X) : 0 ≤ cou c a a := by
  rw [cou_eq]; /-> ⊢ 0 ≤ ip a.f fun x => a.f x / ‖c.L x‖ -/ exact integral_nonneg fun x => by dsimp; rw [← mul_div_assoc, ← sq]; /-> x : X  ⊢ 0 ≤ a.f x ^ 2 / ‖c.L x‖ -/ positivity

/-! growth classes -/
def Rapid (f : X → ℝ) : Prop := Measurable f ∧ ∃ C δ : ℝ, 0 < δ ∧ ∀ x, |f x| ≤ C * Real.exp (-δ*‖x‖)
def Slow (f : X → ℝ) : Prop := ∀ g, Rapid g → Rapid fun x => f x * g x
def Sing (f : X → ℝ) : Prop := ∀ g, Rapid g → L2 fun x => f x * g x
lemma Rapid.int (h : Rapid f) : Integrable f := by
  obtain ⟨m,C,δ,p,b⟩ := h
  --> m : Measurable f;  C δ : ℝ;  p : 0 < δ;  b : ∀ (x : X), |f x| ≤ C * Real.exp (-δ * ‖x‖)
  have := (integrable_one_add_norm (E := X) (μ := volume) (r := (Module.finrank ℝ X + 1 : ℕ)) (by simp))
  --> this : Integrable (fun x => (1 + ‖x‖) ^ (-↑(Module.finrank ℝ X + 1))) volume
  generalize Module.finrank ℝ X + 1 = n at this
  --> n : ℕ;  this : Integrable (fun x => (1 + ‖x‖) ^ (-↑n)) volume
  refine Integrable.mono' (Integrable.const_mul ?_ C) m.aestronglyMeasurable (ae_of_all _ b)
  --> ⊢ Integrable (fun a => Real.exp (-δ * ‖a‖)) volume
  refine (this.const_mul (n.factorial * Real.exp δ / δ^n)).mono' (by fun_prop) (ae_of_all _ fun x => ?_)
  --> x : X  ⊢ ‖Real.exp (-δ * ‖x‖)‖ ≤ ↑n.factorial * Real.exp δ / δ ^ n * (1 + ‖x‖) ^ (-↑n)
  have := Real.pow_div_factorial_le_exp (δ*(1+‖x‖)) (by positivity) n
  --> this : (δ * (1 + ‖x‖)) ^ n / ↑n.factorial ≤ Real.exp (δ * (1 + ‖x‖))
  rw [mul_pow, mul_add, Real.exp_add, mul_one] at this
  --> this : δ ^ n * (1 + ‖x‖) ^ n / ↑n.factorial ≤ Real.exp δ * Real.exp (δ * ‖x‖)
  rw [Real.rpow_neg (by positivity), Real.rpow_natCast, Real.norm_eq_abs, Real.abs_exp, neg_mul, Real.exp_neg]
  --> ⊢ (Real.exp (δ * ‖x‖))⁻¹ ≤ ↑n.factorial * Real.exp δ / δ ^ n * ((1 + ‖x‖) ^ n)⁻¹
  field_simp at this ⊢; /-> this : δ ^ n * (1 + ‖x‖) ^ n ≤ ↑n.factorial * Real.exp δ * Real.exp (‖x‖ * δ)  ⊢ δ ^ n * (1 + ‖x‖) ^ n ≤ ↑n.factorial * Real.exp δ * Real.exp (‖x‖ * δ) -/ linarith
lemma Slow.of (m : Measurable f) (A : ℝ) (hA : 0 ≤ A) (h : ∀ x, |f x| ≤ A * (1+‖x‖)) : Slow f := by
  rintro g ⟨n,C,δ,p,b⟩
  --> g : X → ℝ;  n : Measurable g;  C δ : ℝ;  p : 0 < δ;  b : ∀ (x : X), |g x| ≤ C * Real.exp (-δ * ‖x‖)
  --> ⊢ Rapid fun x => f x * g x
  refine ⟨m.mul n, A*(1+2/δ)*C, δ/2, by positivity, fun x => ?_⟩
  --> x : X  ⊢ |(fun x => f x * g x) x| ≤ A * (1 + 2 / δ) * C * Real.exp (-(δ / 2) * ‖x‖)
  have : 1+‖x‖ ≤ (1+2/δ) * Real.exp (δ/2*‖x‖) := by
    grw [← Real.add_one_le_exp]; field_simp; /-> ⊢ (1 + ‖x‖) * 2 * δ ≤ (δ + 2) * (‖x‖ * δ + 2) -/ nlinarith [mul_nonneg (sq_nonneg δ) (norm_nonneg x)]
  rw [abs_mul]
  --> ⊢ |f x| * |g x| ≤ A * (1 + 2 / δ) * C * Real.exp (-(δ / 2) * ‖x‖)
  refine (mul_le_mul ((h x).trans (mul_le_mul_of_nonneg_left this hA)) (b x) (abs_nonneg _) (by positivity)).trans (le_of_eq ?_)
  --> ⊢ A * ((1 + 2 / δ) * Real.exp (δ / 2 * ‖x‖)) * (C * Real.exp (-δ * ‖x‖)) = …
  rw [show -(δ/2)*‖x‖ = δ/2*‖x‖ + -δ*‖x‖ by ring, Real.exp_add]; /-> ⊢ … = A * (1 + 2 / δ) * C * (Real.exp (δ / 2 * ‖x‖) * Real.exp (-δ * ‖x‖)) -/ ring
lemma Slow.bd (m : Measurable f) (A : ℝ) (h : ∀ x, |f x| ≤ A) : Slow f :=
  have := (abs_nonneg _).trans (h 0); .of m A this fun x => by nlinarith [h x, norm_nonneg x]
lemma Slow.const (c : ℝ) : Slow fun _ : X => c := .bd measurable_const _ fun _ => le_rfl
lemma Rapid.l2 (h : Rapid f) : L2 f := by
  have ⟨m,C,δ,p,b⟩ := h
  --> m : Measurable f;  C δ : ℝ;  p : 0 < δ;  b : ∀ (x : X), |f x| ≤ C * Real.exp (-δ * ‖x‖)
  refine (memLp_two_iff_integrable_sq m.aestronglyMeasurable).2 ?_
  --> ⊢ Integrable (fun x => f x ^ 2) volume
  simp only [sq]
  --> ⊢ Integrable (fun x => f x * f x) volume
  refine (Slow.bd m |C| (fun x => (b x).trans ?_) f h).int
  --> x : X  ⊢ C * Real.exp (-δ * ‖x‖) ≤ |C|
  grw [le_abs_self C, Real.exp_le_one_iff.2 (by nlinarith [norm_nonneg x])] <;> simp
lemma Rapid.add (a : Rapid f) (b : Rapid g) : Rapid fun x => f x + g x := by
  obtain ⟨m,C,δ,p,a⟩ := a; obtain ⟨n,D,ε,q,b⟩ := b
  --> m : Measurable f;  C δ : ℝ;  p : 0 < δ;  a : ∀ (x : X), |f x| ≤ C * Real.exp (-δ * ‖x‖)
  --> n : Measurable g;  D ε : ℝ;  q : 0 < ε;  b : ∀ (x : X), |g x| ≤ D * Real.exp (-ε * ‖x‖)
  refine ⟨m.add n, |C|+|D|, min δ ε, lt_min p q, fun x => (abs_add_le _ _).trans ?_⟩
  --> x : X  ⊢ |f x| + |g x| ≤ (|C| + |D|) * Real.exp (-min δ ε * ‖x‖)
  rw [add_mul]; /-> ⊢ |f x| + |g x| ≤ |C| * Real.exp (-min δ ε * ‖x‖) + |D| * Real.exp (-min δ ε * ‖x‖) -/ refine add_le_add ((a x).trans ?_) ((b x).trans ?_) <;> gcongr <;> simp [le_abs_self]
lemma Slow.add (a : Slow f) (b : Slow g) : Slow fun x => f x + g x := fun h r => by simpa only [add_mul] using (a h r).add (b h r)
lemma Slow.mul (a : Slow f) (b : Slow g) : Slow fun x => f x * g x := fun h r => by simpa only [mul_assoc] using a _ (b h r)
lemma Slow.sing (a : Slow f) : Sing f := fun h r => (a h r).l2
lemma Sing.add (a : Sing f) (b : Sing g) : Sing fun x => f x + g x := fun h r => by simpa only [add_mul] using l2add (a h r) (b h r)
lemma Slow.ms (a : Slow f) (b : Sing g) : Sing fun x => f x * g x := fun h r => by convert b _ (a h r) using 2; /-> x✝ : X  ⊢ (fun x => f x * g x) x✝ * h x✝ = g x✝ * (f x✝ * h x✝) -/ ring
lemma Slow.nrm (L : X →L[ℝ] Space) : Slow fun x => ‖L x‖ := .of (by fun_prop) ‖L‖ (norm_nonneg _) fun x => by rw [abs_norm]; /-> ⊢ ‖L x‖ ≤ ‖L‖ * (1 + ‖x‖) -/ linarith [L.le_opNorm x, norm_nonneg L]
lemma Slow.co (L : X →L[ℝ] Space) (a) : Slow fun x => L x a := .of (by fun_prop) ‖L‖ (norm_nonneg _) fun x => by linarith [cle (L x) a, L.le_opNorm x, norm_nonneg L]
lemma Sing.inv (c : Cen X) : Sing fun x => ‖c.L x‖⁻¹ := by
  rintro g ⟨m,C,δ,p,b⟩
  --> g : X → ℝ;  m : Measurable g;  C δ : ℝ;  p : 0 < δ;  b : ∀ (x : X), |g x| ≤ C * Real.exp (-δ * ‖x‖)
  --> ⊢ L2 fun x => (fun x => ‖c.L x‖⁻¹) x * g x
  let T := toEuclidean (E := X)
  obtain ⟨A,hA,a1⟩ := T.toContinuousLinearMap.bound
  --> A : ℝ;  hA : 0 < A;  a1 : ∀ (x : X), ‖↑T x‖ ≤ A * ‖x‖
  obtain ⟨B,hB,b1⟩ := T.symm.toContinuousLinearMap.bound
  --> B : ℝ;  hB : 0 < B;  b1 : ∀ (x : EuclideanSpace ℝ (Fin (Module.finrank ℝ X))), ‖↑T.symm x‖ ≤ B * ‖x‖
  have R : Rapid fun x => Real.exp (-(δ/A) * ‖T x‖) := ⟨by fun_prop, 1, δ/A/B, by positivity, fun x => by
    --> x : X  ⊢ |(fun x => Real.exp (-(δ / A) * ‖T x‖)) x| ≤ 1 * Real.exp (-(δ / A / B) * ‖x‖)
    have := b1 (T x); simp at this ⊢; field_simp; /-> this : ‖x‖ ≤ B * ‖T x‖  ⊢ ‖x‖ ≤ B * ‖T x‖ -/ linarith⟩
  have D k : Der k (fun x => ‖T x‖) (dd k fun x => ‖T x‖) := fun x h => ⟨T.differentiableAt.norm ℝ (by have := c.nz x h; contrapose this; simp_all), rfl⟩
  have S k : Slow (dd k fun x => ‖T x‖) := .bd (dd_meas _ _) _ fun x => ContinuousLinearMap.le_of_opNorm_le _ (norm_fderiv_le_of_lipschitz ℝ (lipschitzWith_one_norm.comp T.lipschitz)) _
  let u : HH X := ⟨_, by fun_prop, R.l2, fun k => ⟨_, (((D k).smul _).comp fun _ _ => Real.hasDerivAt_exp _).cg fun _ _ => mul_comm _ _, ((Slow.const _).mul (S k) _ R).l2⟩⟩
  refine (hardy c u).1.of_le_mul (c := |C|) (Measurable.aestronglyMeasurable (by fun_prop)) (ae_of_all _ fun x => ?_)
  --> x : X  ⊢ ‖(fun x => ‖c.L x‖⁻¹) x * g x‖ ≤ |C| * ‖u.f x / ‖c.L x‖‖
  have : |g x| ≤ |C| * |u x| := (b x).trans (mul_le_mul (le_abs_self _) (by have := a1 x; simp [u] at this ⊢; field_simp; linarith) (by positivity) (by positivity))
  simp; grw [this]; apply le_of_eq; /-> ⊢ ‖c.L x‖⁻¹ * (|C| * |u.f x|) = |C| * (|u.f x| / ‖c.L x‖) -/ ring

/-- gradient and Laplacian of a slowly growing function -/
def Lap (f : X → ℝ) (g : κ → X → ℝ) (l : X → ℝ) : Prop := Continuous f ∧ Slow f ∧ ∃ h : κ → X → ℝ,
  (∀ k, Der k f (g k) ∧ Der k (g k) (h k) ∧ Slow (g k) ∧ Sing (h k)) ∧ ∀ x ∈ G.U, l x = ∑ k, h k x
variable {p q : κ → X → ℝ} {l m : X → ℝ}
lemma Lap.cg (a : Lap f p l) (e : ∀ x, g x = f x) (e1 : ∀ k x, q k x = p k x) (e2 : ∀ x ∈ G.U, m x = l x) : Lap g q m := by
  obtain rfl := funext e; obtain rfl := funext₂ e1
  --> e : ∀ (x : X), g x = g x;  e1 : ∀ (k : κ) (x : X), q k x = q k x;  a : Lap g q l
  obtain ⟨a,b,h,c,d⟩ := a; /-> a : Continuous g;  b : Slow g;  h : κ → X → ℝ;  c : ∀ (k : κ), Der k g (q k) ∧ Der k (q k) (h k) ∧ Slow (q k) ∧ Sing (h k);  d : ∀ x ∈ Geo.U, l x = ∑ k, h k x -/ exact ⟨a,b,h,c,fun x hx => (e2 x hx).trans (d x hx)⟩
lemma Lap.const (c : ℝ) : Lap (fun _ : X => c) (fun _ _ => 0) (fun _ => 0) :=
  ⟨continuous_const, .const c, _, fun _ => ⟨.const c, .const 0, .const 0, (Slow.const 0).sing⟩, by simp⟩
lemma Lap.co (L : X →L[ℝ] Space) (a) : Lap (fun x => L x a) (fun k _ => L (G.v k) a) (fun _ => 0) :=
  ⟨by fun_prop, .co L a, _, fun _ => ⟨.co L a, .const _, .const _, (Slow.const 0).sing⟩, by simp⟩
lemma Lap.add (a : Lap f p l) (b : Lap g q m) : Lap (fun x => f x + g x) (fun k x => p k x + q k x) (fun x => l x + m x) := by
  obtain ⟨a1,a2,h,a,a3⟩ := a; obtain ⟨b1,b2,j,b,b3⟩ := b
  --> a1 : Continuous f;  a2 : Slow f;  h : κ → X → ℝ
  --> a : ∀ (k : κ), Der k f (p k) ∧ Der k (p k) (h k) ∧ Slow (p k) ∧ Sing (h k)
  --> a3 : ∀ x ∈ Geo.U, l x = ∑ k, h k x;  b1 : Continuous g;  b2 : Slow g;  j : κ → X → ℝ
  --> b : ∀ (k : κ), Der k g (q k) ∧ Der k (q k) (j k) ∧ Slow (q k) ∧ Sing (j k)
  --> b3 : ∀ x ∈ Geo.U, m x = ∑ k, j k x
  exact ⟨a1.add b1, a2.add b2, _, fun k => ⟨(a k).1.add (b k).1, (a k).2.1.add (b k).2.1, (a k).2.2.1.add (b k).2.2.1, (a k).2.2.2.add (b k).2.2.2⟩, fun x hx => by simp [a3 x hx, b3 x hx, sum_add_distrib]⟩
lemma Lap.mul (a : Lap f p l) (b : Lap g q m) : Lap (fun x => f x * g x) (fun k x => f x * q k x + g x * p k x) (fun x => f x * m x + g x * l x + 2 * ∑ k, p k x * q k x) := by
  obtain ⟨a1,a2,h,a,a3⟩ := a; obtain ⟨b1,b2,j,b,b3⟩ := b
  --> a1 : Continuous f;  a2 : Slow f;  h : κ → X → ℝ
  --> a : ∀ (k : κ), Der k f (p k) ∧ Der k (p k) (h k) ∧ Slow (p k) ∧ Sing (h k)
  --> a3 : ∀ x ∈ Geo.U, l x = ∑ k, h k x;  b1 : Continuous g;  b2 : Slow g;  j : κ → X → ℝ
  --> b : ∀ (k : κ), Der k g (q k) ∧ Der k (q k) (j k) ∧ Slow (q k) ∧ Sing (j k)
  --> b3 : ∀ x ∈ Geo.U, m x = ∑ k, j k x
  choose c1 c2 c3 c4 using a; choose d1 d2 d3 d4 using b
  --> c1 : ∀ (k : κ), Der k f (p k);  c2 : ∀ (k : κ), Der k (p k) (h k);  c3 : ∀ (k : κ), Slow (p k)
  --> c4 : ∀ (k : κ), Sing (h k);  d1 : ∀ (k : κ), Der k g (q k);  d2 : ∀ (k : κ), Der k (q k) (j k)
  --> d3 : ∀ (k : κ), Slow (q k);  d4 : ∀ (k : κ), Sing (j k)
  exact ⟨a1.mul b1, a2.mul b2, _, fun k => ⟨(c1 k).mul (d1 k), ((c1 k).mul (d2 k)).add ((d1 k).mul (c2 k)), (a2.mul (d3 k)).add (b2.mul (c3 k)),
    ((a2.ms (d4 k)).add ((d3 k).mul (c3 k)).sing).add ((b2.ms (c4 k)).add ((c3 k).mul (d3 k)).sing)⟩, fun x hx => by
      --> x : X;  hx : x ∈ Geo.U
      --> ⊢ (fun x => …) x = ∑ k, (f x * j k x + q k x * p k x + (g x * h k x + p k x * q k x))
      simp only [a3 x hx, b3 x hx, mul_sum, ← sum_add_distrib]; /-> ⊢ ∑ x_1, (f x * j x_1 x + g x * h x_1 x + 2 * (p x_1 x * q x_1 x)) = … -/ exact sum_congr rfl fun _ _ => by ring⟩
lemma Lap.smul (a : Lap f p l) (c : ℝ) : Lap (fun x => c * f x) (fun k x => c * p k x) (fun x => c * l x) := ((Lap.const c).mul a).cg (by simp) (by simp) (by simp)
def Cen.gr (c : Cen X) (k : κ) (x : X) : ℝ := inner ℝ (c.L x) (c.L (G.v k)) * ‖c.L x‖⁻¹
lemma Lap.nrm (c : Cen X) : Lap (fun x => ‖c.L x‖) c.gr (fun x => ∑ k, (‖c.L (G.v k)‖^2 + (-1) * (c.gr k x * c.gr k x)) * ‖c.L x‖⁻¹) := by
  have D k : Der k (fun x => ‖c.L x‖) (c.gr k) := by
    have := (Der.nsq (k := k) c.L).comp fun x h => Real.hasDerivAt_sqrt (by simpa using c.nz x h)
    --> this : Der k (fun x => √(‖c.L x‖ ^ 2)) fun x => 1 / (2 * √(‖c.L x‖ ^ 2)) * (2 * inner ℝ (c.L x) (c.L (Geo.v k)))
    simp only [Real.sqrt_sq (norm_nonneg _)] at this
    --> this : Der k (fun x => ‖c.L x‖) fun x => 1 / (2 * ‖c.L x‖) * (2 * inner ℝ (c.L x) (c.L (Geo.v k)))
    exact this.cg fun x _ => by unfold Cen.gr; /-> x : X;  x✝ : x ∈ Geo.U  ⊢ 1 / (2 * ‖c.L x‖) * (2 * inner ℝ (c.L x) (c.L (Geo.v k))) = inner ℝ (c.L x) (c.L (Geo.v k)) * ‖c.L x‖⁻¹ -/ ring
  have S k : Slow (c.gr k) := .bd (by unfold Cen.gr; fun_prop) ‖c.L (G.v k)‖ fun x => by
    --> k : κ;  x : X  ⊢ |c.gr k x| ≤ ‖c.L (Geo.v k)‖
    rw [Cen.gr, ← div_eq_mul_inv, abs_div, abs_norm]; /-> ⊢ |inner ℝ (c.L x) (c.L (Geo.v k))| / ‖c.L x‖ ≤ ‖c.L (Geo.v k)‖ -/ exact div_le_of_le_mul₀ (by simp) (by simp) (by rw [mul_comm]; /-> ⊢ |inner ℝ (c.L x) (c.L (Geo.v k))| ≤ ‖c.L x‖ * ‖c.L (Geo.v k)‖ -/ apply abs_real_inner_le_norm)
  refine ⟨by fun_prop, .nrm _, _, fun k => ⟨D k, ?_, S k, ?_⟩, fun _ _ => rfl⟩
  --> k : κ  ⊢ Der k (c.gr k) fun x => (‖c.L (Geo.v k)‖ ^ 2 + -1 * (c.gr k x * c.gr k x)) * ‖c.L x‖⁻¹
  · have : Der k (fun x => inner ℝ (c.L x) (c.L (G.v k))) (fun _ => inner ℝ (c.L (G.v k)) (c.L (G.v k))) := Der.lin ((innerSLFlip ℝ (c.L (G.v k))).comp c.L)
    --> this : Der k (fun x => inner ℝ (c.L x) (c.L (Geo.v k))) fun x => inner ℝ (c.L (Geo.v k)) (c.L (Geo.v k))
    exact (this.mul ((D k).comp (p := fun t => t⁻¹) fun x h => hasDerivAt_inv (by simpa using c.nz x h))).cg fun x _ => by simp only [real_inner_self_eq_norm_sq, Cen.gr]; /-> x : X;  x✝ : x ∈ Geo.U  ⊢ inner ℝ (c.L x) (c.L (Geo.v k)) * (-(‖c.L x‖ ^ 2)⁻¹ * (inner ℝ (c.L x) (c.L (Geo.v k)) * ‖c.L x‖⁻¹)) + ‖c.L x‖⁻¹ * ‖c.L (Geo.v k)‖ ^ 2 = (‖c.L (Geo.v k)‖ ^ 2 + -1 * (inner ℝ (c.L x) (c.L (Geo.v k)) * ‖c.L x‖⁻¹ * (inner ℝ (c.L x) (c.L (Geo.v k)) * ‖c.L x‖⁻¹))) * ‖c.L x‖⁻¹ -/ ring
  --> k : κ  ⊢ Sing fun x => (‖c.L (Geo.v k)‖ ^ 2 + -1 * (c.gr k x * c.gr k x)) * ‖c.L x‖⁻¹
  · exact ((Slow.const _).add ((Slow.const _).mul ((S k).mul (S k)))).ms (.inv c)
def Wk (B : Form (HH X)) (f l : X → ℝ) : Prop := ∃ u : HH X, u.f = f ∧ L2 l ∧ ∀ a : HH X, B a u = ip a l
variable {B C : Form (HH X)}
lemma Wk.cg (a : Wk B f l) (e : ∀ x, g x = f x) (e2 : ∀ x ∈ G.U, l x = m x) : Wk B g m := by
  obtain rfl := funext e; obtain ⟨u,a,b,c⟩ := a
  --> e : ∀ (x : X), g x = g x;  u : HH X;  a : u.f = g;  b : L2 l;  c : ∀ (a : HH X), (B a) u = ip a.f l
  have : ∀ᵐ x, l x = m x := aeU.mono e2
  exact ⟨u,a,b.ae_eq this, fun a => (c a).trans (ip_congr _ this)⟩
lemma Wk.add (a : Wk B f l) (b : Wk B g m) : Wk B (fun x => f x + g x) (fun x => l x + m x) := by
  obtain ⟨u,rfl,a,c⟩ := a; obtain ⟨v,rfl,b,d⟩ := b
  --> u : HH X;  a : L2 l;  c : ∀ (a : HH X), (B a) u = ip a.f l;  v : HH X;  b : L2 m
  --> d : ∀ (a : HH X), (B a) v = ip a.f m  ⊢ Wk B (fun x => u.f x + v.f x) fun x => l x + m x
  exact ⟨u+v, rfl, a.add b, fun w => by rw [map_add, c, d, ip_add w.l2 a b]⟩
lemma Wk.smul (a : Wk B f l) (t : ℝ) : Wk B (fun x => t * f x) (fun x => t * l x) := by
  obtain ⟨u,rfl,a,c⟩ := a
  --> u : HH X;  a : L2 l;  c : ∀ (a : HH X), (B a) u = ip a.f l
  --> ⊢ Wk B (fun x => t * u.f x) fun x => t * l x
  exact ⟨t • u, rfl, a.const_mul t, fun w => by rw [map_smul, c, ip_smul]; /-> w : HH X  ⊢ t • ip w.f l = t * ip w.f l -/ rfl⟩
lemma Wk.sum {ι} (s : Finset ι) {f l : ι → X → ℝ} (a : ∀ i ∈ s, Wk B (f i) (l i)) : Wk B (fun x => ∑ i ∈ s, f i x) (fun x => ∑ i ∈ s, l i x) := by
  classical
  induction s using Finset.induction with
  --> a : ∀ i ∈ ∅, Wk B (f i) (l i)  ⊢ Wk B (fun x => ∑ i ∈ ∅, f i x) fun x => ∑ i ∈ ∅, l i x
  | empty => exact ⟨0, rfl, by simp, by simp [ip]⟩
  --> i : ι;  h : i ∉ s
  --> ih : (∀ i ∈ s, Wk B (f i) (l i)) → Wk B (fun x => ∑ i ∈ s, f i x) fun x => ∑ i ∈ s, l i x
  --> a : ∀ i_1 ∈ insert i s, Wk B (f i_1) (l i_1)
  --> ⊢ Wk B (fun x => ∑ i ∈ insert i s, f i x) fun x => ∑ i ∈ insert i s, l i x
  | insert i s h ih => simp only [sum_insert h]; /-> ⊢ Wk B (fun x => f i x + ∑ i ∈ s, f i x) fun x => l i x + ∑ i ∈ s, l i x -/ exact (a i (by simp)).add (ih fun j h => a j (by simp [h]))
lemma Wk.lin (a : Wk B f l) (b : ∀ u : HH X, u.f = f → L2 m ∧ ∀ w : HH X, C w u = B w u + ip w m) : Wk C f (fun x => l x + m x) := by
  obtain ⟨u,e,a,c⟩ := a
  --> u : HH X;  e : u.f = f;  a : L2 l;  c : ∀ (a : HH X), (B a) u = ip a.f l
  exact ⟨u,e,a.add (b u e).1, fun w => by rw [(b u e).2, c, ip_add w.l2 a (b u e).1]⟩
lemma Wk.cou (a : Wk B f l) (c : Cen X) : Wk (B - cou c) f (fun x => l x + (-1) * (f x / ‖c.L x‖)) := a.lin <| by
  --> ⊢ ∀ (u : HH X), u.f = f → (L2 fun x => -1 * (f x / ‖c.L x‖)) ∧ ∀ (w : HH X), ((B - Ne10.cou c) w) u = (B w) u + ip w.f fun x => -1 * (f x / ‖c.L x‖)
  rintro u rfl; /-> u : HH X;  a : Wk B u.f l  ⊢ (L2 fun x => -1 * (u.f x / ‖c.L x‖)) ∧ ∀ (w : HH X), ((B - Ne10.cou c) w) u = (B w) u + ip w.f fun x => -1 * (u.f x / ‖c.L x‖) -/ exact ⟨(hardy c u).1.const_mul _, fun w => by rw [ip_smul, ← cou_eq]; simp; /-> w : HH X  ⊢ (B w) u - ((Ne10.cou c) w) u = (B w) u + -((Ne10.cou c) w) u -/ ring⟩
lemma Wk.nn (a : Wk B f l) (E : ℝ) : Wk (B - E • nn) f (fun x => l x + (-E) * f x) := a.lin <| by
  --> ⊢ ∀ (u : HH X), u.f = f → (L2 fun x => -E * f x) ∧ ∀ (w : HH X), ((B - E • Ne10.nn) w) u = (B w) u + ip w.f fun x => -E * f x
  rintro u rfl; /-> u : HH X;  a : Wk B u.f l  ⊢ (L2 fun x => -E * u.f x) ∧ ∀ (w : HH X), ((B - E • Ne10.nn) w) u = (B w) u + ip w.f fun x => -E * u.f x -/ exact ⟨u.l2.const_mul _, fun w => by rw [ip_smul, ← nn_eq]; simp; /-> w : HH X  ⊢ (B w) u - E * (Ne10.nn w) u = (B w) u + -(E * (Ne10.nn w) u) -/ ring⟩
def kin : Form (HH X) := (1/2 : ℝ) • ∑ k, kk k
lemma kin_eq (a b : HH X) : kin a b = 1/2 * ∑ k, kk k a b := by simp [kin]
lemma Lap.wk (a : Lap f p l) (b : Lap g q m) (R : Rapid fun x => Real.exp (g x)) :
    Wk kin (fun x => f x * Real.exp (g x)) (fun x => -1/2 * ((l x + f x * m x + 2 * ∑ k, p k x * q k x + f x * ∑ k, q k x * q k x) * Real.exp (g x))) := by
  obtain ⟨a1,a2,h,a,a3⟩ := a; obtain ⟨b1,b2,j,b,b3⟩ := b
  --> a1 : Continuous f;  a2 : Slow f;  h : κ → X → ℝ
  --> a : ∀ (k : κ), Der k f (p k) ∧ Der k (p k) (h k) ∧ Slow (p k) ∧ Sing (h k)
  --> a3 : ∀ x ∈ Geo.U, l x = ∑ k, h k x;  b1 : Continuous g;  b2 : Slow g;  j : κ → X → ℝ
  --> b : ∀ (k : κ), Der k g (q k) ∧ Der k (q k) (j k) ∧ Slow (q k) ∧ Sing (j k)
  --> b3 : ∀ x ∈ Geo.U, m x = ∑ k, j k x
  choose c1 c2 c3 c4 using a; choose d1 d2 d3 d4 using b
  --> c1 : ∀ (k : κ), Der k f (p k);  c2 : ∀ (k : κ), Der k (p k) (h k);  c3 : ∀ (k : κ), Slow (p k)
  --> c4 : ∀ (k : κ), Sing (h k);  d1 : ∀ (k : κ), Der k g (q k);  d2 : ∀ (k : κ), Der k (q k) (j k)
  --> d3 : ∀ (k : κ), Slow (q k);  d4 : ∀ (k : κ), Sing (j k)
  have E {k} {f f' : X → ℝ} (h : Der k f f') : Der k (fun x => f x * Real.exp (g x)) (fun x => (f' x + f x * q k x) * Real.exp (g x)) :=
    (h.mul ((d1 k).comp fun _ _ => Real.hasDerivAt_exp _)).cg fun _ _ => by ring
  have S k := (c3 k).add (a2.mul (d3 k))
  --> S : ∀ (k : κ), Slow fun x => p k x + f x * q k x
  have T k := (((c4 k).add ((a2.ms (d4 k)).add ((d3 k).mul (c3 k)).sing)).add ((S k).mul (d3 k)).sing) _ R
  --> T : ∀ (k : κ), L2 fun x => (fun x => h k x + (f x * j k x + q k x * p k x) + (p k x + f x * q k x) * q k x) x * Real.exp (g x)
  refine Wk.cg ⟨⟨_, by fun_prop, (a2 _ R).l2, fun k => ⟨_, E (c1 k), (S k _ R).l2⟩⟩, rfl, (l2sum univ T).const_mul (-1/2), fun w => ?_⟩ (fun _ => rfl) fun x hx => ?_
  --> w : HH X
  --> ⊢ (kin w) { f := fun x => f x * Real.exp (g x), h := ⋯ } = ip w.f fun x => -1 / 2 * ∑ i, (fun x => h i x + (f x * j i x + q i x * p i x) + (p i x + f x * q i x) * q i x) x * Real.exp (g x)
  · rw [ip_smul, ip_sum _ w.l2 T, kin_eq, mul_sum, mul_sum]
    --> ⊢ ∑ i, 1 / 2 * ((kk i) w) … = ∑ i, -1 / 2 * ip w.f fun x => …
    refine sum_congr rfl fun k _ => ?_
    --> k : κ;  x✝ : k ∈ univ
    --> ⊢ 1 / 2 * ((kk k) w) … = -1 / 2 * ip w.f fun x => (fun x => h k x + (f x * j k x + q k x * p k x) + (p k x + f x * q k x) * q k x) x * Real.exp (g x)
    have := ibp (w.der k) (E ((c2 k).add ((c1 k).mul (d2 k)))) w.l2 (w.dl2 k) (S k _ R).l2 (T k)
    --> this : (ip w.f fun x => (h k x + (f x * j k x + q k x * p k x) + (p k x + f x * q k x) * q k x) * Real.exp (g x)) + ip (fun x => (p k x + f x * q k x) * Real.exp (g x)) (dd k w.f) = 0
    rw [kk_eq, ip_congr _ (E (c1 k)).ae, ip_comm]; /-> ⊢ 1 / 2 * ip (fun x => (p k x + f x * q k x) * Real.exp (g x)) (dd k w.f) = … -/ linarith
  --> x : X;  hx : x ∈ Geo.U
  --> ⊢ -1 / 2 * ∑ i, (fun x => h i x + (f x * j i x + q i x * p i x) + (p i x + f x * q i x) * q i x) x * Real.exp (g x) = …
  · simp only [a3 x hx, b3 x hx, mul_sum, sum_mul, ← sum_add_distrib]; /-> ⊢ ∑ i, -1 / 2 * ((… + (p i x + f x * q i x) * q i x) * Real.exp (g x)) = ∑ i, -1 / 2 * ((h i x + f x * j i x + 2 * (p i x * q i x) + f x * (q i x * q i x)) * Real.exp (g x)) -/ exact sum_congr rfl fun _ _ => by ring
end geo
end

/-! ## Tensor products and density -/
section
lemma null_line {X : Type} [NormedAddCommGroup X] [NormedSpace ℝ X] [MeasureSpace X] [BorelSpace X] [FiniteDimensional ℝ X] [Measure.IsAddHaarMeasure (volume : Measure X)] (L : X →L[ℝ] Space) (h : Function.Surjective L) (w : X) : ∀ᵐ x : X, ∀ t : ℝ, L (x + t • w) ≠ 0 := by
  have := Measure.addHaar_submodule (volume : Measure X) ((ℝ ∙ L w).comap L.toLinearMap) fun e => by
    --> e : Submodule.comap (↑L) (ℝ ∙ L w) = ⊤  ⊢ False
    have e := congrArg (Submodule.map L.toLinearMap) e
    --> e : Submodule.map (↑L) (Submodule.comap (↑L) (ℝ ∙ L w)) = Submodule.map ↑L ⊤
    rw [Submodule.map_comap_eq_of_surjective h, Submodule.map_top, LinearMap.range_eq_top.2 h] at e
    --> e : ℝ ∙ L w = ⊤
    have := finrank_span_le_card (R := ℝ) {L w}
    --> this : Module.finrank ℝ ↥(ℝ ∙ L w) ≤ #{L w}.toFinset
    rw [e] at this; /-> this : Module.finrank ℝ ↥⊤ ≤ #{L w}.toFinset -/ simp at this
  --> this : volume ↑(Submodule.comap (↑L) (ℝ ∙ L w)) = 0
  filter_upwards [measure_eq_zero_iff_ae_notMem.1 this] with x hx t e
  --> x : X;  hx : x ∉ ↑(Submodule.comap (↑L) (ℝ ∙ L w));  t : ℝ;  e : L (x + t • w) = 0  ⊢ False
  exact hx (Submodule.mem_span_singleton.2 ⟨-t, by simp at e ⊢; /-> e : L x + t • L w = 0  ⊢ -(t • L w) = L x -/ exact neg_eq_of_add_eq_zero_left e⟩)
instance geo1 : Geo Space (Fin 3) := ⟨ee, {x | x ≠ 0}, null_line (.id ℝ _) Function.surjective_id⟩
abbrev XX (n : ℕ) := Fin n → Space
variable {n : ℕ}
def pj (i : Fin n) : XX n →L[ℝ] Space := .proj i
@[simp] lemma pj_ap (i : Fin n) (x) : pj i x = x i := rfl
instance : (volume : Measure (XX n)).IsAddHaarMeasure := Measure.pi.isAddHaarMeasure _
instance geoN : Geo (XX n) (Fin n × Fin 3) := ⟨fun k => Pi.single k.1 (ee k.2), {x | (∀ i, x i ≠ 0) ∧ ∀ i j, i ≠ j → x i - x j ≠ 0}, fun w => by
  --> ⊢ ∀ᵐ (x : XX n), ∀ (t : ℝ), x + t • w ∈ {x | (∀ (i : Fin n), x i ≠ 0) ∧ ∀ (i j : Fin n), i ≠ j → x i - x j ≠ 0}
  have a := ae_all_iff.2 fun i : Fin n => null_line (pj i) (fun y => ⟨fun _ => y, rfl⟩) w
  --> a : ∀ᵐ (a : XX n), ∀ (i : Fin n) (t : ℝ), (pj i) (a + t • w) ≠ 0
  have b := ae_all_iff.2 fun i : Fin n => ae_all_iff.2 fun j : Fin n => ae_all_iff.2 fun h : i ≠ j => null_line (pj i - pj j) (fun y => ⟨Pi.single i y, by simp [h]⟩) w
  --> b : ∀ᵐ (a : XX n), ∀ (i i_1 : Fin n), i ≠ i_1 → ∀ (t : ℝ), (pj i - pj i_1) (a + t • w) ≠ 0
  filter_upwards [a,b] with x a b t using ⟨fun i => a i t, fun i j h => b i j h t⟩⟩
@[simp] lemma v1 (a) : (Geo.v a : Space) = ee a := rfl
@[simp] lemma vN (k) : (Geo.v k : XX n) = Pi.single k.1 (ee k.2) := rfl
def c0 : Cen Space := ⟨.id ℝ _, id, fun _ => rfl, fun _ h => h⟩
def cn (i : Fin n) : Cen (XX n) := ⟨pj i, fun a => (i,a), by simp, fun _ h => h.1 i⟩
def cp (i j : Fin n) (h : i ≠ j) : Cen (XX n) := ⟨pj i - pj j, fun a => (i,a), by simp [h], fun _ e => e.2 i j h⟩
@[simp] lemma c0L (x) : c0.L x = x := rfl
@[simp] lemma cnL (i : Fin n) (x) : (cn i).L x = x i := rfl
@[simp] lemma cpL (i j : Fin n) (h x) : (cp i j h).L x = x i - x j := rfl
abbrev H := HH Space
lemma l2prod {f : Fin n → Space → ℝ} (h : ∀ i, L2 (f i)) : L2 fun x : XX n => ∏ i, f i (x i) := by
  refine (memLp_two_iff_integrable_sq (Finset.aestronglyMeasurable_fun_prod _ fun i _ => (h i).1.comp_quasiMeasurePreserving (Measure.quasiMeasurePreserving_eval _ i))).2 ?_
  --> ⊢ Integrable (fun x => (∏ i, (f i ∘ Function.eval i) x) ^ 2) (Measure.pi fun i => volume)
  simp only [← prod_pow]; /-> ⊢ Integrable (fun x => ∏ x_1, (f x_1 ∘ Function.eval x_1) x ^ 2) (Measure.pi fun i => volume) -/ exact Integrable.fintype_prod fun i => (h i).integrable_sq
lemma ipprod (f g : Fin n → Space → ℝ) : ip (fun x : XX n => ∏ i, f i (x i)) (fun x => ∏ i, g i (x i)) = ∏ i, ip (f i) (g i) := by
  simp only [ip, ← prod_mul_distrib]; /-> ⊢ ∫ (x : XX n), ∏ x_1, f x_1 (x x_1) * g x_1 (x x_1) = ∏ i, ∫ (x : Space), f i x * g i x -/ exact integral_fintype_prod_volume_eq_prod fun i x => f i x * g i x
lemma prod_one (i : Fin n) (a b : Fin n → ℝ) : ∏ j, (if j = i then a j else b j) = a i * ∏ j ∈ univ.erase i, b j := by
  rw [← mul_prod_erase _ _ (mem_univ i), if_pos rfl]; congr 1; exact prod_congr rfl fun j h => if_neg (ne_of_mem_erase h)
lemma tens_der (f : Fin n → H) (k : Fin n × Fin 3) : Der k (fun x : XX n => ∏ i, f i (x i)) fun x => ∏ j, (if j = k.1 then dd k.2 (f j).f else (f j).f) (x j) :=
  .of fun x h => ⟨_, HasFDerivAt.finsetProd fun i _ => ((f i).der 0 _ (h.1 i)).1.hasFDerivAt.comp x (pj i).hasFDerivAt, by
    --> ⊢ (∑ i, (∏ j ∈ univ.erase i, (f j).f (x j)) • fderiv ℝ (f i).f (x i) ∘SL pj i) (Geo.v k) = ∏ j, (if j = k.1 then dd k.2 (f j).f else (f j).f) (x j)
    simp only [ite_apply, prod_one]; /-> ⊢ … = dd k.2 (f k.1).f (x k.1) * ∏ j ∈ univ.erase k.1, (f j).f (x j) -/ simp [Pi.single_apply, apply_ite, dd, mul_comm]⟩
def tens (f : Fin n → H) : HH (XX n) := ⟨fun x => ∏ i, f i (x i), by fun_prop, l2prod fun i => (f i).l2, fun k => ⟨_, tens_der f k, l2prod fun i => by split; /-> h✝ : i = k.1  ⊢ L2 (dd k.2 (f i).f) -/ exacts [(f i).dl2 _, (f i).l2]⟩⟩
lemma tens_ap (f : Fin n → H) (x) : tens f x = ∏ i, f i (x i) := rfl
def h1 : Form H := kin - cou c0
def hN : Form (HH (XX n)) := kin - ∑ i, cou (cn i)
lemma h1_eq (a b : H) : h1 a b = kin a b - cou c0 a b := rfl
lemma h1_comm (a b : H) : h1 a b = h1 b a := by simp only [h1_eq, kin_eq, kk_comm a, cou_comm c0 a]
lemma hN_eq (a b : HH (XX n)) : hN a b = kin a b - ∑ i, cou (cn i) a b := by simp [hN]
lemma nn_tens (f g : Fin n → H) : nn (tens f) (tens g) = ∏ i, nn (f i) (g i) := by simp only [nn_eq]; /-> ⊢ ip (tens f).f (tens g).f = ∏ x, ip (f x).f (g x).f -/ exact ipprod _ _
lemma kk_tens (f g : Fin n → H) (i a) : kk (i,a) (tens f) (tens g) = kk a (f i) (g i) * ∏ j ∈ univ.erase i, nn (f j) (g j) := by
  simp only [kk_eq, nn_eq, tens]
  --> ⊢ ip (dd (i, a) fun x => ∏ i, (f i).f (x i)) (dd (i, a) fun x => ∏ i, (g i).f (x i)) = ip (dd a (f i).f) (dd a (g i).f) * ∏ x ∈ univ.erase i, ip (f x).f (g x).f
  rw [ip_congr _ (tens_der g _).ae, ip_comm, ip_congr _ (tens_der f _).ae, ip_comm, ipprod, ← prod_one i (fun j => ip (dd a (f j).f) (dd a (g j).f))]
  --> ⊢ ∏ i_1, ip (if i_1 = (i, a).1 then dd (i, a).2 (f i_1).f else (f i_1).f) (if i_1 = (i, a).1 then dd (i, a).2 (g i_1).f else (g i_1).f) = ∏ j, if j = i then ip (dd a (f j).f) (dd a (g j).f) else ip (f j).f (g j).f
  exact prod_congr rfl fun j _ => by split <;> rfl
lemma cou_tens (f g : Fin n → H) (i) : cou (cn i) (tens f) (tens g) = cou c0 (f i) (g i) * ∏ j ∈ univ.erase i, nn (f j) (g j) := by
  rw [← prod_one i (fun j => cou c0 (f j) (g j))]
  --> ⊢ ((cou (cn i)) (tens f)) (tens g) = ∏ j, if j = i then ((cou c0) (f j)) (g j) else (nn (f j)) (g j)
  simp only [cou_eq, nn_eq, tens]
  --> ⊢ (ip (fun x => ∏ i, (f i).f (x i)) fun x => (∏ i, (g i).f (x i)) / ‖(cn i).L x‖) = ∏ x, if x = i then ip (f x).f fun x_1 => (g x).f x_1 / ‖c0.L x_1‖ else ip (f x).f (g x).f
  convert ipprod (fun j => f j) (fun j x => g j x / if j = i then ‖x‖ else 1) using 2 with j
  --> ⊢ (fun x => (∏ i, (g i).f (x i)) / ‖(cn i).L x‖) = fun x => ∏ i_1, (g i_1).f (x i_1) / if i_1 = i then ‖x i_1‖ else 1
  · simp
  --> j : Fin n;  a✝ : j ∈ univ
  --> ⊢ (if j = i then ip (f j).f fun x => (g j).f x / ‖c0.L x‖ else ip (f j).f (g j).f) = ip (f j).f fun x => (g j).f x / if j = i then ‖x‖ else 1
  · split <;> simp
lemma hN_tens (f g : Fin n → H) : hN (tens f) (tens g) = ∑ i, h1 (f i) (g i) * ∏ j ∈ univ.erase i, nn (f j) (g j) := by
  simp only [hN_eq, h1_eq, kin_eq, Fintype.sum_prod_type, kk_tens, cou_tens, sub_mul, sum_sub_distrib, sum_mul, mul_sum, mul_assoc]
def V2 (a b c d : Space → ℝ) : ℝ := ∫ x : XX 2, a (x 0) * b (x 1) * (c (x 0) * d (x 1) / ‖x 0 - x 1‖)
lemma int_sum_split {α β ι : Type} [Fintype α] [Fintype β] [Fintype ι] (e : α ⊕ β ≃ ι) (F : (α → Space) → ℝ) (G : (β → Space) → ℝ) :
    ∫ x : ι → Space, F (fun a => x (e (.inl a))) * G (fun a => x (e (.inr a))) = (∫ x, F x) * ∫ x, G x := by
  rw [← integral_prod_mul]
  --> ⊢ … = ∫ (z : (α → Space) × (β → Space)), F z.1 * G z.2 ∂volume.prod volume
  exact ((volume_measurePreserving_piCongrLeft (fun _ => Space) e).symm.trans (volume_measurePreserving_sumPiEquivProdPi (fun _ => Space))).integral_comp' fun z => F z.1 * G z.2
lemma cp_tens (f g : Fin n → H) (i j h) : cou (cp i j h) (tens f) (tens g) = V2 (f i) (f j) (g i) (g j) * ∏ k : {k // k ≠ i ∧ k ≠ j}, nn (f k) (g k) := by
  let e : Fin 2 ⊕ {k // k ≠ i ∧ k ≠ j} ≃ Fin n := .ofBijective (Sum.elim ![i,j] (·.1)) ⟨by
    --> ⊢ Function.Injective (Sum.elim ![i, j] fun x => ↑x)
    refine Function.Injective.sumElim ?_ Subtype.val_injective ?_
    --> ⊢ Function.Injective ![i, j]
    · simp [Function.Injective, Fin.forall_fin_two, h, h.symm]
    --> ⊢ ∀ (a : Fin 2) (b : { k // k ≠ i ∧ k ≠ j }), ![i, j] a ≠ ↑b
    · simp [Fin.forall_fin_two]; grind, fun k => by simp [Fin.exists_fin_two]; /-> k : Fin n  ⊢ (i = k ∨ j = k) ∨ ¬k = i ∧ ¬k = j -/ grind⟩
  simp only [cou_eq, nn_eq, ip, V2]
  --> ⊢ ∫ (x : XX n), (tens f).f x * ((tens g).f x / ‖(cp i j h).L x‖) = (∫ (x : XX 2), (f i).f (x 0) * (f j).f (x 1) * ((g i).f (x 0) * (g j).f (x 1) / ‖x 0 - x 1‖)) * ∏ k, ∫ (x : Space), (f ↑k).f x * (g ↑k).f x
  rw [← integral_fintype_prod_volume_eq_prod, ← int_sum_split e]
  --> ⊢ … = ∫ (x : Fin n → Space), (f i).f ((fun a => x (e (Sum.inl a))) 0) * (f j).f ((fun a => x (e (Sum.inl a))) 1) * ((g i).f ((fun a => x (e (Sum.inl a))) 0) * (g j).f ((fun a => x (e (Sum.inl a))) 1) / ‖(fun a => x (e (Sum.inl a))) 0 - (fun a => x (e (Sum.inl a))) 1‖) * ∏ i_1, (f ↑i_1).f ((fun a => x (e (Sum.inr a))) i_1) * (g ↑i_1).f ((fun a => x (e (Sum.inr a))) i_1)
  congr 1; ext x
  --> x : XX n
  --> ⊢ (tens f).f x * ((tens g).f x / ‖(cp i j h).L x‖) = (f i).f ((fun a => x (e (Sum.inl a))) 0) * (f j).f ((fun a => x (e (Sum.inl a))) 1) * ((g i).f ((fun a => x (e (Sum.inl a))) 0) * (g j).f ((fun a => x (e (Sum.inl a))) 1) / ‖(fun a => x (e (Sum.inl a))) 0 - (fun a => x (e (Sum.inl a))) 1‖) * ∏ i_1, (f ↑i_1).f ((fun a => x (e (Sum.inr a))) i_1) * (g ↑i_1).f ((fun a => x (e (Sum.inr a))) i_1)
  have e1 a : e a = Sum.elim ![i,j] (·.1) a := rfl
  simp only [tens_ap, ← e.prod_comp]; simp [e1, prod_mul_distrib]; /-> ⊢ ((f i).f (x i) * (f j).f (x j) * ∏ a₂, (f ↑a₂).f (x ↑a₂)) * (((g i).f (x i) * (g j).f (x j) * ∏ a₂, (g ↑a₂).f (x ↑a₂)) / ‖x i - x j‖) = (f i).f (x i) * (f j).f (x j) * ((g i).f (x i) * (g j).f (x j) / ‖x i - x j‖) * ((∏ a₂, (f ↑a₂).f (x ↑a₂)) * ∏ a₂, (g ↑a₂).f (x ↑a₂)) -/ ring

def Test {X : Type} [NormedAddCommGroup X] [NormedSpace ℝ X] (f : X → ℝ) : Prop := ContDiff ℝ (⊤ : ℕ∞) f ∧ HasCompactSupport f
section
variable {X κ : Type} [NormedAddCommGroup X] [NormedSpace ℝ X] [MeasureSpace X] [G : Geo X κ] [BorelSpace X] [FiniteDimensional ℝ X] [(volume : Measure X).IsAddHaarMeasure] [Fintype κ] {f g ρ : X → ℝ}
lemma Test.j (h : Test f) (o : Option κ) (p) : MemLp (jf o f) p volume := by
  cases o
  --> ⊢ MemLp (jf none f) p volume
  · exact h.1.continuous.memLp_of_hasCompactSupport h.2
  --> val✝ : κ  ⊢ MemLp (jf (some val✝) f) p volume
  · exact ((h.1.continuous_fderiv (by simp)).clm_apply continuous_const).memLp_of_hasCompactSupport (h.2.fderiv_apply ℝ _)
def Test.hh (h : Test f) : HH X := ⟨f, h.1.continuous, h.j none 2, fun k => ⟨_, fun x _ => ⟨h.1.differentiable (by simp) x, rfl⟩, h.j (some k) 2⟩⟩
lemma Test.sh (h : Test f) (y : X) : Test fun x => f (x + y) := ⟨h.1.comp (by fun_prop), h.2.comp_homeomorph (.addRight y)⟩
lemma jf_sh (o : Option κ) (y x : X) : jf o (fun x => f (x + y)) x = jf o f (x+y) := by cases o <;> simp [jf, dd, fderiv_comp_add_right]
lemma conv_ibp (h : Test ρ) (u : HH X) (o : Option κ) (x : X) : ∫ y, ρ y * jf o u.f (x + -y) = ∫ y, jf o ρ y * u (x + -y) := by
  rcases o with _|k
  --> ⊢ ∫ (y : X), ρ y * jf none u.f (x + -y) = ∫ (y : X), jf none ρ y * u.f (x + -y)
  · rfl
  --> k : κ  ⊢ ∫ (y : X), ρ y * jf (some k) u.f (x + -y) = ∫ (y : X), jf (some k) ρ y * u.f (x + -y)
  have T : Test fun y => ρ (x - y) := ⟨h.1.comp (by fun_prop), h.2.comp_homeomorph (.subLeft x)⟩
  have D : Der k (fun y => ρ (x-y)) fun y => -dd k ρ (x-y) := .of fun y _ => ⟨_, (h.1.differentiable (by simp) _).hasFDerivAt.comp y ((hasFDerivAt_id y).const_sub x), by simp [dd]⟩
  have := ibp D (u.der k) T.hh.l2 ((T.hh.dl2 k).ae_eq D.ae) u.l2 (u.dl2 k)
  --> this : (ip (fun y => ρ (x - y)) (dd k u.f) + ip u.f fun y => -dd k ρ (x - y)) = 0
  rw [← integral_sub_left_eq_self _ volume x, eq_comm, ← integral_sub_left_eq_self _ volume x]
  --> ⊢ ∫ (x_1 : X), jf (some k) ρ (x - x_1) * u.f (x + -(x - x_1)) = ∫ (x_1 : X), ρ (x - x_1) * jf (some k) u.f (x + -(x - x_1))
  simp [ip, jf, integral_neg, mul_comm] at this ⊢; /-> this : (∫ (x_1 : X), ρ (x - x_1) * dd k u.f x_1) + -∫ (a : X), dd k ρ (x - a) * u.f a = 0  ⊢ ∫ (x_1 : X), dd k ρ (x - x_1) * u.f x_1 = ∫ (x_1 : X), ρ (x - x_1) * dd k u.f x_1 -/ linarith
lemma sw3 (hρ : Integrable ρ) (hf : L2 f) (hg : L2 g) (mf : Measurable f) (mg : Measurable g) (s : X → X) (hs : Measurable s) :
    Integrable (fun p : X × X => ρ p.1 * (g p.2 * f (p.2 + s p.1))) (volume.prod volume) := by
  refine ((int_shift hs hρ.norm (mf.pow_const 2) hf.integrable_sq).add (hρ.norm.mul_prod hg.integrable_sq)).mono' (hρ.1.comp_fst.mul (Measurable.aestronglyMeasurable (by fun_prop))) (ae_of_all _ fun p => ?_)
  --> p : X × X
  --> ⊢ ‖ρ p.1 * (g p.2 * f (p.2 + s p.1))‖ ≤ ((fun p => ‖ρ p.1‖ * f (p.2 + s p.1) ^ 2) + fun z => ‖ρ z.1‖ * g z.2 ^ 2) p
  rw [Pi.add_apply, ← mul_add, norm_mul]; gcongr
  --> ⊢ ‖g p.2 * f (p.2 + s p.1)‖ ≤ f (p.2 + s p.1) ^ 2 + g p.2 ^ 2
  exact abs_le.2 ⟨by nlinarith [sq_nonneg (g p.2 + f (p.2 + s p.1))], by nlinarith [sq_nonneg (g p.2 - f (p.2 + s p.1))]⟩
lemma sw4 (hρ : Integrable ρ) (hf : L2 f) (hg : L2 g) (mf : Measurable f) (mg : Measurable g) (s : X → X) (hs : Measurable s) :
    Integrable (fun y => ρ y * ∫ x, g x * f (x + s y)) ∧ Integrable (fun x => g x * ∫ y, ρ y * f (x + s y)) ∧ ∫ y, ρ y * ∫ x, g x * f (x + s y) = ∫ x, g x * ∫ y, ρ y * f (x + s y) := by
  have I := sw3 hρ hf hg mf mg s hs
  --> I : Integrable (fun p => ρ p.1 * (g p.2 * f (p.2 + s p.1))) (volume.prod volume)
  simp only [← integral_const_mul, mul_left_comm (g _) (ρ _)]
  --> ⊢ Integrable (fun y => ∫ (a : X), ρ y * (g a * f (a + s y))) volume ∧ Integrable (fun x => ∫ (a : X), ρ a * (g x * f (x + s a))) volume ∧ ∫ (y : X) (a : X), ρ y * (g a * f (a + s y)) = ∫ (x : X) (a : X), ρ a * (g x * f (x + s a))
  exact ⟨I.integral_prod_left, I.integral_prod_right, integral_integral_swap I⟩
lemma dense_gen (S : Set (HH X)) (hS : ∀ δ > 0, ∃ ρ : X → ℝ, ∃ h : Test ρ, (∀ x, 0 ≤ ρ x) ∧ ρ 0 ≠ 0 ∧ (∀ x, ρ x ≠ 0 → ‖x‖ < δ) ∧ ∀ y, (h.sh y).hh ∈ S) (u : HH X) :
    u ∈ closure (Submodule.span ℝ S : Set (HH X)) := by
  have iso : Isometry (jet (X := X)) := AddMonoidHomClass.isometry_of_norm _ fun _ => rfl
  rw [iso.isEmbedding.closure_eq_preimage_closure_image]
  --> ⊢ u ∈ ⇑jet ⁻¹' closure (⇑jet '' ↑(Submodule.span ℝ S))
  change jet u ∈ ((Submodule.span ℝ S).map jet).topologicalClosure
  rw [← Submodule.orthogonal_orthogonal_eq_closure]
  --> ⊢ jet u ∈ (Submodule.map jet (Submodule.span ℝ S))ᗮᗮ
  suffices ∀ g ∈ ((Submodule.span ℝ S).map jet)ᗮ, inner ℝ g (jet u) ≤ 0 from fun g h => le_antisymm (this g h) (by simpa using this (-g) (neg_mem h))
  intro g hg
  --> g : PiLp 2 fun x => ↥(Lp ℝ 2 volume);  hg : g ∈ (Submodule.map jet (Submodule.span ℝ S))ᗮ
  have E (a : HH X) : inner ℝ g (jet a) = ∑ o, ip (g o) (jf o a.f) := sum_congr rfl fun o _ => ip_inner (g o) (jl o a) .rfl (jl_ae o a)
  let F y := ∑ o, ∫ x, g o x * jf o u.f (x + -y)
  have cF : Continuous F := continuous_finsetSum _ fun o _ => by
    --> o : Option κ;  x✝ : o ∈ univ  ⊢ Continuous fun y => ∫ (x : X), ↑↑(g.ofLp o) x * jf o u.f (x + -y)
    let T : C(X × X, X) := ⟨fun p => p.2 + -p.1, by fun_prop⟩
    have m y : MeasurePreserving (T.curry y) volume volume := measurePreserving_add_right _ (-y)
    exact ((continuous_const (y := g o)).inner (𝕜 := ℝ) ((continuous_const (y := jl o u)).compMeasurePreservingLp T.curry.continuous m (by simp))).congr fun y =>
      ip_inner _ _ .rfl ((Lp.coeFn_compMeasurePreserving _ _).trans ((m y).quasiMeasurePreserving.ae_eq_comp (jl_ae o u)))
  by_contra! hp
  --> hp : 0 < inner ℝ g (jet u)  ⊢ False
  have F0 : 0 < F 0 := by rw [E] at hp; /-> hp : 0 < ∑ o, ip (↑↑(g.ofLp o)) (jf o u.f) -/ simpa only [F, neg_zero, add_zero, ip] using hp
  obtain ⟨δ,d,hd⟩ := Metric.eventually_nhds_iff.1 (cF.continuousAt.eventually (lt_mem_nhds F0))
  --> δ : ℝ;  d : δ > 0;  hd : ∀ ⦃y : X⦄, dist y 0 < δ → 0 < F y
  obtain ⟨ρ,h,r1,r2,r3,r4⟩ := hS δ d
  --> ρ : X → ℝ;  h : Test ρ;  r1 : ∀ (x : X), 0 ≤ ρ x;  r2 : ρ 0 ≠ 0;  r3 : ∀ (x : X), ρ x ≠ 0 → ‖x‖ < δ
  --> r4 : ∀ (y : X), ⋯.hh ∈ S
  refine (Continuous.integral_pos_of_hasCompactSupport_nonneg_nonzero (μ := volume) (f := fun y => ρ y * F y) (x := 0) (h.1.continuous.mul cF) h.2.mul_right (fun x => ?_) (mul_ne_zero r2 F0.ne')).ne' ?_
  --> x : X  ⊢ 0 x ≤ (fun y => ρ y * F y) x
  · by_cases e : ρ x = 0
    --> e : ρ x = 0
    · simp [e]
    --> e : ¬ρ x = 0
    · exact mul_nonneg (r1 x) (hd (by simpa using r3 x e)).le
  --> ⊢ ∫ (x : X), ρ x * F x = 0
  have I o := memLp_one_iff_integrable.1 (h.j o 1)
  --> I : ∀ (o : Option κ), Integrable (jf o ρ) volume
  have mg o := (Lp.stronglyMeasurable (g o)).measurable
  --> mg : ∀ (o : Option κ), Measurable ↑↑(g.ofLp o)
  have a o := sw4 (ρ := ρ) (I none) (u.jl2 o) (Lp.memLp (g o)) (by cases o; exacts [u.ct.measurable, dd_meas _ _]) (mg o) (fun y => -y) measurable_neg
  --> a : ∀ (o : Option κ), Integrable (fun y => ρ y * ∫ (x : X), ↑↑(g.ofLp o) x * jf o u.f (x + -y)) volume ∧ Integrable (fun x => ↑↑(g.ofLp o) x * ∫ (y : X), ρ y * jf o u.f (x + -y)) volume ∧ ∫ (y : X), ρ y * ∫ (x : X), ↑↑(g.ofLp o) x * jf o u.f (x + -y) = ∫ (x : X), ↑↑(g.ofLp o) x * ∫ (y : X), ρ y * jf o u.f (x + -y)
  have b o := sw4 (I o) u.l2 (Lp.memLp (g o)) u.ct.measurable (mg o) (fun y => -y) measurable_neg
  --> b : ∀ (o : Option κ), Integrable (fun y => jf o ρ y * ∫ (x : X), ↑↑(g.ofLp o) x * u.f (x + -y)) volume ∧ Integrable (fun x => ↑↑(g.ofLp o) x * ∫ (y : X), jf o ρ y * u.f (x + -y)) volume ∧ ∫ (y : X), jf o ρ y * ∫ (x : X), ↑↑(g.ofLp o) x * u.f (x + -y) = ∫ (x : X), ↑↑(g.ofLp o) x * ∫ (y : X), jf o ρ y * u.f (x + -y)
  have c o := sw4 (I o) (Lp.memLp (g o)) u.l2 (mg o) u.ct.measurable (fun y => y) measurable_id
  --> c : ∀ (o : Option κ), Integrable (fun y => jf o ρ y * ∫ (x : X), u.f x * ↑↑(g.ofLp o) (x + y)) volume ∧ Integrable (fun x => u.f x * ∫ (y : X), jf o ρ y * ↑↑(g.ofLp o) (x + y)) volume ∧ ∫ (y : X), jf o ρ y * ∫ (x : X), u.f x * ↑↑(g.ofLp o) (x + y) = ∫ (x : X), u.f x * ∫ (y : X), jf o ρ y * ↑↑(g.ofLp o) (x + y)
  simp only [F, mul_sum]
  --> ⊢ ∫ (x : X), ∑ i, ρ x * ∫ (x_1 : X), ↑↑(g.ofLp i) x_1 * jf i u.f (x_1 + -x) = 0
  rw [integral_finsetSum _ fun o _ => (a o).1]
  --> ⊢ ∑ i, ∫ (a : X), ρ a * ∫ (x : X), ↑↑(g.ofLp i) x * jf i u.f (x + -a) = 0
  have e o y : ∫ x, g o x * u (x + -y) = ∫ x, u x * g o (x+y) := by rw [← integral_add_right_eq_self _ y]; /-> ⊢ ∫ (x : X), ↑↑(g.ofLp o) (x + y) * u.f (x + y + -y) = ∫ (x : X), u.f x * ↑↑(g.ofLp o) (x + y) -/ simp [mul_comm]
  simp only [(a _).2.2, conv_ibp h]
  --> ⊢ ∑ x, ∫ (x_1 : X), ↑↑(g.ofLp x) x_1 * ∫ (y : X), jf x ρ y * u.f (x_1 + -y) = 0
  simp only [← (b _).2.2, e, (c _).2.2]
  --> ⊢ ∑ x, ∫ (x_1 : X), u.f x_1 * ∫ (y : X), jf x ρ y * ↑↑(g.ofLp x) (x_1 + y) = 0
  rw [← integral_finsetSum _ fun o _ => (c o).2.1]
  --> ⊢ ∫ (a : X), ∑ i, u.f a * ∫ (y : X), jf i ρ y * ↑↑(g.ofLp i) (a + y) = 0
  refine integral_eq_zero_of_ae (ae_of_all _ fun x => ?_)
  --> x : X  ⊢ (fun a => ∑ i, u.f a * ∫ (y : X), jf i ρ y * ↑↑(g.ofLp i) (a + y)) x = 0 x
  have := hg _ ⟨_, Submodule.subset_span (r4 (-x)), rfl⟩
  --> this : inner ℝ (jet ⋯.hh) g = 0
  rw [real_inner_comm, E] at this
  --> this : ∑ o, ip (↑↑(g.ofLp o)) (jf o ⋯.hh.f) = 0
  simp only [← mul_sum]
  --> ⊢ u.f x * ∑ i, ∫ (y : X), jf i ρ y * ↑↑(g.ofLp i) (x + y) = 0 x
  refine mul_eq_zero_of_right _ (Eq.trans (sum_congr rfl fun o _ => ?_) this)
  --> o : Option κ;  x✝ : o ∈ univ
  --> ⊢ ∫ (y : X), jf o ρ y * ↑↑(g.ofLp o) (x + y) = ip (↑↑(g.ofLp o)) (jf o ⋯.hh.f)
  rw [← integral_add_right_eq_self _ (-x)]; /-> ⊢ ∫ (x_1 : X), jf o ρ (x_1 + -x) * ↑↑(g.ofLp o) (x + (x_1 + -x)) = ip (↑↑(g.ofLp o)) (jf o ⋯.hh.f) -/ simp [ip, Test.hh, jf_sh, mul_comm]
variable (X) in
def TS : Submodule ℝ (HH X) where
  carrier := {a | Test a.f}
  zero_mem' := ⟨contDiff_const, HasCompactSupport.zero⟩
  add_mem' a b := ⟨a.1.add b.1, a.2.add b.2⟩
  smul_mem' c _ a := ⟨a.1.const_smul c, a.2.mul_left (f := fun _ => c)⟩
end
lemma dense_both (u : HH (XX n)) : u ∈ closure (Submodule.span ℝ (Set.range (tens (n := n)) ∩ (TS (XX n) : Set (HH (XX n)))) : Set (HH (XX n))) := by
  refine dense_gen _ (fun δ d => ?_) u
  --> δ : ℝ;  d : δ > 0
  --> ⊢ ∃ ρ, ∃ (h : Test ρ), (∀ (x : XX n), 0 ≤ ρ x) ∧ ρ 0 ≠ 0 ∧ (∀ (x : XX n), ρ x ≠ 0 → ‖x‖ < δ) ∧ ∀ (y : XX n), ⋯.hh ∈ Set.range tens ∩ ↑(TS (XX n))
  let b : ContDiffBump (0 : Space) := ⟨δ/2, δ, by positivity, by linarith⟩
  have T : Test b := ⟨b.contDiff, b.hasCompactSupport⟩
  have s (x : XX n) (h : ∏ i, b (x i) ≠ 0) : ‖x‖ < δ := (pi_norm_lt_iff d).2 fun i => by
    --> x : XX n;  h : ∏ i, ↑b (x i) ≠ 0;  i : Fin n  ⊢ ‖x i‖ < δ
    have : x i ∈ Function.support b := prod_ne_zero_iff.1 h i (mem_univ _)
    simpa [b.support_eq] using this
  have U : Test fun x : XX n => ∏ i, b (x i) := ⟨contDiff_prod fun i _ => T.1.comp (pj i).contDiff, .of_support_subset_isCompact (isCompact_closedBall 0 δ) fun x h => by simpa using (s x h).le⟩
  exact ⟨_, U, fun x => prod_nonneg fun _ _ => b.nonneg, prod_ne_zero_iff.2 fun _ _ => (b.pos_of_mem_ball (by simpa using d)).ne', s, fun y => ⟨⟨fun i => (T.sh (y i)).hh, rfl⟩, U.sh y⟩⟩
lemma dense_test (u : HH (XX n)) : u ∈ closure (TS (XX n) : Set (HH (XX n))) := closure_mono (Submodule.span_le.2 Set.inter_subset_right) (dense_both u)
lemma dense_tens (u : HH (XX n)) : u ∈ closure (Submodule.span ℝ (Set.range (tens (n := n))) : Set (HH (XX n))) := closure_mono (Submodule.span_mono Set.inter_subset_left) (dense_both u)

lemma mp_perm (σ : Equiv.Perm (Fin n)) : MeasurePreserving (fun x : XX n => x ∘ σ) := (volume_measurePreserving_piCongrLeft (fun _ => Space) σ).symm
lemma int_perm (σ : Equiv.Perm (Fin n)) (f : XX n → ℝ) : ∫ x : XX n, f (x ∘ σ) = ∫ x, f x := (volume_measurePreserving_piCongrLeft (fun _ => Space) σ).symm.integral_comp' f
def pE (σ : Equiv.Perm (Fin n)) : XX n ≃L[ℝ] XX n := (LinearEquiv.funCongrLeft ℝ Space σ).toContinuousLinearEquiv
lemma perm_der (σ : Equiv.Perm (Fin n)) (u : HH (XX n)) (k : Fin n × Fin 3) : Der k (fun x : XX n => u (x ∘ σ)) fun x => dd (σ.symm k.1, k.2) u.f (x ∘ σ) :=
  .of fun x h => ⟨_, (u.der k (x ∘ σ) ⟨fun i => h.1 _, fun i j e => h.2 _ _ (σ.injective.ne e)⟩).1.hasFDerivAt.comp x (pE σ).hasFDerivAt, congrArg (fderiv ℝ u.f (x ∘ σ)) (Pi.single_comp_equiv σ _ _)⟩
def pm0 (σ : Equiv.Perm (Fin n)) : HH (XX n) →ₗ[ℝ] HH (XX n) where
  toFun u := ⟨fun x => u (x ∘ σ), u.ct.comp (pE σ).continuous, u.l2.comp_measurePreserving (mp_perm σ), fun k => ⟨_, perm_der σ u k, (u.dl2 _).comp_measurePreserving (mp_perm σ)⟩⟩
  map_add' _ _ := rfl
  map_smul' _ _ := rfl
def pm (σ : Equiv.Perm (Fin n)) := (pm0 σ).mkContinuous 1 fun u => by
  --> ⊢ ‖(pm0 σ) u‖ ≤ 1 * ‖u‖
  rw [one_mul]; refine le_of_sq_le_sq (le_of_eq ?_) (norm_nonneg _)
  --> ⊢ ‖(pm0 σ) u‖ ^ 2 = ‖u‖ ^ 2
  rw [HH.norm_sq, HH.norm_sq]
  --> ⊢ ip ((pm0 σ) u).f ((pm0 σ) u).f + ∑ k, ip (dd k ((pm0 σ) u).f) (dd k ((pm0 σ) u).f) = ip u.f u.f + ∑ k, ip (dd k u.f) (dd k u.f)
  refine congrArg₂ _ (int_perm σ fun x => u x * u x) (Fintype.sum_equiv (σ.symm.prodCongr (.refl _)) _ _ fun k => ?_)
  --> k : Fin n × Fin 3
  --> ⊢ … = ip (dd (((Equiv.symm σ).prodCongr (Equiv.refl (Fin 3))) k) u.f) (dd (((Equiv.symm σ).prodCongr (Equiv.refl (Fin 3))) k) u.f)
  exact (integral_congr_ae ((perm_der σ u k).ae.mul (perm_der σ u k).ae)).trans (int_perm σ fun x => dd _ u.f x * dd _ u.f x)
@[simp] lemma pm_ap (σ : Equiv.Perm (Fin n)) (u x) : pm σ u x = u (x ∘ σ) := rfl
lemma pm_test (σ : Equiv.Perm (Fin n)) {u} (h : u ∈ TS (XX n)) : pm σ u ∈ TS (XX n) := ⟨h.1.comp (pE σ).contDiff, h.2.comp_homeomorph (pE σ).toHomeomorph⟩
lemma V2_sw (a b c d) : V2 a b c d = V2 b a d c := by
  rw [V2, ← int_perm (Equiv.swap 0 1), V2]; congr 1; ext x; /-> x : XX 2  ⊢ a ((x ∘ ⇑(Equiv.swap 0 1)) 0) * b ((x ∘ ⇑(Equiv.swap 0 1)) 1) * (c ((x ∘ ⇑(Equiv.swap 0 1)) 0) * d ((x ∘ ⇑(Equiv.swap 0 1)) 1) / ‖(x ∘ ⇑(Equiv.swap 0 1)) 0 - (x ∘ ⇑(Equiv.swap 0 1)) 1‖) = b (x 0) * a (x 1) * (d (x 0) * c (x 1) / ‖x 0 - x 1‖) -/ simp [norm_sub_rev, mul_comm]
end

/-! ## The spectral gap of hydrogen -/
section
open ProbabilityTheory in
lemma mom_ext (μ ν : Measure Space) (a : Integrable (fun x => Real.exp (‖x‖/6)) μ) (b : Integrable (fun x => Real.exp (‖x‖/6)) ν)
    (h : ∀ (t : Space) (n : ℕ), Integrable (fun x => inner ℝ x t ^ n) μ → Integrable (fun x => inner ℝ x t ^ n) ν → ∫ x, inner ℝ x t ^ n ∂μ = ∫ x, inner ℝ x t ^ n ∂ν) : μ = ν := by
  have F {μ : Measure Space} (a : Integrable (fun x => Real.exp (‖x‖/6)) μ) : IsFiniteMeasure μ :=
    (integrable_const_iff_isFiniteMeasure (one_ne_zero (α := ℝ))).1 (a.mono' (by fun_prop) (ae_of_all _ fun x => by simp; /-> a✝ : Integrable (fun x => Real.exp (‖x‖ / 6)) μ✝;  h : ∀ (t : Space) (n : ℕ), Integrable (fun x => inner ℝ x t ^ n) μ✝ → … → ∫ (x : Space), inner ℝ x t ^ n ∂μ✝ = ∫ (x : Space), inner ℝ x t ^ n ∂ν;  x : Space  ⊢ 0 ≤ ‖x‖ / 6 -/ positivity))
  have := F a; have := F b
  --> this✝ : IsFiniteMeasure μ;  this : IsFiniteMeasure ν
  apply Measure.ext_of_charFun; ext t
  --> t : Space  ⊢ charFun μ t = charFun ν t
  let X x := inner ℝ x t
  have Z {μ : Measure Space} (a : Integrable (fun x => Real.exp (‖x‖/6)) μ) : 0 ∈ interior (integrableExpSet X μ) := by
    rw [mem_interior_iff_mem_nhds]
    --> ⊢ integrableExpSet X μ ∈ nhds 0
    filter_upwards [(show ContinuousAt (fun s : ℝ => ‖s • t‖) 0 by fun_prop).eventually (gt_mem_nhds (show _ < (1/6:ℝ) by simp))] with s hs
    --> s : ℝ;  hs : ‖s • t‖ < 1 / 6  ⊢ s ∈ integrableExpSet X μ
    refine a.mono' (by fun_prop) (ae_of_all _ fun x => ?_)
    --> x : Space  ⊢ ‖Real.exp (s * X x)‖ ≤ Real.exp (‖x‖ / 6)
    simp only [Real.norm_eq_abs, Real.abs_exp, Real.exp_le_exp, X, ← real_inner_smul_right]
    --> ⊢ inner ℝ x (s • t) ≤ ‖x‖ / 6
    nlinarith [real_inner_le_norm x (s • t), norm_nonneg x]
  have A := analyticAt_complexMGF (z := 0) (Z a)
  --> A : AnalyticAt ℂ (complexMGF X μ) 0
  have B := analyticAt_complexMGF (z := 0) (Z b)
  --> B : AnalyticAt ℂ (complexMGF X ν) 0
  have e : complexMGF X μ =ᶠ[nhds 0] complexMGF X ν := by
    have e n : iteratedDeriv n (complexMGF X μ) 0 = iteratedDeriv n (complexMGF X ν) 0 := by
      rw [iteratedDeriv_complexMGF (z := 0) (Z a), iteratedDeriv_complexMGF (z := 0) (Z b)]
      --> ⊢ ∫ (x : Space), (fun ω => ↑(X ω) ^ n * Complex.exp (0 * ↑(X ω))) x ∂μ = ∫ (x : Space), (fun ω => ↑(X ω) ^ n * Complex.exp (0 * ↑(X ω))) x ∂ν
      simp only [zero_mul, Complex.exp_zero, mul_one, ← Complex.ofReal_pow, integral_complex_ofReal]
      --> ⊢ ↑(∫ (x : Space), X x ^ n ∂μ) = ↑(∫ (x : Space), X x ^ n ∂ν)
      rw [h t n (integrable_pow_of_mem_interior_integrableExpSet (Z a) n) (integrable_pow_of_mem_interior_integrableExpSet (Z b) n)]
    filter_upwards [A.hasFPowerSeriesAt.eventually_hasSum_sub, B.hasFPowerSeriesAt.eventually_hasSum_sub] with z p q
    --> z : ℂ
    --> p : HasSum (fun n => (FormalMultilinearSeries.ofScalars ℂ (fun n => iteratedDeriv n (complexMGF X μ) 0 / ↑n.factorial) n) fun x => z - 0) (complexMGF X μ z)
    --> q : HasSum (fun n => (FormalMultilinearSeries.ofScalars ℂ (fun n => iteratedDeriv n (complexMGF X ν) 0 / ↑n.factorial) n) fun x => z - 0) (complexMGF X ν z)
    --> ⊢ complexMGF X μ z = complexMGF X ν z
    simp only [e] at p; /-> p : HasSum (fun n => (FormalMultilinearSeries.ofScalars ℂ (fun n => iteratedDeriv n (complexMGF X ν) 0 / ↑n.factorial) n) fun x => z - 0) (complexMGF X μ z) -/ exact p.unique q
  have := AnalyticOnNhd.eqOn_of_preconnected_of_eventuallyEq (analyticOnNhd_complexMGF.mono Set.inter_subset_left) (analyticOnNhd_complexMGF.mono Set.inter_subset_right)
    ((convex_integrableExpSet.interior.linear_preimage Complex.reLm).inter (convex_integrableExpSet.interior.linear_preimage Complex.reLm)).isPreconnected (z₀ := 0) ⟨Z a, Z b⟩ e (x := Complex.I) ⟨Z a, Z b⟩
  --> this : complexMGF X μ Complex.I = complexMGF X ν Complex.I
  simpa only [complexMGF, charFun, mul_comm Complex.I] using this
lemma mom_zero (f : Space → ℝ) (m : Measurable f) (a : Integrable fun x => f x * Real.exp (‖x‖/6)) (h : ∀ (t : Space) (n : ℕ), ∫ x, f x * inner ℝ x t ^ n = 0) : ∀ᵐ x, f x = 0 := by
  have I (g : Space → ℝ) (m : Measurable g) (e : ∀ x, g x ≤ |f x|) : Integrable (fun x => Real.exp (‖x‖/6)) (volume.withDensity fun x => (g x).toNNReal) := by
    rw [integrable_withDensity_iff_integrable_coe_smul (by fun_prop)]
    --> ⊢ Integrable (fun x => ↑(g x).toNNReal • Real.exp (‖x‖ / 6)) volume
    refine a.mono (Measurable.aestronglyMeasurable (by fun_prop)) (ae_of_all _ fun x => ?_)
    --> x : Space  ⊢ ‖↑(g x).toNNReal • Real.exp (‖x‖ / 6)‖ ≤ ‖f x * Real.exp (‖x‖ / 6)‖
    simp only [smul_eq_mul, norm_mul]; gcongr 1; /-> ⊢ ‖↑(g x).toNNReal‖ ≤ ‖f x‖ -/ simp [abs_of_nonneg, e]
  have := mom_ext _ _ (I f m fun _ => le_abs_self _) (I (fun x => -f x) m.neg fun _ => neg_le_abs _) fun t n p q => by
    --> t : Space;  n : ℕ
    --> p : Integrable (fun x => inner ℝ x t ^ n) (volume.withDensity fun x => ↑(f x).toNNReal)
    --> q : Integrable (fun x => inner ℝ x t ^ n) (volume.withDensity fun x => ↑(-f x).toNNReal)
    --> ⊢ (∫ (x : Space), inner ℝ x t ^ n ∂volume.withDensity fun x => ↑(f x).toNNReal) = ∫ (x : Space), inner ℝ x t ^ n ∂volume.withDensity fun x => ↑(-f x).toNNReal
    rw [integrable_withDensity_iff_integrable_smul (by fun_prop)] at p q
    --> p : Integrable (fun x => (f x).toNNReal • inner ℝ x t ^ n) volume
    --> q : Integrable (fun x => (-f x).toNNReal • inner ℝ x t ^ n) volume
    rw [integral_withDensity_eq_integral_smul (by fun_prop), integral_withDensity_eq_integral_smul (by fun_prop), ← sub_eq_zero, ← integral_sub p q]
    --> ⊢ ∫ (a : Space), (f a).toNNReal • inner ℝ a t ^ n - (-f a).toNNReal • inner ℝ a t ^ n ∂volume = 0
    simpa [NNReal.smul_def, ← sub_mul] using h t n
  --> this : (volume.withDensity fun x => ↑(f x).toNNReal) = volume.withDensity fun x => ↑(-f x).toNNReal
  filter_upwards [(withDensity_eq_iff_of_sigmaFinite (by fun_prop) (by fun_prop)).1 this] with x hx
  --> x : Space;  hx : ↑(f x).toNNReal = ↑(-f x).toNNReal
  have := congrArg ENNReal.toReal hx
  --> this : (↑(f x).toNNReal).toReal = (↑(-f x).toNNReal).toReal
  simp at this; /-> this : max (f x) 0 = max (-f x) 0 -/ grind

lemma gr0 (k x) : c0.gr k x = x k * ‖x‖⁻¹ := by simp [Cen.gr, ee, EuclideanSpace.inner_single_right]
lemma nee (a) : ‖ee a‖ = 1 := by simp [ee]
lemma lapr : Lap (fun x : Space => ‖x‖) (fun k x => x k * ‖x‖⁻¹) (fun x => 2 * ‖x‖⁻¹) := (Lap.nrm c0).cg (fun _ => rfl) (by simp [gr0]) fun x h => by
  --> ⊢ 2 * ‖x‖⁻¹ = ∑ k, (‖c0.L (Geo.v k)‖ ^ 2 + -1 * (c0.gr k x * c0.gr k x)) * ‖c0.L x‖⁻¹
  have : ‖x‖ ≠ 0 := norm_ne_zero_iff.2 h
  have := nsq x
  --> this : ‖x‖ ^ 2 = x.ofLp 0 ^ 2 + x.ofLp 1 ^ 2 + x.ofLp 2 ^ 2
  simp [gr0, nee, Fin.sum_univ_three]; beta_reduce at *; field_simp; /-> ⊢ 2 * ‖x‖ ^ 2 = ‖x‖ ^ 2 + -x.ofLp 0 ^ 2 + (‖x‖ ^ 2 + -x.ofLp 1 ^ 2) + (‖x‖ ^ 2 + -x.ofLp 2 ^ 2) -/ grobner
lemma lapx (a) : Lap (fun x : Space => x a) (fun k _ => if a = k then 1 else 0) (fun _ => 0) := (Lap.co c0.L a).cg (fun _ => rfl) (by simp [ee_ap]) (by simp)
lemma rap1 {c : ℝ} (h : 0 < c) : Rapid fun x : Space => Real.exp (-c * ‖x‖) := ⟨by fun_prop, 1, c, h, by simp⟩
def Hom (d : ℝ) (f : Space → ℝ) (g : Fin 3 → Space → ℝ) (l : Space → ℝ) : Prop := Lap f g l ∧ ∀ x ≠ 0, ∑ k, x k * g k x = d * f x
section
variable {d : ℝ} {f l : Space → ℝ} {g : Fin 3 → Space → ℝ}
lemma Hom.one : Hom 0 (fun _ => 1) (fun _ _ => 0) (fun _ => 0) := ⟨.const 1, by simp⟩
lemma Hom.r (h : Hom d f g l) : Hom (d+1) (fun x => ‖x‖ * f x) (fun k x => ‖x‖ * g k x + f x * (x k * ‖x‖⁻¹)) (fun x => ‖x‖ * l x + (2+2*d) * f x / ‖x‖) := by
  refine ⟨(lapr.mul h.1).cg (fun _ => rfl) (fun _ _ => rfl) ?_, ?_⟩ <;> intro x hx <;>
  · have : ‖x‖ ≠ 0 := norm_ne_zero_iff.2 hx
    have := nsq x; have := h.2 x hx
    simp only [Fin.sum_univ_three] at this ⊢; beta_reduce at *; grobner
lemma Hom.x (h : Hom d f g l) (a) : Hom (d+1) (fun x => x a * f x) (fun k x => x a * g k x + f x * if a = k then 1 else 0) (fun x => x a * l x + 2 * g a x) := by
  refine ⟨((lapx a).mul h.1).cg (fun _ => rfl) (fun _ _ => rfl) (by simp), fun x hx => ?_⟩
  --> x : Space;  hx : x ≠ 0  ⊢ ∑ k, x.ofLp k * … k x = (d + 1) * (fun x => x.ofLp a * f x) x
  simp [mul_add, sum_add_distrib, mul_left_comm _ (x a), ← mul_sum, h.2 x hx]; /-> ⊢ x.ofLp a * (d * f x) + x.ofLp a * f x = x.ofLp a * ((d + 1) * f x) -/ ring
lemma Hom.wk (h : Hom d f g l) {c : ℝ} (p : 0 < c) : Wk kin (fun x => f x * Real.exp (-c*‖x‖)) (fun x => (-l x/2 + c*(d+1)*f x/‖x‖ - c^2/2*f x) * Real.exp (-c*‖x‖)) :=
  (h.1.wk (lapr.smul (-c)) (rap1 p)).cg (fun _ => rfl) fun x hx => by
    --> ⊢ -1 / 2 * ((l x + f x * (-c * (2 * ‖x‖⁻¹)) + 2 * ∑ k, g k x * (-c * (x.ofLp k * ‖x‖⁻¹)) + f x * ∑ k, -c * (x.ofLp k * ‖x‖⁻¹) * (-c * (x.ofLp k * ‖x‖⁻¹))) * Real.exp (-c * ‖x‖)) = (-l x / 2 + c * (d + 1) * f x / ‖x‖ - c ^ 2 / 2 * f x) * Real.exp (-c * ‖x‖)
    have : ‖x‖ ≠ 0 := norm_ne_zero_iff.2 hx
    have := nsq x; have := h.2 x hx
    --> this✝ : ‖x‖ ^ 2 = x.ofLp 0 ^ 2 + x.ofLp 1 ^ 2 + x.ofLp 2 ^ 2;  this : ∑ k, x.ofLp k * g k x = d * f x
    simp only [Fin.sum_univ_three] at this ⊢; beta_reduce at *; grobner
end
def gen (o : Option (Fin 3)) (x : Space) : ℝ := o.elim ‖x‖ (x ·)
abbrev LL := List (Option (Fin 3))
def mon : LL → Space → ℝ | [] => fun _ => 1 | o :: l => fun x => gen o x * mon l x
def fil {E} [AddCommGroup E] [Module ℝ E] (w : LL → E) (d : ℕ) := Submodule.span ℝ (w '' {l | l.length < d})
lemma fil_mem {E} [AddCommGroup E] [Module ℝ E] (w : LL → E) {d l} (h : l.length < d) : w l ∈ fil w d := Submodule.subset_span ⟨l,h,rfl⟩
lemma fil_mono {E} [AddCommGroup E] [Module ℝ E] (w : LL → E) {d e} (h : d ≤ e) : fil w d ≤ fil w e := Submodule.span_mono (Set.image_mono fun _ a => lt_of_lt_of_le a h)
lemma fil_mul {d f} (o) (h : f ∈ fil mon d) : gen o * f ∈ fil mon (d+1) := by
  induction h using Submodule.span_induction with
  --> x : Space → ℝ;  h : x ∈ mon '' {l | List.length l < d}  ⊢ gen o * x ∈ fil mon (d + 1)
  | mem x h => obtain ⟨l,h,rfl⟩ := h; /-> l : LL;  h : l ∈ {l | List.length l < d}  ⊢ gen o * mon l ∈ fil mon (d + 1) -/ exact fil_mem mon (l := o::l) (Nat.succ_lt_succ h)
  --> ⊢ gen o * 0 ∈ fil mon (d + 1)
  | zero => simp
  --> hx✝ : x✝ ∈ Submodule.span ℝ (mon '' {l | List.length l < d})
  --> hy✝ : y✝ ∈ Submodule.span ℝ (mon '' {l | List.length l < d});  a : gen o * x✝ ∈ fil mon (d + 1)
  --> b : gen o * y✝ ∈ fil mon (d + 1)  ⊢ gen o * (x✝ + y✝) ∈ fil mon (d + 1)
  | add _ _ _ _ a b => rw [mul_add]; /-> ⊢ gen o * x✝ + gen o * y✝ ∈ fil mon (d + 1) -/ exact add_mem a b
  --> c : ℝ;  hx✝ : x✝ ∈ Submodule.span ℝ (mon '' {l | List.length l < d})
  --> a : gen o * x✝ ∈ fil mon (d + 1)  ⊢ gen o * c • x✝ ∈ fil mon (d + 1)
  | smul c _ _ a => rw [mul_smul_comm]; /-> ⊢ c • (gen o * x✝) ∈ fil mon (d + 1) -/ exact Submodule.smul_mem _ _ a
lemma mon_hom (s : LL) : ∃ g l, Hom s.length (mon s) g l ∧ (∀ k, ∃ G ∈ fil mon (s.length+1), ∀ x ≠ 0, ‖x‖ * g k x = G x) ∧ ∃ G ∈ fil mon s.length, ∀ x ≠ 0, ‖x‖ * l x = G x := by
  induction s with
  --> ⊢ ∃ g l, Hom (↑[].length) (mon []) g l ∧ (∀ (k : Fin 3), ∃ G ∈ fil mon ([].length + 1), …) ∧ ∃ G ∈ fil mon [].length, …
  | nil => exact ⟨_,_, by simpa [mon] using Hom.one, fun _ => ⟨0, zero_mem _, by simp⟩, 0, zero_mem _, by simp⟩
  | cons o s ih =>
    --> o : Option (Fin 3);  s : List (Option (Fin 3))
    --> ih : ∃ g l, Hom (↑s.length) (mon s) g l ∧ (∀ (k : Fin 3), ∃ G ∈ fil mon (s.length + 1), ∀ (x : Space), x ≠ 0 → ‖x‖ * g k x = G x) ∧ ∃ G ∈ fil mon s.length, ∀ (x : Space), x ≠ 0 → ‖x‖ * l x = G x
    --> ⊢ ∃ g l, Hom (↑(o :: s).length) (mon (o :: s)) g l ∧ (∀ (k : Fin 3), ∃ G ∈ fil mon ((o :: s).length + 1), …) ∧ ∃ G ∈ fil mon (o :: s).length, …
    obtain ⟨g,l,h,a,L,b,c⟩ := ih
    --> g : Fin 3 → Space → ℝ;  l : Space → ℝ;  h : Hom (↑s.length) (mon s) g l
    --> a : ∀ (k : Fin 3), ∃ G ∈ fil mon (s.length + 1), ∀ (x : Space), x ≠ 0 → ‖x‖ * g k x = G x
    --> L : Space → ℝ;  b : L ∈ fil mon s.length;  c : ∀ (x : Space), x ≠ 0 → ‖x‖ * l x = L x
    choose G a e using a
    --> G : Fin 3 → Space → ℝ;  a : ∀ (k : Fin 3), G k ∈ fil mon (s.length + 1)
    --> e : ∀ (k : Fin 3) (x : Space), x ≠ 0 → ‖x‖ * g k x = G k x
    have m := fil_mem mon s.length.lt_succ_self
    --> m : mon s ∈ fil mon s.length.succ
    rw [List.length_cons, Nat.cast_succ]
    --> ⊢ ∃ g l, Hom (↑s.length + 1) (mon (o :: s)) g l ∧ (∀ (k : Fin 3), ∃ G ∈ fil mon (s.length + 1 + 1), …) ∧ ∃ G ∈ fil mon (s.length + 1), …
    rcases o with _|i
    --> ⊢ ∃ g l, Hom (↑s.length + 1) (mon (none :: s)) g l ∧ …
    · refine ⟨_,_,h.r, fun k => ⟨_, add_mem (fil_mul none (a k)) (fil_mul (some k) m), ?_⟩, _, add_mem (fil_mul none b) (Submodule.smul_mem _ (2+2*s.length : ℝ) m), ?_⟩ <;> intro x hx <;>
      · have := norm_ne_zero_iff.2 hx
        simp [gen, ← e _ x hx, ← c x hx]; field_simp
    --> i : Fin 3  ⊢ ∃ g l, Hom (↑s.length + 1) (mon (some i :: s)) g l ∧ …
    · refine ⟨_,_,h.x i, fun k => ⟨_, add_mem (fil_mul (some i) (a k)) (Submodule.smul_mem _ (if i = k then 1 else 0 : ℝ) (fil_mul none m)), ?_⟩, _, add_mem (fil_mul (some i) b) (Submodule.smul_mem _ (2 : ℝ) (a i)), ?_⟩ <;> intro x hx <;>
      · simp only [Pi.add_apply, Pi.mul_apply, Pi.smul_apply, smul_eq_mul, Option.elim, gen, ← e _ x hx, ← c x hx]; ring
lemma sw_ex (s : LL) : IsH fun x => mon s x * Real.exp (-(1/3)*‖x‖) := by
  obtain ⟨g,l,h,_⟩ := mon_hom s; obtain ⟨u,e,_⟩ := h.wk (c := 1/3) (by norm_num); exact e ▸ u.h
def stu (s : LL) : H := ⟨_, sw_ex s⟩
lemma lift_fil {d f} (h : f ∈ fil mon d) : ∃ z ∈ fil stu d, ∀ x, z x = f x * Real.exp (-(1/3)*‖x‖) := by
  induction h using Submodule.span_induction with
  --> x : Space → ℝ;  h : x ∈ mon '' {l | List.length l < d}
  --> ⊢ ∃ z ∈ fil stu d, ∀ (x_1 : Space), z.f x_1 = x x_1 * Real.exp (-(1 / 3) * ‖x_1‖)
  | mem x h => obtain ⟨l,h,rfl⟩ := h; /-> l : LL;  h : l ∈ {l | List.length l < d}  ⊢ ∃ z ∈ fil stu d, ∀ (x : Space), z.f x = mon l x * Real.exp (-(1 / 3) * ‖x‖) -/ exact ⟨_, fil_mem stu h, fun _ => rfl⟩
  --> ⊢ ∃ z ∈ fil stu d, ∀ (x : Space), z.f x = 0 x * Real.exp (-(1 / 3) * ‖x‖)
  | zero => exact ⟨0, zero_mem _, by simp⟩
  --> hx✝ : x✝ ∈ Submodule.span ℝ (mon '' {l | List.length l < d})
  --> hy✝ : y✝ ∈ Submodule.span ℝ (mon '' {l | List.length l < d})
  --> a : ∃ z ∈ fil stu d, ∀ (x : Space), z.f x = x✝ x * Real.exp (-(1 / 3) * ‖x‖)
  --> b : ∃ z ∈ fil stu d, ∀ (x : Space), z.f x = y✝ x * Real.exp (-(1 / 3) * ‖x‖)
  --> ⊢ ∃ z ∈ fil stu d, ∀ (x : Space), z.f x = (x✝ + y✝) x * Real.exp (-(1 / 3) * ‖x‖)
  | add _ _ _ _ a b => obtain ⟨_,a,c⟩ := a; obtain ⟨_,b,d⟩ := b; /-> hx✝ : x✝ ∈ Submodule.span ℝ (mon '' {l | List.length l < d✝});  hy✝ : y✝ ∈ Submodule.span ℝ (mon '' {l | List.length l < d✝});  w✝¹ : H;  a : w✝¹ ∈ fil stu d✝;  c : ∀ (x : Space), w✝¹.f x = x✝ x * Real.exp (-(1 / 3) * ‖x‖);  w✝ : H;  b : w✝ ∈ fil stu d✝;  d : ∀ (x : Space), w✝.f x = y✝ x * Real.exp (-(1 / 3) * ‖x‖)  ⊢ ∃ z ∈ fil stu d✝, ∀ (x : Space), z.f x = (x✝ + y✝) x * Real.exp (-(1 / 3) * ‖x‖) -/ exact ⟨_, add_mem a b, by simp [c,d,add_mul]⟩
  --> t : ℝ;  hx✝ : x✝ ∈ Submodule.span ℝ (mon '' {l | List.length l < d})
  --> a : ∃ z ∈ fil stu d, ∀ (x : Space), z.f x = x✝ x * Real.exp (-(1 / 3) * ‖x‖)
  --> ⊢ ∃ z ∈ fil stu d, ∀ (x : Space), z.f x = (t • x✝) x * Real.exp (-(1 / 3) * ‖x‖)
  | smul t _ _ a => obtain ⟨_,a,c⟩ := a; /-> w✝ : H;  a : w✝ ∈ fil stu d;  c : ∀ (x : Space), w✝.f x = x✝ x * Real.exp (-(1 / 3) * ‖x‖) -/ exact ⟨_, Submodule.smul_mem _ t a, by simp [c, mul_assoc]⟩
lemma stu_tri {d p} (h : p ∈ fil stu (d+1)) : ∃ z ∈ fil stu d, ∀ a, kin a p + nn a p / 18 = (d+1)/3 * cou c0 a p + cou c0 a z := by
  induction h using Submodule.span_induction with
  | mem x h =>
    --> x : H;  h : x ∈ stu '' {l | List.length l < d + 1}
    --> ⊢ ∃ z ∈ fil stu d, ∀ (a : HH Space), (kin a) x + (nn a) x / 18 = (↑d + 1) / 3 * ((cou c0) a) x + ((cou c0) a) z
    obtain ⟨s,hs,rfl⟩ := h
    --> s : LL;  hs : s ∈ {l | List.length l < d + 1}
    --> ⊢ ∃ z ∈ fil stu d, ∀ (a : HH Space), (kin a) (stu s) + (nn a) (stu s) / 18 = (↑d + 1) / 3 * ((cou c0) a) (stu s) + ((cou c0) a) z
    obtain ⟨g,l,h,-,L,b,c⟩ := mon_hom s
    --> g : Fin 3 → Space → ℝ;  l : Space → ℝ;  h : Hom (↑(List.length s)) (mon s) g l;  L : Space → ℝ
    --> b : L ∈ fil mon (List.length s);  c : ∀ (x : Space), x ≠ 0 → ‖x‖ * l x = L x
    obtain ⟨z,m,e⟩ := lift_fil b
    --> z : H;  m : z ∈ fil stu (List.length s);  e : ∀ (x : Space), z.f x = L x * Real.exp (-(1 / 3) * ‖x‖)
    obtain ⟨u,e1,-,w⟩ := ((h.wk (c := 1/3) (by norm_num)).nn (-1/18)).cg (m := fun x => (((s.length+1)/3 : ℝ) • stu s + (-1/2 : ℝ) • z) x / ‖c0.L x‖) (fun _ => rfl) fun x hx => by
      --> x : Space;  hx : x ∈ Geo.U
      --> ⊢ (-l x / 2 + 1 / 3 * (↑(List.length s) + 1) * mon s x / ‖x‖ - (1 / 3) ^ 2 / 2 * mon s x) * Real.exp (-(1 / 3) * ‖x‖) + -(-1 / 18) * (mon s x * Real.exp (-(1 / 3) * ‖x‖)) = (((↑(List.length s) + 1) / 3) • stu s + (-1 / 2) • z).f x / ‖c0.L x‖
      have : ‖x‖ ≠ 0 := norm_ne_zero_iff.2 hx
      simp [e, ← c x hx, stu]; field_simp; /-> ⊢ (3 * (-(l x * 3 * ‖x‖) + 2 * (↑(List.length s) + 1) * mon s x) - mon s x * ‖x‖) * 18 + 2 * 3 ^ 2 * mon s x * ‖x‖ = 3 * 18 * (2 * (↑(List.length s) + 1) * mon s x + -(l x * 3 * ‖x‖)) -/ ring
    --> u : HH Space;  e1 : u.f = fun x => mon s x * Real.exp (-(1 / 3) * ‖x‖)
    --> w : ∀ (a : HH Space), ((kin - (-1 / 18) • nn) a) u = ip a.f fun x => (((↑(List.length s) + 1) / 3) • stu s + (-1 / 2) • z).f x / ‖c0.L x‖
    obtain rfl : u = stu s := HH.ext' (congrFun e1)
    have hs := Nat.le_of_lt_succ hs
    --> hs : List.length s ≤ d
    refine ⟨((s.length-d)/3 : ℝ) • stu s + (-1/2 : ℝ) • z, add_mem ?_ (Submodule.smul_mem _ _ (fil_mono _ hs m)), fun a => ?_⟩
    --> ⊢ ((↑(List.length s) - ↑d) / 3) • stu s ∈ fil stu d
    · rcases hs.eq_or_lt with e|e
      --> e : List.length s = d
      · simp [e]
      --> e : List.length s < d
      · exact Submodule.smul_mem _ _ (fil_mem _ e)
    --> a : HH Space
    --> ⊢ … = (↑d + 1) / 3 * ((cou c0) a) (stu s) + ((cou c0) a) (((↑(List.length s) - ↑d) / 3) • stu s + (-1 / 2) • z)
    · have := w a; rw [← cou_eq] at this; simp at this ⊢; /-> this : (kin a) (stu s) - -1 / 18 * (nn a) (stu s) = (↑(List.length s) + 1) / 3 * ((cou c0) a) (stu s) + -1 / 2 * ((cou c0) a) z  ⊢ … = (↑d + 1) / 3 * ((cou c0) a) (stu s) + ((↑(List.length s) - ↑d) / 3 * ((cou c0) a) (stu s) + -1 / 2 * ((cou c0) a) z) -/ linarith
  --> ⊢ ∃ z ∈ fil stu d, ∀ (a : HH Space), (kin a) 0 + (nn a) 0 / 18 = (↑d + 1) / 3 * ((cou c0) a) 0 + ((cou c0) a) z
  | zero => exact ⟨0, zero_mem _, by simp⟩
  --> hx✝ : x✝ ∈ Submodule.span ℝ (stu '' {l | List.length l < d + 1})
  --> hy✝ : y✝ ∈ Submodule.span ℝ (stu '' {l | List.length l < d + 1})
  --> a : ∃ z ∈ fil stu d, ∀ (a : HH Space), (kin a) x✝ + (nn a) x✝ / 18 = (↑d + 1) / 3 * ((cou c0) a) x✝ + ((cou c0) a) z
  --> b : ∃ z ∈ fil stu d, ∀ (a : HH Space), (kin a) y✝ + (nn a) y✝ / 18 = (↑d + 1) / 3 * ((cou c0) a) y✝ + ((cou c0) a) z
  --> ⊢ ∃ z ∈ fil stu d, ∀ (a : HH Space), (kin a) (x✝ + y✝) + (nn a) (x✝ + y✝) / 18 = (↑d + 1) / 3 * ((cou c0) a) (x✝ + y✝) + ((cou c0) a) z
  | add _ _ _ _ a b => obtain ⟨_,a,c⟩ := a; obtain ⟨_,b,d⟩ := b; exact ⟨_, add_mem a b, fun w => by simp only [map_add]; linarith [c w, d w]⟩
  --> t : ℝ;  hx✝ : x✝ ∈ Submodule.span ℝ (stu '' {l | List.length l < d + 1})
  --> a : ∃ z ∈ fil stu d, ∀ (a : HH Space), (kin a) x✝ + (nn a) x✝ / 18 = (↑d + 1) / 3 * ((cou c0) a) x✝ + ((cou c0) a) z
  --> ⊢ ∃ z ∈ fil stu d, ∀ (a : HH Space), (kin a) (t • x✝) + (nn a) (t • x✝) / 18 = (↑d + 1) / 3 * ((cou c0) a) (t • x✝) + ((cou c0) a) z
  | smul t _ _ a => obtain ⟨_,a,c⟩ := a; /-> a : w✝ ∈ fil stu d;  c : ∀ (a : HH Space), (kin a) x✝ + (nn a) x✝ / 18 = (↑d + 1) / 3 * ((cou c0) a) x✝ + ((cou c0) a) w✝ -/ exact ⟨_, Submodule.smul_mem _ t a, fun w => by simp only [map_smul, smul_eq_mul]; /-> w : HH Space  ⊢ t * (kin w) x✝ + t * (nn w) x✝ / 18 = (↑d + 1) / 3 * (t * ((cou c0) w) x✝) + t * ((cou c0) w) w✝ -/ linear_combination t * c w⟩
lemma jj0 (a : H) : L2 fun x => a x / √‖x‖ := (memLp_two_iff_integrable_sq (Measurable.aestronglyMeasurable (by fun_prop))).2 <| by
  --> ⊢ Integrable (fun x => (a.f x / √‖x‖) ^ 2) volume
  convert imul a.l2 (hardy c0 a).1 using 2; simp [div_pow]; /-> x✝ : Space  ⊢ a.f x✝ ^ 2 / ‖x✝‖ = a.f x✝ * (a.f x✝ / ‖x✝‖) -/ ring
def JJ := mkL _ jj0 (fun a b => ae_of_all _ fun x => add_div _ _ _) (fun a b => ae_of_all _ fun x => mul_div_assoc _ _ _)
lemma JJ_in (a b : H) : inner ℝ (JJ a) (JJ b) = cou c0 a b := by
  rw [ip_inner (JJ a) (JJ b) (jj0 a).coeFn_toLp (jj0 b).coeFn_toLp, cou_eq]; /-> ⊢ (ip (fun x => a.f x / √‖x‖) fun x => b.f x / √‖x‖) = ip a.f fun x => b.f x / ‖c0.L x‖ -/ simp [ip, div_mul_div_comm, mul_div_assoc]
lemma stu_dense (a : H) {ε} (h : 0 < ε) : ∃ d, ∃ p ∈ fil stu d, cou c0 (a-p) (a-p) < ε := by
  have : ((⨆ d, fil stu d).map JJ).topologicalClosure = ⊤ := by
    rw [Submodule.topologicalClosure_eq_top_iff, Submodule.eq_bot_iff]
    --> ⊢ ∀ x ∈ (Submodule.map JJ (⨆ d, fil stu d))ᗮ, x = 0
    intro F hF
    --> F : ↥(Lp ℝ 2 volume);  hF : F ∈ (Submodule.map JJ (⨆ d, fil stu d))ᗮ  ⊢ F = 0
    have mF := (Lp.stronglyMeasurable F).measurable
    --> mF : Measurable ↑↑F
    have := mom_zero (fun x => F x * (Real.exp (-(1/3)*‖x‖) / √‖x‖)) (by fun_prop) (by
      --> ⊢ Integrable (fun x => ↑↑F x * (Real.exp (-(1 / 3) * ‖x‖) / √‖x‖) * Real.exp (‖x‖ / 6)) volume
      obtain ⟨u,e,_⟩ := Hom.one.wk (c := 1/6) (by norm_num)
      --> u : HH Space;  e : u.f = fun x => 1 * Real.exp (-(1 / 6) * ‖x‖)
      --> right✝ : (L2 fun x => (-0 / 2 + 1 / 6 * (0 + 1) * 1 / ‖x‖ - (1 / 6) ^ 2 / 2 * 1) * Real.exp (-(1 / 6) * ‖x‖)) ∧ ∀ (a : HH Space), (kin a) u = ip a.f fun x => (-0 / 2 + 1 / 6 * (0 + 1) * 1 / ‖x‖ - (1 / 6) ^ 2 / 2 * 1) * Real.exp (-(1 / 6) * ‖x‖)
      convert imul (Lp.memLp F) (jj0 u) using 2 with x
      --> x : Space  ⊢ ↑↑F x * (Real.exp (-(1 / 3) * ‖x‖) / √‖x‖) * Real.exp (‖x‖ / 6) = ↑↑F x * (u.f x / √‖x‖)
      rw [e]; dsimp only; rw [show -(1/6)*‖x‖ = -(1/3)*‖x‖+‖x‖/6 by ring, Real.exp_add]; ring) fun t n => by
      --> t : Space;  n : ℕ  ⊢ ∫ (x : Space), ↑↑F x * (Real.exp (-(1 / 3) * ‖x‖) / √‖x‖) * inner ℝ x t ^ n = 0
      have : (fun x => inner ℝ x t ^ n) ∈ fil mon (n+1) := by
        induction n with
        --> ⊢ (fun x => inner ℝ x t ^ 0) ∈ fil mon (0 + 1)
        | zero => simpa [mon] using fil_mem mon (l := []) Nat.one_pos
        | succ n ih =>
          --> ih : (fun x => inner ℝ x t ^ n) ∈ fil mon (n + 1)
          --> ⊢ (fun x => inner ℝ x t ^ (n + 1)) ∈ fil mon (n + 1 + 1)
          convert Submodule.sum_mem _ fun k (_ : k ∈ univ) => Submodule.smul_mem _ (t k) (fil_mul (some k) ih) using 1
          --> ⊢ (fun x => inner ℝ x t ^ (n + 1)) = ∑ i, t.ofLp i • (gen (some i) * fun x => inner ℝ x t ^ n)
          ext x; simp [Fin.sum_univ_three, gen, inn]; /-> x : Space  ⊢ (x.ofLp 0 * t.ofLp 0 + x.ofLp 1 * t.ofLp 1 + x.ofLp 2 * t.ofLp 2) ^ (n + 1) = t.ofLp 0 * (x.ofLp 0 * (x.ofLp 0 * t.ofLp 0 + x.ofLp 1 * t.ofLp 1 + x.ofLp 2 * t.ofLp 2) ^ n) + t.ofLp 1 * (x.ofLp 1 * (x.ofLp 0 * t.ofLp 0 + x.ofLp 1 * t.ofLp 1 + x.ofLp 2 * t.ofLp 2) ^ n) + t.ofLp 2 * (x.ofLp 2 * (x.ofLp 0 * t.ofLp 0 + x.ofLp 1 * t.ofLp 1 + x.ofLp 2 * t.ofLp 2) ^ n) -/ ring
      obtain ⟨z,m,e⟩ := lift_fil this
      --> z : H;  m : z ∈ fil stu (n + 1)
      --> e : ∀ (x : Space), z.f x = inner ℝ x t ^ n * Real.exp (-(1 / 3) * ‖x‖)
      rw [← hF _ ⟨z, Submodule.mem_iSup_of_mem _ m, rfl⟩, ip_inner (JJ z) F (jj0 z).coeFn_toLp .rfl, ip]
      --> ⊢ … = ∫ (x : Space), z.f x / √‖x‖ * ↑↑F x
      congr 1; ext x; rw [e]; /-> x : Space  ⊢ … = inner ℝ x t ^ n * Real.exp (-(1 / 3) * ‖x‖) / √‖x‖ * ↑↑F x -/ ring
    --> this : ∀ᵐ (x : Space), ↑↑F x * (Real.exp (-(1 / 3) * ‖x‖) / √‖x‖) = 0
    rw [Lp.eq_zero_iff_ae_eq_zero]
    --> ⊢ ↑↑F =ᵐ[volume] 0
    filter_upwards [this, aeU (X := Space)] with x a (b : x ≠ 0)
    --> x : Space;  a : ↑↑F x * (Real.exp (-(1 / 3) * ‖x‖) / √‖x‖) = 0;  b : x ≠ 0  ⊢ ↑↑F x = 0 x
    simpa [b] using a
  obtain ⟨_,⟨p,m,rfl⟩,e⟩ := Metric.mem_closure_iff.1 (Submodule.dense_iff_topologicalClosure_eq_top.2 this (JJ a)) _ (Real.sqrt_pos.2 h)
  --> p : HH Space;  m : p ∈ ↑(⨆ d, fil stu d);  e : dist (JJ a) (JJ p) < √ε
  obtain ⟨d,m⟩ := (Submodule.mem_iSup_of_directed _ (Monotone.directed_le fun _ _ => fil_mono stu)).1 m
  --> d : ℕ;  m : p ∈ fil stu d
  exact ⟨d,p,m, by rwa [← JJ_in, real_inner_self_eq_norm_sq, ← Real.lt_sqrt (norm_nonneg _), map_sub, ← dist_eq_norm]⟩
lemma kin_nn (a : H) : 0 ≤ kin a a := by rw [kin_eq]; /-> ⊢ 0 ≤ 1 / 2 * ∑ k, ((kk k) a) a -/ exact mul_nonneg (by norm_num) (sum_nonneg fun _ _ => kk_nn _)
lemma gap0 (a : H) (h : ∀ p ∈ fil stu 2, cou c0 a p = 0) : 0 ≤ h1 a a + nn a a / 18 := by
  have K (d : ℕ) : ∃ b, a - b ∈ fil stu (d+2) ∧ (∀ p ∈ fil stu (d+2), cou c0 b p = 0) ∧ h1 b b + nn b b / 18 ≤ h1 a a + nn a a / 18 := by
    induction d with
    --> ⊢ ∃ b, a - b ∈ fil stu (0 + 2) ∧ (∀ p ∈ fil stu (0 + 2), ((cou c0) b) p = 0) ∧ …
    | zero => exact ⟨a, by simp, h, le_rfl⟩
    | succ d ih =>
      --> ih : ∃ b, a - b ∈ fil stu (d + 2) ∧ (∀ p ∈ fil stu (d + 2), ((cou c0) b) p = 0) ∧ (h1 b) b + (nn b) b / 18 ≤ (h1 a) a + (nn a) a / 18
      --> ⊢ ∃ b, a - b ∈ fil stu (d + 1 + 2) ∧ (∀ p ∈ fil stu (d + 1 + 2), ((cou c0) b) p = 0) ∧ …
      obtain ⟨b,m,o,l⟩ := ih
      --> b : H;  m : a - b ∈ fil stu (d + 2);  o : ∀ p ∈ fil stu (d + 2), ((cou c0) b) p = 0
      --> l : (h1 b) b + (nn b) b / 18 ≤ (h1 a) a + (nn a) a / 18
      have : FiniteDimensional ℝ (fil stu (d+3)) := FiniteDimensional.span_of_finite ℝ ((List.finite_length_lt _ _).image _)
      have : CompleteSpace ((fil stu (d+3)).map JJ) := FiniteDimensional.complete ℝ _
      obtain ⟨_,⟨z,mz,rfl⟩,oz⟩ := Submodule.HasOrthogonalProjection.exists_orthogonal (K := (fil stu (d+3)).map JJ) (JJ b)
      --> z : HH Space;  mz : z ∈ ↑(fil stu (d + 3));  oz : JJ b - JJ z ∈ (Submodule.map JJ (fil stu (d + 3)))ᗮ
      have o2 p (hp : p ∈ fil stu (d+3)) : cou c0 (b-z) p = 0 := by rw [cou_comm, ← JJ_in, map_sub]; /-> ⊢ inner ℝ (JJ p) (JJ b - JJ z) = 0 -/ exact oz _ ⟨p,hp,rfl⟩
      refine ⟨b-z, by rw [← sub_add]; exact add_mem (fil_mono _ (by omega) m) mz, o2, le_trans ?_ l⟩
      --> ⊢ (h1 (b - z)) (b - z) + (nn (b - z)) (b - z) / 18 ≤ (h1 b) b + (nn b) b / 18
      obtain ⟨w,mw,e⟩ := stu_tri mz
      --> w : H;  mw : w ∈ fil stu (d + 2)
      --> e : ∀ (a : HH Space), (kin a) z + (nn a) z / 18 = (↑(d + 2) + 1) / 3 * ((cou c0) a) z + ((cou c0) a) w
      have e1 := o2 z mz; have e2 := o2 w (fil_mono _ (by omega) mw); have e3 := e b; have e4 := e z; have e5 := o w mw
      --> e1 : ((cou c0) (b - z)) z = 0;  e2 : ((cou c0) (b - z)) w = 0
      --> e3 : (kin b) z + (nn b) z / 18 = (↑(d + 2) + 1) / 3 * ((cou c0) b) z + ((cou c0) b) w
      --> e4 : (kin z) z + (nn z) z / 18 = (↑(d + 2) + 1) / 3 * ((cou c0) z) z + ((cou c0) z) w
      --> e5 : ((cou c0) b) w = 0
      simp only [map_sub, ContinuousLinearMap.sub_apply, h1_comm z b, nn_comm z b, sub_eq_zero] at e1 e2 ⊢
      --> e1 : ((cou c0) b) z = ((cou c0) z) z;  e2 : ((cou c0) b) w = ((cou c0) z) w
      --> ⊢ (h1 b) b - (h1 b) z - ((h1 b) z - (h1 z) z) + ((nn b) b - (nn b) z - ((nn b) z - (nn z) z)) / 18 ≤ (h1 b) b + (nn b) b / 18
      simp only [h1_eq]; rw [e1] at e3; push_cast at e3 e4
      --> e3 : (kin b) z + (nn b) z / 18 = (↑d + 2 + 1) / 3 * ((cou c0) z) z + ((cou c0) b) w
      --> e4 : (kin z) z + (nn z) z / 18 = (↑d + 2 + 1) / 3 * ((cou c0) z) z + ((cou c0) z) w
      --> ⊢ (kin b) b - ((cou c0) b) b - ((kin b) z - ((cou c0) b) z) - ((kin b) z - ((cou c0) b) z - ((kin z) z - ((cou c0) z) z)) + … ≤ (kin b) b - ((cou c0) b) b + (nn b) b / 18
      linarith [mul_nonneg d.cast_nonneg (cou_nn c0 z)]
  by_contra! c
  --> c : (h1 a) a + (nn a) a / 18 < 0  ⊢ False
  obtain ⟨d,p,m,e⟩ := stu_dense a (neg_pos.2 c)
  --> d : ℕ;  p : H;  m : p ∈ fil stu d;  e : ((cou c0) (a - p)) (a - p) < -((h1 a) a + (nn a) a / 18)
  obtain ⟨b,mb,o,l⟩ := K d
  --> b : H;  mb : a - b ∈ fil stu (d + 2);  o : ∀ p ∈ fil stu (d + 2), ((cou c0) b) p = 0
  --> l : (h1 b) b + (nn b) b / 18 ≤ (h1 a) a + (nn a) a / 18
  have := o _ (sub_mem mb (fil_mono _ (by omega) m))
  --> this : ((cou c0) b) (a - b - p) = 0
  rw [show a-p = b+(a-b-p) by abel] at e
  --> e : ((cou c0) (b + (a - b - p))) (b + (a - b - p)) < -((h1 a) a + (nn a) a / 18)
  generalize a-b-p = z at *
  --> z : H;  e : ((cou c0) (b + z)) (b + z) < -((h1 a) a + (nn a) a / 18);  this : ((cou c0) b) z = 0
  simp only [map_add, ContinuousLinearMap.add_apply, cou_comm c0 z b] at e
  --> e : ((cou c0) b) b + ((cou c0) b) z + (((cou c0) b) z + ((cou c0) z) z) < -((h1 a) a + (nn a) a / 18)
  linarith [h1_eq b b, kin_nn b, nn_nn b, cou_nn c0 z]
lemma gap1 {ι : Type} [Fintype ι] (e : ι → H) (h : 5 < Fintype.card ι) : ∃ c : ι → ℝ, (∃ i, c i ≠ 0) ∧ 0 ≤ h1 (∑ i, c i • e i) (∑ i, c i • e i) + nn (∑ i, c i • e i) (∑ i, c i • e i) / 18 := by
  obtain ⟨c,a,b⟩ := (Fintype.not_linearIndependent_iff (R := ℝ) (v := fun i (o : Option (Option (Fin 3))) => cou c0 (e i) (stu o.toList))).1 fun l => by
    --> l : LinearIndependent ℝ fun i o => ((cou c0) (e i)) (stu o.toList)  ⊢ False
    have := l.fintype_card_le_finrank; simp at this; /-> this : Fintype.card ι ≤ 5 -/ omega
  --> c : ι → ℝ;  a : (∑ i, c i • fun o => ((cou c0) (e i)) (stu o.toList)) = 0;  b : ∃ i, c i ≠ 0
  refine ⟨c,b,gap0 _ fun p hp => (Submodule.span_le (p := LinearMap.ker (cou c0 (∑ i, c i • e i)).toLinearMap)).2 ?_ hp⟩
  --> p : H;  hp : p ∈ fil stu 2  ⊢ stu '' {l | List.length l < 2} ⊆ ↑(↑((cou c0) (∑ i, c i • e i))).ker
  rintro _ ⟨_|⟨o,_|_⟩,h,rfl⟩
  --> h : [] ∈ {l | List.length l < 2}  ⊢ stu [] ∈ ↑(↑((cou c0) (∑ i, c i • e i))).ker
  · simpa using congrFun a none
  --> o : Option (Fin 3);  h : [o] ∈ {l | List.length l < 2}
  --> ⊢ stu [o] ∈ ↑(↑((cou c0) (∑ i, c i • e i))).ker
  · simpa using congrFun a (some o)
  --> o head✝ : Option (Fin 3);  tail✝ : List (Option (Fin 3))
  --> h : o :: head✝ :: tail✝ ∈ {l | List.length l < 2}
  --> ⊢ stu (o :: head✝ :: tail✝) ∈ ↑(↑((cou c0) (∑ i, c i • e i))).ker
  · simp at h
lemma wk_mono {d : ℝ} {f g} (h : Hom d f g fun _ => 0) (n : ℕ) {c : ℝ} (p : 0 < c) :
    Wk h1 (fun x => ‖x‖^n * f x * Real.exp (-c*‖x‖)) (fun x => (-(n*(n+1+2*d))/2/‖x‖^2 + (c*(d+n+1)-1)/‖x‖ - c^2/2) * (‖x‖^n * f x * Real.exp (-c*‖x‖))) := by
  have : ∃ g, Hom (d+n) (fun x => ‖x‖^n * f x) g fun x => n*(n+1+2*d)/‖x‖^2 * (‖x‖^n * f x) := by
    induction n with
    --> ⊢ ∃ g, Hom (d + ↑0) (fun x => ‖x‖ ^ 0 * f x) g fun x => ↑0 * (↑0 + 1 + 2 * d) / ‖x‖ ^ 2 * (‖x‖ ^ 0 * f x)
    | zero => exact ⟨g, by simpa using h⟩
    | succ n ih =>
      --> ih : ∃ g, Hom (d + ↑n) (fun x => ‖x‖ ^ n * f x) g fun x => ↑n * (↑n + 1 + 2 * d) / ‖x‖ ^ 2 * (‖x‖ ^ n * f x)
      --> ⊢ ∃ g, Hom (d + ↑(n + 1)) (fun x => ‖x‖ ^ (n + 1) * f x) g fun x => ↑(n + 1) * (↑(n + 1) + 1 + 2 * d) / ‖x‖ ^ 2 * (‖x‖ ^ (n + 1) * f x)
      obtain ⟨g,h⟩ := ih
      --> h✝ : Hom d f g✝ fun x => 0
      --> h : Hom (d + ↑n) (fun x => ‖x‖ ^ n * f x) g fun x => ↑n * (↑n + 1 + 2 * d) / ‖x‖ ^ 2 * (‖x‖ ^ n * f x)
      refine ⟨_, h.r.1.cg (fun _ => by ring) (fun _ _ => rfl) fun x hx => ?_, fun x hx => (h.r.2 x hx).trans (by push_cast; /-> x : Space;  hx : x ≠ 0  ⊢ (d + ↑n + 1) * (‖x‖ * (‖x‖ ^ n * f x)) = (d + (↑n + 1)) * (‖x‖ ^ (n + 1) * f x) -/ ring)⟩
      --> x : Space;  hx : x ∈ Geo.U
      --> ⊢ … = ‖x‖ * (↑n * (↑n + 1 + 2 * d) / ‖x‖ ^ 2 * (‖x‖ ^ n * f x)) + (2 + 2 * (d + ↑n)) * (‖x‖ ^ n * f x) / ‖x‖
      have : ‖x‖ ≠ 0 := norm_ne_zero_iff.2 hx
      push_cast; field_simp; /-> ⊢ (↑n + 1) * (↑n + 1 + 1 + 2 * d) * ‖x‖ ^ (n + 1) * f x = ‖x‖ * f x * ‖x‖ ^ n * (↑n * (↑n + 1 + 2 * d) + 2 * (1 + (d + ↑n))) -/ ring
  obtain ⟨g,h⟩ := this
  --> h✝ : Hom d f g✝ fun x => 0
  --> h : Hom (d + ↑n) (fun x => ‖x‖ ^ n * f x) g fun x => ↑n * (↑n + 1 + 2 * d) / ‖x‖ ^ 2 * (‖x‖ ^ n * f x)
  exact ((h.wk p).cou c0).cg (fun _ => rfl) fun x _ => by rw [c0L]; /-> x : Space;  x✝ : x ∈ Geo.U  ⊢ (-(↑n * (↑n + 1 + 2 * d) / ‖x‖ ^ 2 * (‖x‖ ^ n * f x)) / 2 + c * (d + ↑n + 1) * (‖x‖ ^ n * f x) / ‖x‖ - c ^ 2 / 2 * (‖x‖ ^ n * f x)) * Real.exp (-c * ‖x‖) + -1 * (‖x‖ ^ n * f x * Real.exp (-c * ‖x‖) / ‖x‖) = … -/ ring
lemma homx (a) : Hom 1 (fun x => x a) (fun k _ => if a = k then 1 else 0) fun _ => 0 := ⟨lapx a, by simp⟩
lemma cou_le (a : H) : cou c0 a a ≤ kin a a / 2 + 4 * nn a a := by
  obtain ⟨p,q⟩ := hardy c0 a
  --> p : L2 fun x => a.f x / ‖c0.L x‖
  --> q : (ip (fun x => a.f x / ‖c0.L x‖) fun x => a.f x / ‖c0.L x‖) ≤ 4 * ∑ a_1, ip (dd (c0.k a_1) a.f) (dd (c0.k a_1) a.f)
  have := integral_mono (imul a.l2 p) (((imul p p).const_mul (1/16)).fun_add ((imul a.l2 a.l2).const_mul 4)) fun x => by dsimp only; /-> x : Space  ⊢ a.f x * (a.f x / ‖c0.L x‖) ≤ 1 / 16 * (a.f x / ‖c0.L x‖ * (a.f x / ‖c0.L x‖)) + 4 * (a.f x * a.f x) -/ linarith [sq_nonneg (a x / ‖c0.L x‖ - 8 * a x)]
  --> this : ∫ (x : Space), a.f x * (a.f x / ‖c0.L x‖) ≤ ∫ (x : Space), 1 / 16 * (a.f x / ‖c0.L x‖ * (a.f x / ‖c0.L x‖)) + 4 * (a.f x * a.f x)
  rw [integral_add ((imul p p).const_mul _) ((imul a.l2 a.l2).const_mul 4), integral_const_mul, integral_const_mul] at this
  --> this : … ≤ (1 / 16 * ∫ (a_1 : Space), a.f a_1 / ‖c0.L a_1‖ * (a.f a_1 / ‖c0.L a_1‖)) + 4 * ∫ (a_1 : Space), a.f a_1 * a.f a_1
  simp only [cou_eq, kin_eq, nn_eq, kk_eq, ip, show c0.k = id from rfl, id] at q ⊢; /-> q : ∫ (x : Space), a.f x / ‖c0.L x‖ * (a.f x / ‖c0.L x‖) ≤ 4 * ∑ a_1, ∫ (x : Space), dd a_1 a.f x * dd a_1 a.f x  ⊢ ∫ (x : Space), a.f x * (a.f x / ‖c0.L x‖) ≤ (1 / 2 * ∑ k, ∫ (x : Space), dd k a.f x * dd k a.f x) / 2 + 4 * ∫ (x : Space), a.f x * a.f x -/ linarith
end

/-! ## Slater-Condon rules -/
section
section comb
open Classical
variable {n : ℕ} (sp : Fin n → Bool) {Y : Type}
def GG : Subgroup (Equiv.Perm (Fin n)) where
  carrier := {σ | ∀ i, sp (σ i) = sp i}
  one_mem' _ := rfl
  mul_mem' a b i := (a _).trans (b i)
  inv_mem' {σ} a i := by simpa using (a (σ⁻¹ i)).symm
@[irreducible] def GGf : Fintype (GG sp) := Fintype.ofFinite _
attribute [instance 2000] GGf
def sgn (σ : Equiv.Perm (Fin n)) : ℝ := ((Equiv.Perm.sign σ : ℤ) : ℝ)
lemma sgn_mul (σ τ : Equiv.Perm (Fin n)) : sgn (σ*τ) = sgn σ * sgn τ := by simp [sgn]
@[simp] lemma sgn_one : sgn (1 : Equiv.Perm (Fin n)) = 1 := by simp [sgn]
@[simp] lemma sgn_inv (σ : Equiv.Perm (Fin n)) : sgn σ⁻¹ = sgn σ := by simp [sgn]
lemma sgn_sq (σ : Equiv.Perm (Fin n)) : sgn σ * sgn σ = 1 := by rcases Int.units_eq_one_or (Equiv.Perm.sign σ) with h|h <;> simp [sgn, h]
lemma sgn_swap {i j : Fin n} (h : i ≠ j) : sgn (Equiv.swap i j) = -1 := by simp [sgn, h]
def nu : ℝ := (Fintype.card (GG sp) : ℝ)⁻¹
lemma nu_pos : 0 < nu sp := by simp [nu, Fintype.card_pos]
lemma nu_sum (a : ℝ) : nu sp * ∑ _σ : GG sp, a = a := by simp [nu]
def Anti (c : (Fin n → Y) → ℝ) : Prop := ∀ i j, i ≠ j → sp i = sp j → ∀ x, c (x ∘ Equiv.swap i j) = -c x
def PP (c : (Fin n → Y) → ℝ) (x : Fin n → Y) : ℝ := nu sp * ∑ σ : GG sp, sgn σ.1 * c (x ∘ σ.1)
variable {sp} {c : (Fin n → Y) → ℝ}
lemma sw_mem {i j} (h : sp i = sp j) : Equiv.swap i j ∈ GG sp := fun k => by grind
lemma Anti.perm (h : Anti sp c) (σ) (m : σ ∈ GG sp) (x) : c (x ∘ σ) = sgn σ * c x := by
  induction e : σ.support.card using Nat.strong_induction_on generalizing σ x with | _ k ih
  --> k : ℕ;  ih : ∀ m < k, ∀ σ ∈ GG sp, ∀ (x : Fin n → Y), #σ.support = m → c (x ∘ ⇑σ) = sgn σ * c x
  --> e : #σ.support = k
  by_cases z : ∀ i, σ i = i
  --> z : ∀ (i : Fin n), σ i = i
  · obtain rfl : σ = 1 := Equiv.ext z; /-> ⊢ c (x ∘ ⇑1) = sgn 1 * c x -/ simp
  --> z : ¬∀ (i : Fin n), σ i = i
  obtain ⟨i,hi⟩ := not_forall.1 z
  --> i : Fin n;  hi : ¬σ i = i
  have := ih _ (e ▸ Equiv.Perm.card_support_swap_mul hi) _ (mul_mem (sw_mem (m i).symm) m) (x ∘ Equiv.swap i (σ i)) rfl
  --> this : c ((x ∘ ⇑(Equiv.swap i (σ i))) ∘ ⇑(Equiv.swap i (σ i) * σ)) = sgn (Equiv.swap i (σ i) * σ) * c (x ∘ ⇑(Equiv.swap i (σ i)))
  rw [h _ _ (Ne.symm hi) (m i).symm, sgn_mul, sgn_swap (Ne.symm hi)] at this
  --> this : c ((x ∘ ⇑(Equiv.swap i (σ i))) ∘ ⇑(Equiv.swap i (σ i) * σ)) = -1 * sgn σ * -c x
  simpa [Function.comp_def] using this
lemma PP_anti (c : (Fin n → Y) → ℝ) : Anti sp (PP sp c) := fun i j h e x => by
  --> ⊢ PP sp c (x ∘ ⇑(Equiv.swap i j)) = -PP sp c x
  simp only [PP, ← mul_neg, ← sum_neg_distrib]; congr 1
  --> ⊢ ∑ σ, sgn ↑σ * c ((x ∘ ⇑(Equiv.swap i j)) ∘ ⇑↑σ) = ∑ x_1, sgn ↑x_1 * -c (x ∘ ⇑↑x_1)
  exact Fintype.sum_equiv (Equiv.mulLeft ⟨_, sw_mem e⟩) _ _ fun σ => by simp [sgn_mul, sgn_swap h, Function.comp_def]
lemma Anti.fix (h : Anti sp c) (x) : PP sp c x = c x := by
  simp only [PP, h.perm _ (Subtype.prop _), ← mul_assoc, sgn_sq, one_mul, nu_sum]
lemma Anti.zero (h : Anti sp c) {m : Fin n → Y} (i j) (a : i ≠ j) (b : sp i = sp j) (e : m i = m j) : c m = 0 := by
  have := h i j a b m
  --> this : c (m ∘ ⇑(Equiv.swap i j)) = -c m
  rw [show m ∘ Equiv.swap i j = m by ext; grind] at this; /-> this : c m = -c m -/ linarith
lemma Anti.inj (h : Anti sp c) {m} (z : c m ≠ 0) : Function.Injective fun i => (sp i, m i) := fun i j e => by
  --> ⊢ i = j
  by_contra a; /-> a : ¬i = j  ⊢ False -/ exact z (h.zero i j a (congrArg (·.1) e) (congrArg (·.2) e))
lemma sum_perm [Fintype Y] (σ : Equiv.Perm (Fin n)) (f : (Fin n → Y) → ℝ) : ∑ m : Fin n → Y, f (m ∘ σ) = ∑ m, f m := (Equiv.arrowCongr σ.symm (.refl Y)).sum_comp f
lemma PP_adj [Fintype Y] (c d : (Fin n → Y) → ℝ) : ∑ m, c m * PP sp d m = ∑ m, PP sp c m * d m := by
  simp only [PP, mul_sum, sum_mul]; rw [sum_comm, eq_comm, sum_comm]
  --> ⊢ ∑ y, ∑ x, nu sp * (sgn ↑y * c (x ∘ ⇑↑y)) * d x = ∑ y, ∑ x, c x * (nu sp * (sgn ↑y * d (x ∘ ⇑↑y)))
  refine Fintype.sum_equiv (Equiv.inv _) _ _ fun σ => ?_
  --> σ : ↥(GG sp)
  --> ⊢ ∑ x, nu sp * (sgn ↑σ * c (x ∘ ⇑↑σ)) * d x = ∑ x, c x * (nu sp * (sgn ↑((Equiv.inv ↥(GG sp)) σ) * d (x ∘ ⇑↑((Equiv.inv ↥(GG sp)) σ))))
  rw [eq_comm, ← sum_perm σ.1]; refine sum_congr rfl fun m _ => ?_
  --> m : Fin n → Y;  x✝ : m ∈ univ
  --> ⊢ c (m ∘ ⇑↑σ) * (nu sp * (sgn ↑((Equiv.inv ↥(GG sp)) σ) * d ((m ∘ ⇑↑σ) ∘ ⇑↑((Equiv.inv ↥(GG sp)) σ)))) = nu sp * (sgn ↑σ * c (m ∘ ⇑↑σ)) * d m
  simp [Function.comp_def]; /-> ⊢ (c fun x => m (↑σ x)) * (nu sp * (sgn ↑σ * d fun x => m x)) = nu sp * (sgn ↑σ * c fun x => m (↑σ x)) * d m -/ ring
lemma Anti.adj [Fintype Y] (h : Anti sp c) (d) : ∑ m, c m * PP sp d m = ∑ m, c m * d m := by simp only [PP_adj, h.fix]
lemma tri_sum (f : Fin n → Fin n → ℝ) (h : ∀ i, f i i = 0) : ∑ i, ∑ j ∈ Iio i, (f i j + f j i) = ∑ i, ∑ j, f i j := by
  simp only [sum_add_distrib, ← filter_gt_eq_Iio, sum_filter]
  --> ⊢ ((∑ x, ∑ a, if a < x then f x a else 0) + ∑ x, ∑ a, if a < x then f a x else 0) = ∑ i, ∑ j, f i j
  rw [sum_comm (f := fun i j => if j < i then f j i else 0)]
  --> ⊢ ((∑ x, ∑ a, if a < x then f x a else 0) + ∑ y, ∑ x, if y < x then f y x else 0) = ∑ i, ∑ j, f i j
  simp only [← sum_add_distrib]; refine sum_congr rfl fun i _ => sum_congr rfl fun j _ => ?_; /-> i : Fin n;  x✝¹ : i ∈ univ;  j : Fin n;  x✝ : j ∈ univ  ⊢ ((if j < i then f i j else 0) + if i < j then f i j else 0) = f i j -/ grind

variable {M : ℕ} (o : Fin n → Fin 5)
abbrev Lb (M : ℕ) := Fin 5 ⊕ Fin M
def ex0 : Fin n → Lb M := fun k => .inl (o k)
def ex1 (i : Fin n) (p : Fin M) : Fin n → Lb M := fun k => if k = i then .inr p else .inl (o k)
def ex2 (i j : Fin n) (p q : Lb M) : Fin n → Lb M := fun k => if k = i then p else if k = j then q else .inl (o k)
def Stdd (t : (Fin n → Lb M) → ℝ) : Prop := ∀ m k a, m k = .inl a → a ≠ o k → t m = 0
variable {o} (B : Function.Bijective fun i => (sp i, o i)) {t : (Fin n → Lb M) → ℝ}
include B
lemma std_fix (h : Stdd o t) {m : Fin n → Lb M} (σ : GG sp) (z : sgn σ.1 * t (m ∘ σ.1) ≠ 0) (k) (e : m (σ.1 k) = .inl (o (σ.1 k))) : σ.1 k = k :=
  B.1 (Prod.ext (σ.2 k) (by by_contra a; /-> a : ¬((fun i => (sp i, o i)) (↑σ k)).2 = ((fun i => (sp i, o i)) k).2  ⊢ False -/ exact z (by rw [h (m ∘ σ.1) k _ e a, mul_zero])))
lemma PP_1 (h : Stdd o t) (m : Fin n → Lb M) (i) (e : ∀ k, k ≠ i → m k = .inl (o k)) : PP sp t m = nu sp * t m := by
  rw [PP, sum_eq_single 1]; simp; swap; /-> ⊢ 1 ∉ univ → sgn ↑1 * t (m ∘ ⇑↑1) = 0 -/ simp
  --> ⊢ ∀ b ∈ univ, b ≠ 1 → sgn ↑b * t (m ∘ ⇑↑b) = 0
  intro σ _ a; contrapose! a; refine Subtype.ext (Equiv.ext fun k => ?_)
  --> σ : ↥(GG sp);  a✝ : σ ∈ univ;  a : sgn ↑σ * t (m ∘ ⇑↑σ) ≠ 0;  k : Fin n  ⊢ ↑σ k = ↑1 k
  have f k hk := std_fix B h σ a k (e _ hk)
  --> f : ∀ (k : Fin n), ↑σ k ≠ i → ↑σ k = k
  have := f k; have := f i; have := @Equiv.injective _ _ σ.1 k i
  --> this✝¹ : ↑σ k ≠ i → ↑σ k = k;  this✝ : ↑σ i ≠ i → ↑σ i = i;  this : ↑σ k = ↑σ i → k = i
  change σ.1 k = k; clear B h a e f; grind
lemma PP_2 (h : Stdd o t) (i j p q) (ne : i ≠ j) : PP sp t (ex2 o i j p q) = nu sp * (t (ex2 o i j p q) - if sp i = sp j then t (ex2 o i j q p) else 0) := by
  have K (σ : GG sp) (a : sgn σ.1 * t (ex2 o i j p q ∘ σ.1) ≠ 0) : σ = 1 ∨ σ.1 = Equiv.swap i j := by
    have f k (u : σ.1 k ≠ i) (v : σ.1 k ≠ j) := std_fix B h σ a k (by simp [ex2, u, v])
    --> f : ∀ (k : Fin n), ↑σ k ≠ i → ↑σ k ≠ j → ↑σ k = k
    have I := σ.1.injective
    --> I : Function.Injective ⇑↑σ
    rw [Subtype.ext_iff]; change σ.1 = 1 ∨ _
    --> ⊢ ↑σ = 1 ∨ ↑σ = Equiv.swap i j
    clear B h a; generalize σ.1 = τ at *
    --> τ : Equiv.Perm (Fin n);  f : ∀ (k : Fin n), τ k ≠ i → τ k ≠ j → τ k = k;  I : Function.Injective ⇑τ
    --> ⊢ τ = 1 ∨ τ = Equiv.swap i j
    have := f i; have := f j; have := @I i j
    --> this✝¹ : τ i ≠ i → τ i ≠ j → τ i = i;  this✝ : τ j ≠ i → τ j ≠ j → τ j = j;  this : τ i = τ j → i = j
    by_cases e : τ i = i <;> [left; right] <;> refine Equiv.ext fun k => ?_ <;> have := f k <;> have := @I k i <;> have := @I k j <;> clear f I <;> simp only [Equiv.Perm.one_apply, Equiv.swap_apply_def] <;> grind
  rw [PP]; congr 1; split_ifs with s
  --> s : sp i = sp j  ⊢ ∑ σ, sgn ↑σ * t (ex2 o i j p q ∘ ⇑↑σ) = t (ex2 o i j p q) - t (ex2 o i j q p)
  · rw [Fintype.sum_eq_add 1 ⟨_, sw_mem s⟩ (by simp [Subtype.ext_iff, eq_comm, ne]) fun σ a => by by_contra z; /-> σ : ↥(GG sp);  a : σ ≠ 1 ∧ σ ≠ ⟨Equiv.swap i j, ⋯⟩;  z : ¬sgn ↑σ * t (ex2 o i j p q ∘ ⇑↑σ) = 0  ⊢ False -/ exact (K σ z).elim a.1 fun e => a.2 (Subtype.ext e)]
    --> ⊢ sgn ↑1 * t (ex2 o i j p q ∘ ⇑↑1) + sgn ↑⟨Equiv.swap i j, ⋯⟩ * t (ex2 o i j p q ∘ ⇑↑⟨Equiv.swap i j, ⋯⟩) = …
    have : ex2 o i j p q ∘ Equiv.swap i j = ex2 o i j q p := by clear K B h; ext k; simp only [Function.comp, ex2]; /-> k : Fin n  ⊢ (if (Equiv.swap i j) k = i then p else if (Equiv.swap i j) k = j then q else Sum.inl (o ((Equiv.swap i j) k))) = if k = i then q else if k = j then p else Sum.inl (o k) -/ grind
    simp [sgn_swap ne, this, sub_eq_add_neg]
  --> s : ¬sp i = sp j  ⊢ ∑ σ, sgn ↑σ * t (ex2 o i j p q ∘ ⇑↑σ) = t (ex2 o i j p q) - 0
  · rw [Fintype.sum_eq_single 1 fun σ a => by by_contra z; exact (K σ z).elim a fun e => s (by simpa [e] using σ.2 j)]; /-> ⊢ sgn ↑1 * t (ex2 o i j p q ∘ ⇑↑1) = t (ex2 o i j p q) - 0 -/ simp
lemma all_occ (h : Anti sp t) (z : t (ex0 o) = 0) (m : Fin n → Lb M) (a : ∀ k, ∃ a, m k = .inl a) : t m = 0 := by
  by_contra c
  --> c : ¬t m = 0  ⊢ False
  choose a ha using a
  --> a : Fin n → Fin 5;  ha : ∀ (k : Fin n), m k = Sum.inl (a k)
  choose σ e using fun k => B.2 (sp k, a k)
  --> σ : Fin n → Fin n;  e : ∀ (k : Fin n), (fun i => (sp i, o i)) (σ k) = (sp k, a k)
  simp only [Prod.mk.injEq] at e
  --> e : ∀ (k : Fin n), sp (σ k) = sp k ∧ o (σ k) = a k
  have I : Function.Injective σ := fun i j w => h.inj c (by simp only [ha, ← (e i).1, ← (e j).1, ← (e i).2, ← (e j).2, w])
  have := h.perm (.ofBijective σ I.bijective_of_finite) (fun k => (e k).1) (ex0 o)
  --> this : t (ex0 o ∘ ⇑(Equiv.ofBijective σ ⋯)) = sgn (Equiv.ofBijective σ ⋯) * t (ex0 o)
  rw [z, mul_zero] at this; apply c; rw [← this]; congr 1; ext k; /-> this : t (ex0 o ∘ ⇑(Equiv.ofBijective σ ⋯)) = 0;  k : Fin n  ⊢ m k = (ex0 o ∘ ⇑(Equiv.ofBijective σ ⋯)) k -/ simp [ex0, e, ha]
lemma half_occ (h : Anti sp t) (i j a q) (ne : i ≠ j) : t (ex2 o i j (.inl a) (.inr q)) = (if a = o i then t (ex1 o j q) else 0) - if a = o j then (if sp i = sp j then 1 else 0) * t (ex1 o i q) else 0 := by
  obtain ⟨k,e⟩ := B.2 (sp i, a)
  --> k : Fin n;  e : (fun i => (sp i, o i)) k = (sp i, a)
  have I i j (a : sp i = sp j) (b : o i = o j) : i = j := B.1 (Prod.ext a b)
  obtain ⟨s,rfl⟩ := Prod.mk.inj e
  --> s : sp k = sp i;  e : (fun i => (sp i, o i)) k = (sp i, o k)
  --> ⊢ t (ex2 o i j (Sum.inl (o k)) (Sum.inr q)) = (if o k = o i then t (ex1 o j q) else 0) - if o k = o j then … else 0
  clear B
  by_cases a : k = i
  --> a : k = i
  · rw [show ex2 o i j (.inl (o k)) (.inr q) = ex1 o j q by ext; simp only [ex1,ex2]; grind]; /-> ⊢ t (ex1 o j q) = … -/ grind
  --> a : ¬k = i
  by_cases b : k = j
  --> b : k = j
  · rw [show ex2 o i j (.inl (o k)) (.inr q) = ex1 o i q ∘ Equiv.swap i j by ext; simp only [ex1,ex2,Function.comp]; grind, h i j ne (by grind)]; /-> ⊢ -t (ex1 o i q) = … -/ grind
  --> b : ¬k = j
  rw [h.zero k i a s (by simp [ex2,a,b])]; /-> ⊢ 0 = (if o k = o i then t (ex1 o j q) else 0) - if o k = o j then (if sp i = sp j then 1 else 0) * t (ex1 o i q) else 0 -/ grind
variable (ε : Lb M → ℝ) (V : Lb M → Lb M → Fin 5 → Fin 5 → ℝ)
variable (o) in
def Dl (m : Fin n → Lb M) : ℝ := ∑ i, (ε (m i) - ε (.inl (o i)))
lemma gapN (e1 : ∀ a, ε (.inl a) ≤ -1/8) (e2 : ∀ p, -1/18 ≤ ε (.inr p)) (h : Anti sp t) (z : t (ex0 o) = 0) (m) (c : t m ≠ 0) : 5/72 ≤ Dl o ε m := by
  obtain ⟨k,hk⟩ := not_forall.1 (mt (all_occ B h z m) c)
  --> k : Fin n;  hk : ¬∃ a, m k = Sum.inl a
  let g (x : Bool × Lb M) : ℝ := x.2.elim (fun a => -1/8 - ε (.inl a)) fun _ => 0
  have a : ∑ i, g (sp i, m i) ≤ ∑ i, (-1/8 - ε (.inl (o i))) := by
    rw [← sum_image (f := g) (h.inj c).injOn, B.sum_comp fun x => -1/8 - ε (.inl x.2)]
    --> ⊢ ∑ x ∈ image (fun i => (sp i, m i)) univ, g x ≤ ∑ i, (-1 / 8 - ε (Sum.inl i.2))
    refine (sum_le_univ_sum_of_nonneg (by rintro ⟨_,a|a⟩ <;> simp [g, e1])).trans ?_
    --> ⊢ ∑ x, g x ≤ ∑ i, (-1 / 8 - ε (Sum.inl i.2))
    simp only [Fintype.sum_prod_type, Fintype.sum_sum_type]; /-> ⊢ ∑ x, (∑ a₁, g (x, Sum.inl a₁) + ∑ a₂, g (x, Sum.inr a₂)) ≤ ∑ x, ∑ x, (-1 / 8 - ε (Sum.inl x)) -/ simp [g]
  have b := single_le_sum (s := univ) (f := fun i => g (sp i, m i) + ε (m i) + 1/8) (fun i _ => by rcases m i with a|a <;> simp [g]; norm_num; linarith [e2 a]) (mem_univ k)
  --> b : g (sp k, m k) + ε (m k) + 1 / 8 ≤ ∑ x, (g (sp x, m x) + ε (m x) + 1 / 8)
  have : 5/72 ≤ g (sp k, m k) + ε (m k) + 1/8 := by
    rcases e : m k with a|a; exact absurd ⟨a,e⟩ hk; simp [g]; /-> a : Fin M;  e : m k = Sum.inr a  ⊢ 5 / 72 ≤ ε (Sum.inr a) + 8⁻¹ -/ linarith [e2 a]
  simp only [Dl, sum_add_distrib, sum_sub_distrib, sum_const, nsmul_eq_mul] at a b ⊢; /-> a : ∑ i, g (sp i, m i) ≤ ↑(#univ) * (-1 / 8) - ∑ x, ε (Sum.inl (o x));  b : g (sp k, m k) + ε (m k) + 1 / 8 ≤ ∑ x, g (sp x, m x) + ∑ x, ε (m x) + ↑(#univ) * (1 / 8)  ⊢ 5 / 72 ≤ ∑ x, ε (m x) - ∑ x, ε (Sum.inl (o x)) -/ linarith
lemma sumB (f : Bool → Fin 5 → ℝ) : ∑ i, f (sp i) (o i) = ∑ a, (f true a + f false a) := by
  rw [B.sum_comp fun x => f x.1 x.2]; /-> ⊢ ∑ i, f i.1 i.2 = ∑ a, (f true a + f false a) -/ simp [Fintype.sum_prod_type, sum_add_distrib]
lemma sumB2 (f g : Fin 5 → ℝ) (s : Bool) : ∑ j, (f (o j) - (if s = sp j then 1 else 0) * g (o j)) = ∑ b, (2 * f b - g b) := by
  rw [sumB B fun t b => f b - (if s = t then 1 else 0) * g b]; refine sum_congr rfl fun _ _ => ?_; /-> x✝¹ : Fin 5;  x✝ : x✝¹ ∈ univ  ⊢ f x✝¹ - (if s = true then 1 else 0) * g x✝¹ + (f x✝¹ - (if s = false then 1 else 0) * g x✝¹) = 2 * f x✝¹ - g x✝¹ -/ cases s <;> simp <;> ring
def Fk (p : Fin M) (a : Fin 5) : ℝ := ∑ b, (2 * V (.inr p) (.inl b) a b - V (.inr p) (.inl b) b a)
variable (o) in
def ell (u : Fin n → Fin M → ℝ) (w : Fin n → Fin n → Fin M → Fin M → ℝ) : ((Fin n → Lb M) → ℝ) → ℝ := fun t =>
  ∑ i, ∑ p, u i p * t (ex1 o i p) + ∑ i, ∑ j ∈ Iio i, ∑ p, ∑ q, w i j p q * t (ex2 o i j (.inr p) (.inr q))
variable (o) in
def elV := ell o (fun i p => Fk V p (o i)) fun i j p q => V (.inr p) (.inr q) (o i) (o j)
lemma slater (hV : ∀ p q a b, V p q a b = V q p b a) (h : Anti sp t) (z : t (ex0 o) = 0) :
    ∑ i, ∑ j ∈ Iio i, ∑ p, ∑ q, V p q (o i) (o j) * t (ex2 o i j p q) = elV o V t := by
  let S i j := ∑ q, (V (.inr q) (.inl (o j)) (o i) (o j) - (if sp i = sp j then 1 else 0) * V (.inr q) (.inl (o j)) (o j) (o i)) * t (ex1 o i q)
  have a : ∑ i, ∑ p, Fk V p (o i) * t (ex1 o i p) = ∑ i, ∑ j, S i j := sum_congr rfl fun i _ => by
    --> i : Fin n;  x✝ : i ∈ univ  ⊢ ∑ p, Fk V p (o i) * t (ex1 o i p) = ∑ j, S i j
    simp only [S]; rw [sum_comm]; /-> ⊢ ∑ p, Fk V p (o i) * t (ex1 o i p) = ∑ y, ∑ x, (V (Sum.inr y) (Sum.inl (o x)) (o i) (o x) - (if sp i = sp x then 1 else 0) * V (Sum.inr y) (Sum.inl (o x)) (o x) (o i)) * t (ex1 o i y) -/ simp only [← sum_mul, Fk, ← sumB2 B _ _ (sp i)]
  rw [elV, ell, a, ← tri_sum S (by simp [S]), ← sum_add_distrib]
  --> ⊢ … = ∑ x, (∑ j < x, (S x j + S j x) + ∑ j < x, ∑ p, ∑ q, V (Sum.inr p) (Sum.inr q) (o x) (o j) * t (ex2 o x j (Sum.inr p) (Sum.inr q)))
  refine sum_congr rfl fun i _ => ?_
  --> i : Fin n;  x✝ : i ∈ univ
  --> ⊢ … = ∑ j < i, (S i j + S j i) + ∑ j < i, ∑ p, ∑ q, V (Sum.inr p) (Sum.inr q) (o i) (o j) * t (ex2 o i j (Sum.inr p) (Sum.inr q))
  rw [← sum_add_distrib]; refine sum_congr rfl fun j hj => ?_
  --> j : Fin n;  hj : j ∈ Iio i  ⊢ … = S i j + S j i + …
  have ne := (mem_Iio.1 hj).ne'
  --> ne : i ≠ j
  have b a b : t (ex2 o i j (.inl a) (.inl b)) = 0 := all_occ B h z _ fun k => by unfold ex2; /-> a b : Fin 5;  k : Fin n  ⊢ ∃ a_1, (if k = i then Sum.inl a else if k = j then Sum.inl b else Sum.inl (o k)) = Sum.inl a_1 -/ split_ifs <;> simp
  have c (p : Fin M) a : ex2 o i j (.inr p) (.inl a) = ex2 o j i (.inl a) (.inr p) := by ext; simp only [ex2]; /-> ⊢ (if x✝ = i then Sum.inr p else if x✝ = j then Sum.inl a else Sum.inl (o x✝)) = if x✝ = j then Sum.inl a else if x✝ = i then Sum.inr p else Sum.inl (o x✝) -/ split_ifs <;> first | rfl | omega
  simp only [Fintype.sum_sum_type, sum_add_distrib, b, c, half_occ B h _ _ _ _ ne, half_occ B h _ _ _ _ ne.symm, mul_zero, sum_const_zero, zero_add, ← add_assoc]
  congr 1; rw [sum_comm (β := ℝ) (s := (univ : Finset (Fin 5)))]
  --> ⊢ ∑ x, ∑ x_1, V (Sum.inr x) (Sum.inl x_1) (o i) (o j) * ((if x_1 = o j then t (ex1 o i x) else 0) - if x_1 = o i then (if sp j = sp i then 1 else 0) * t (ex1 o j x) else 0) + ∑ y, ∑ x, V (Sum.inl x) (Sum.inr y) (o i) (o j) * ((if x = o i then t (ex1 o j y) else 0) - if x = o j then (if sp i = sp j then 1 else 0) * t (ex1 o i y) else 0) = S i j + S j i
  simp only [mul_sub, mul_ite _ _ (0:ℝ), mul_zero, sum_sub_distrib (s := (univ : Finset (Fin 5))), S]
  simp only [sum_ite_eq', mem_univ, if_true, ← sum_add_distrib]
  refine sum_congr rfl fun q _ => ?_
  --> q : Fin M;  x✝ : q ∈ univ  ⊢ (long)
  simp [hV (.inl _) (.inr _)]; split_ifs <;> ring
def MP0 : ℝ := 2 * ∑ a, ∑ p, Fk V p a ^ 2 / (ε (.inr p) - ε (.inl a)) +
  ∑ p, ∑ q, ∑ a, ∑ b, V (.inr p) (.inr q) a b * (2 * V (.inr p) (.inr q) a b - V (.inr p) (.inr q) b a) / (ε (.inr p) + ε (.inr q) - (ε (.inl a) + ε (.inl b)))
lemma trial (i0 : Fin n) (hV : ∀ p q a b, V p q a b = V q p b a) (e1 : ∀ a p, ε (.inl a) < ε (.inr p)) :
    ∃ t, Anti sp t ∧ t (ex0 o) = 0 ∧ (∀ c, Anti sp c → ∑ m, c m * t m * Dl o ε m = elV o V c) ∧ elV o V t = nu sp * MP0 ε V := by
  let u i p := Fk V p (o i) / (ε (.inr p) - ε (.inl (o i)))
  let W a b p q := V (.inr p) (.inr q) a b / (ε (.inr p) + ε (.inr q) - (ε (.inl a) + ε (.inl b)))
  let w i j := W (o i) (o j)
  let t m := ell o u w fun x => if m = x then 1 else 0
  have S : Stdd o t := fun m k a e ne => by
    --> m : Fin n → Lb M;  k : Fin n;  a : Fin 5;  e : m k = Sum.inl a;  ne : a ≠ o k  ⊢ t m = 0
    have A i p : m ≠ ex1 o i p := by rintro rfl; unfold ex1 at e; split_ifs at e; /-> h✝ : ¬k = i;  e : Sum.inl (o k) = Sum.inl a  ⊢ False -/ exact ne (Sum.inl.inj e).symm
    have C i j p q : m ≠ ex2 o i j (.inr p) (.inr q) := by rintro rfl; unfold ex2 at e; split_ifs at e; /-> A : ∀ (i_1 : Fin n) (p_1 : Fin M), ex2 o i j (Sum.inr p) (Sum.inr q) ≠ ex1 o i_1 p_1;  h✝¹ : ¬k = i;  h✝ : ¬k = j;  e : Sum.inl (o k) = Sum.inl a  ⊢ False -/ exact ne (Sum.inl.inj e).symm
    simp [t, ell, A, C]
  have q12 (k i j) (r p q : Fin M) (h : j < i) : ex1 o k r ≠ ex2 o i j (.inr p) (.inr q) := fun e => by
    --> k i j : Fin n;  r p q : Fin M;  h : j < i;  e : ex1 o k r = ex2 o i j (Sum.inr p) (Sum.inr q)
    --> ⊢ False
    have a := congrFun e i; have b := congrFun e j; simp only [ex1, ex2] at a b; clear * - a b h; /-> a : (if i = k then Sum.inr r else Sum.inl (o i)) = if True then Sum.inr p else if i = j then Sum.inr q else Sum.inl (o i);  b : (if j = k then Sum.inr r else Sum.inl (o j)) = if j = i then Sum.inr p else if True then Sum.inr q else Sum.inl (o j) -/ grind
  have t0 : t (ex0 o) = 0 := by
    have A i (p : Fin M) : ex0 o ≠ ex1 o i p := fun e => by simpa [ex0, ex1] using congrFun e i
    have C i j (p : Fin M) q : ex0 o ≠ ex2 o i j (.inr p) q := fun e => by simpa [ex0, ex2] using congrFun e i
    simp [t, ell, A, C]
  have t1 k r : t (ex1 o k r) = u k r := by
    have A i p : ex1 o k r = ex1 o i p ↔ k = i ∧ r = p := ⟨fun e => by have a := congrFun e i; simp only [ex1] at a; clear * - a; grind, by rintro ⟨rfl,rfl⟩; /-> ⊢ ex1 o k r = ex1 o k r -/ rfl⟩
    simp +contextual (disch := exact mem_Iio.1 ‹_›) only [t, ell, A, if_neg (q12 _ _ _ _ _ _ _)]; /-> ⊢ (∑ x, ∑ x_1, u x x_1 * if k = x ∧ r = x_1 then 1 else 0) + ∑ x, ∑ x_1 < x, ∑ x_2, ∑ x_3, w x x_1 x_2 x_3 * 0 = u k r -/ simp [ite_and]
  have t2 k l r s (h : l < k) : t (ex2 o k l (.inr r) (.inr s)) = w k l r s := by
    have A i j p q (g : j < i) : ex2 o k l (.inr r) (.inr s) = ex2 o i j (.inr p) (.inr q) ↔ k = i ∧ l = j ∧ r = p ∧ s = q :=
      ⟨fun e => by have a := congrFun e i; have b := congrFun e j; simp only [ex2] at a b; clear * - a b g h; grind, by rintro ⟨rfl,rfl,rfl,rfl⟩; /-> g : l < k  ⊢ ex2 o k l (Sum.inr r) (Sum.inr s) = ex2 o k l (Sum.inr r) (Sum.inr s) -/ rfl⟩
    simp +contextual (disch := exact mem_Iio.1 ‹_›) only [t, ell, A, if_neg (q12 _ _ _ _ _ _ h).symm]; /-> ⊢ (∑ x, ∑ x_1, u x x_1 * 0 + ∑ x, ∑ x_1 < x, ∑ x_2, ∑ x_3, w x x_1 x_2 x_3 * if k = x ∧ l = x_1 ∧ r = x_2 ∧ s = x_3 then 1 else 0) = w k l r s -/ simp [ite_and, h]
  refine ⟨PP sp t, PP_anti _, by rw [PP_1 B S (ex0 o) i0 fun _ _ => rfl, t0, mul_zero], fun c hc => ?_, ?_⟩
  --> c : (Fin n → Lb M) → ℝ;  hc : Anti sp c  ⊢ ∑ m, c m * PP sp t m * Dl o ε m = elV o V c
  · have : Anti sp fun m => c m * Dl o ε m := fun i j a b m => by
      --> i j : Fin n;  a : i ≠ j;  b : sp i = sp j;  m : Fin n → Lb M
      --> ⊢ (fun m => c m * Dl o ε m) (m ∘ ⇑(Equiv.swap i j)) = -(fun m => c m * Dl o ε m) m
      simp only [hc i j a b, Dl, sum_sub_distrib, Function.comp_apply, Equiv.sum_comp _ fun i => ε (m i), neg_mul]
    simp only [mul_right_comm (c _) (PP _ _ _)]; rw [this.adj]
    --> ⊢ ∑ m, c m * Dl o ε m * t m = elV o V c
    have L (f : (Fin n → Lb M) → ℝ) : ∑ m, f m * t m = ell o u w f := by
      simp only [t, ell, mul_add, sum_add_distrib, mul_sum, sum_comm (s := (univ : Finset (Fin n → Lb M)))]; /-> ⊢ ∑ x, ∑ y, ∑ x_1, f x_1 * (u x y * if x_1 = ex1 o x y then 1 else 0) + ∑ x, ∑ x_1 < x, ∑ x_2, ∑ y, ∑ x_3, f x_3 * (w x x_1 x_2 y * if x_3 = ex2 o x x_1 (Sum.inr x_2) (Sum.inr y) then 1 else 0) = ∑ i, ∑ p, u i p * f (ex1 o i p) + ∑ i, ∑ j < i, ∑ p, ∑ q, w i j p q * f (ex2 o i j (Sum.inr p) (Sum.inr q)) -/ simp [mul_comm]
    rw [L]; unfold elV ell; congr 1
    --> ⊢ ∑ i, ∑ p, u i p * (fun m => c m * Dl o ε m) (ex1 o i p) = ∑ i, ∑ p, (fun i p => Fk V p (o i)) i p * c (ex1 o i p)
    · refine sum_congr rfl fun i _ => sum_congr rfl fun p _ => ?_
      --> i : Fin n;  x✝¹ : i ∈ univ;  p : Fin M;  x✝ : p ∈ univ
      --> ⊢ u i p * (fun m => c m * Dl o ε m) (ex1 o i p) = (fun i p => Fk V p (o i)) i p * c (ex1 o i p)
      have : Dl o ε (ex1 o i p) = ε (.inr p) - ε (.inl (o i)) := by rw [Dl, Fintype.sum_eq_single i] <;> simp +contextual [ex1]
      have z := (sub_pos.2 (e1 (o i) p)).ne'
      --> z : ε (Sum.inr p) - ε (Sum.inl (o i)) ≠ 0
      simp only [this, u]; /-> ⊢ Fk V p (o i) / (ε (Sum.inr p) - ε (Sum.inl (o i))) * (c (ex1 o i p) * (ε (Sum.inr p) - ε (Sum.inl (o i)))) = Fk V p (o i) * c (ex1 o i p) -/ field_simp
    --> ⊢ ∑ i, ∑ j < i, ∑ p, ∑ q, w i j p q * (fun m => c m * Dl o ε m) (ex2 o i j (Sum.inr p) (Sum.inr q)) = ∑ i, ∑ j < i, ∑ p, ∑ q, (fun i j p q => V (Sum.inr p) (Sum.inr q) (o i) (o j)) i j p q * c (ex2 o i j (Sum.inr p) (Sum.inr q))
    · refine sum_congr rfl fun i _ => sum_congr rfl fun j h => sum_congr rfl fun p _ => sum_congr rfl fun q _ => ?_
      --> i : Fin n;  x✝² : i ∈ univ;  j : Fin n;  h : j ∈ Iio i;  p : Fin M;  x✝¹ : p ∈ univ;  q : Fin M
      --> x✝ : q ∈ univ
      --> ⊢ w i j p q * (fun m => c m * Dl o ε m) (ex2 o i j (Sum.inr p) (Sum.inr q)) = (fun i j p q => V (Sum.inr p) (Sum.inr q) (o i) (o j)) i j p q * c (ex2 o i j (Sum.inr p) (Sum.inr q))
      have ne := (mem_Iio.1 h).ne
      --> ne : j ≠ i
      have : Dl o ε (ex2 o i j (.inr p) (.inr q)) = ε (.inr p) + ε (.inr q) - (ε (.inl (o i)) + ε (.inl (o j))) := by rw [Dl, Fintype.sum_eq_add j i ne] <;> simp +contextual [ex2, ne]; /-> ⊢ ε (Sum.inr q) - ε (Sum.inl (o j)) + (ε (Sum.inr p) - ε (Sum.inl (o i))) = … -/ ring
      have z := (sub_pos.2 (add_lt_add (e1 (o i) p) (e1 (o j) q))).ne'
      --> z : ε (Sum.inr p) + ε (Sum.inr q) - (ε (Sum.inl (o i)) + ε (Sum.inl (o j))) ≠ 0
      simp only [this, w, W]; /-> ⊢ … / (ε (Sum.inr p) + ε (Sum.inr q) - (ε (Sum.inl (o i)) + ε (Sum.inl (o j)))) * (… * (ε (Sum.inr p) + ε (Sum.inr q) - (ε (Sum.inl (o i)) + ε (Sum.inl (o j))))) = V (Sum.inr p) (Sum.inr q) (o i) (o j) * c (ex2 o i j (Sum.inr p) (Sum.inr q)) -/ field_simp
  --> ⊢ elV o V (PP sp t) = nu sp * MP0 ε V
  · unfold elV ell MP0; rw [mul_add]; congr 1
    --> ⊢ ∑ i, ∑ p, (fun i p => Fk V p (o i)) i p * PP sp t (ex1 o i p) = nu sp * (2 * ∑ a, ∑ p, Fk V p a ^ 2 / (ε (Sum.inr p) - ε (Sum.inl a)))
    · have a i p := PP_1 B S (ex1 o i p) i fun k h => if_neg h
      --> a : ∀ (i : Fin n) (p : Fin M), PP sp t (ex1 o i p) = nu sp * t (ex1 o i p)
      simp only [a, t1, u]
      --> ⊢ ∑ x, ∑ x_1, Fk V x_1 (o x) * (nu sp * (Fk V x_1 (o x) / (ε (Sum.inr x_1) - ε (Sum.inl (o x))))) = …
      rw [sumB B fun _ a => ∑ p, Fk V p a * (nu sp * (Fk V p a / (ε (.inr p) - ε (.inl a))))]
      --> ⊢ ∑ a, (∑ p, Fk V p a * (nu sp * (Fk V p a / (ε (Sum.inr p) - ε (Sum.inl a)))) + ∑ p, Fk V p a * (nu sp * (Fk V p a / (ε (Sum.inr p) - ε (Sum.inl a))))) = …
      simp only [mul_sum, ← sum_add_distrib]; congr! 2; /-> x✝¹ : Fin 5;  a✝¹ : x✝¹ ∈ univ;  x✝ : Fin M;  a✝ : x✝ ∈ univ  ⊢ Fk V x✝ x✝¹ * (nu sp * (Fk V x✝ x✝¹ / (ε (Sum.inr x✝) - ε (Sum.inl x✝¹)))) + Fk V x✝ x✝¹ * (nu sp * (Fk V x✝ x✝¹ / (ε (Sum.inr x✝) - ε (Sum.inl x✝¹)))) = nu sp * (2 * (Fk V x✝ x✝¹ ^ 2 / (ε (Sum.inr x✝) - ε (Sum.inl x✝¹)))) -/ ring
    --> ⊢ ∑ i, ∑ j < i, ∑ p, ∑ q, (fun i j p q => V (Sum.inr p) (Sum.inr q) (o i) (o j)) i j p q * PP sp t (ex2 o i j (Sum.inr p) (Sum.inr q)) = nu sp * ∑ p, ∑ q, ∑ a, ∑ b, V (Sum.inr p) (Sum.inr q) a b * (2 * V (Sum.inr p) (Sum.inr q) a b - V (Sum.inr p) (Sum.inr q) b a) / (ε (Sum.inr p) + ε (Sum.inr q) - (ε (Sum.inl a) + ε (Sum.inl b)))
    · let f i j := nu sp / 2 * ∑ p, ∑ q, (V (.inr p) (.inr q) (o i) (o j) * W (o i) (o j) p q - (if sp i = sp j then 1 else 0) * (V (.inr p) (.inr q) (o i) (o j) * W (o j) (o i) p q))
      have Ws a b p q : W a b p q = W b a q p := by simp only [W, hV _ _ a b, add_comm]
      have fs i j : f j i = f i j := by
        simp only [f]; rw [sum_comm]; congr! 3 with p _ q; /-> p : Fin M;  a✝¹ : p ∈ univ;  q : Fin M;  a✝ : q ∈ univ  ⊢ V (Sum.inr q) (Sum.inr p) (o j) (o i) * W (o j) (o i) q p - (if sp j = sp i then 1 else 0) * (V (Sum.inr q) (Sum.inr p) (o j) (o i) * W (o i) (o j) q p) = V (Sum.inr p) (Sum.inr q) (o i) (o j) * W (o i) (o j) p q - (if sp i = sp j then 1 else 0) * (V (Sum.inr p) (Sum.inr q) (o i) (o j) * W (o j) (o i) p q) -/ simp only [hV (.inr q) (.inr p), Ws _ _ q p, eq_comm]
      refine Eq.trans ?_ ((tri_sum f (by simp [f])).trans ?_)
      --> ⊢ … = ∑ i, ∑ j < i, (f i j + f j i)
      · refine sum_congr rfl fun i _ => sum_congr rfl fun j h => ?_
        --> i : Fin n;  x✝ : i ∈ univ;  j : Fin n;  h : j ∈ Iio i  ⊢ … = f i j + f j i
        have h := mem_Iio.1 h
        --> h : j < i
        rw [fs i j]; simp only [PP_2 B S _ _ _ _ h.ne', t2 _ _ _ _ h, f, mul_sum, ← sum_add_distrib, w]
        congr! 2 with p _ q; rw [Ws _ _ q p]; split_ifs <;> ring
      --> ⊢ ∑ i, ∑ j, f i j = …
      · simp only [f, ← mul_sum, sum_comm (s := (univ : Finset (Fin n))) (t := (univ : Finset (Fin M)))]
        --> ⊢ nu sp / 2 * ∑ x, ∑ y, ∑ x_1, ∑ x_2, (V (Sum.inr x) (Sum.inr y) (o x_1) (o x_2) * W (o x_1) (o x_2) x y - (if sp x_1 = sp x_2 then 1 else 0) * (V (Sum.inr x) (Sum.inr y) (o x_1) (o x_2) * W (o x_2) (o x_1) x y)) = …
        simp only [mul_sum (univ : Finset (Fin M))]; congr! 2 with p _ q
        --> p : Fin M;  a✝¹ : p ∈ univ;  q : Fin M;  a✝ : q ∈ univ
        --> ⊢ nu sp / 2 * ∑ x, ∑ x_1, (V (Sum.inr p) (Sum.inr q) (o x) (o x_1) * W (o x) (o x_1) p q - (if sp x = sp x_1 then 1 else 0) * (V (Sum.inr p) (Sum.inr q) (o x) (o x_1) * W (o x_1) (o x) p q)) = nu sp * …
        simp only [fun i => sumB2 B (fun b => V (.inr p) (.inr q) (o i) b * W (o i) b p q) (fun b => V (.inr p) (.inr q) (o i) b * W b (o i) p q) (sp i)]
        --> ⊢ nu sp / 2 * ∑ x, ∑ b, (2 * (V (Sum.inr p) (Sum.inr q) (o x) b * W (o x) b p q) - V (Sum.inr p) (Sum.inr q) (o x) b * W b (o x) p q) = …
        rw [sumB B fun _ a => ∑ b, (2 * (V (.inr p) (.inr q) a b * W a b p q) - V (.inr p) (.inr q) a b * W b a p q)]
        --> ⊢ nu sp / 2 * ∑ a, (∑ b, (2 * (V (Sum.inr p) (Sum.inr q) a b * W a b p q) - V (Sum.inr p) (Sum.inr q) a b * W b a p q) + ∑ b, (2 * (V (Sum.inr p) (Sum.inr q) a b * W a b p q) - V (Sum.inr p) (Sum.inr q) a b * W b a p q)) = …
        simp only [mul_sum, ← sum_add_distrib, W]; congr! 2; /-> x✝¹ : Fin 5;  a✝¹ : x✝¹ ∈ univ;  x✝ : Fin 5;  a✝ : x✝ ∈ univ  ⊢ (long) -/ ring
end comb
end

/-! ## Second-order perturbation theory for ten electrons -/
section
open Filter Topology
lemma diag2 {W : Type} [AddCommGroup W] [Module ℝ W] [FiniteDimensional ℝ W] (b a : LinearMap.BilinForm ℝ W) (sb : ∀ x y, b x y = b y x) (sa : ∀ x y, a x y = a y x) (p : ∀ x ≠ 0, 0 < b x x) :
    ∃ (m : ℕ) (e : Module.Basis (Fin m) ℝ W) (ε : Fin m → ℝ), (∀ i j, b (e i) (e j) = if i = j then 1 else 0) ∧ ∀ x i, a x (e i) = ε i * b x (e i) := by
  let C : InnerProductSpace.Core ℝ W :=
    { inner := fun x y => b x y, conj_inner_symm := fun x y => sb y x
      re_inner_nonneg := fun x => by by_cases h : x = 0; simp [h]; /-> x : W;  h : ¬x = 0  ⊢ 0 ≤ RCLike.re ((b x) x) -/ exact (p x h).le
      add_left := by simp, smul_left := by simp
      definite := fun x h => by by_contra z; exact (p x z).ne' h }
  let _ := C.toNormedAddCommGroup
  let _ := InnerProductSpace.ofCore C.toCore
  have : CompleteSpace W := FiniteDimensional.complete ℝ W
  let T := InnerProductSpace.continuousLinearMapOfBilin (𝕜 := ℝ) (E := W) a.toContinuousBilinearMap
  have t x y : inner ℝ (T x) y = a x y := InnerProductSpace.continuousLinearMapOfBilin_apply _ _ _
  have S : T.toLinearMap.IsSymmetric := fun x y => (t x y).trans ((sa x y).trans ((t y x).symm.trans (real_inner_comm _ _)))
  refine ⟨_, (S.eigenvectorBasis rfl).toBasis, S.eigenvalues rfl, orthonormal_iff_ite.1 (S.eigenvectorBasis rfl).orthonormal, fun x i => ?_⟩
  --> x : W;  i : Fin (Module.finrank ℝ W)
  --> ⊢ (a x) ((S.eigenvectorBasis ⋯).toBasis i) = S.eigenvalues ⋯ i * (b x) ((S.eigenvectorBasis ⋯).toBasis i)
  rw [sa, sb, ← t]; /-> ⊢ inner ℝ (T ((S.eigenvectorBasis ⋯).toBasis i)) x = S.eigenvalues ⋯ i * (b ((S.eigenvectorBasis ⋯).toBasis i)) x -/ exact (congrArg (inner ℝ · x) (S.apply_eigenvectorBasis rfl i)).trans (real_inner_smul_left _ _ _)
structure Orb where
  φ : Fin 5 → H
  ε : Fin 5 → ℝ
  on : ∀ a b, nn (φ a) (φ b) = if a = b then 1 else 0
  eg : ∀ x a, h1 x (φ a) = ε a * nn x (φ a)
  le : ∀ a, ε a ≤ -1/8
structure Frame (O : Orb) where
  m : ℕ
  v : Fin m → H
  w : Fin m → ℝ
  on0 : ∀ p q, nn (v p) (v q) = if p = q then 1 else 0
  eg0 : ∀ p q, h1 (v p) (v q) = w q * nn (v p) (v q)
  ov : ∀ p a, nn (v p) (O.φ a) = 0
variable {O : Orb} (F : Frame O)
def Frame.e : Lb F.m → H := Sum.elim O.φ F.v
def Frame.ε : Lb F.m → ℝ := Sum.elim O.ε F.w
@[simp] lemma Frame.el (a) : F.e (.inl a) = O.φ a := rfl
@[simp] lemma Frame.er (a) : F.e (.inr a) = F.v a := rfl
@[simp] lemma Frame.εl (a) : F.ε (.inl a) = O.ε a := rfl
@[simp] lemma Frame.εr (a) : F.ε (.inr a) = F.w a := rfl
lemma Frame.on (p q) : nn (F.e p) (F.e q) = if p = q then 1 else 0 := by
  cases p <;> cases q <;> simp [O.on, F.on0, F.ov, nn_comm (O.φ _) (F.v _)]
lemma Frame.eg (p q) : h1 (F.e p) (F.e q) = F.ε q * nn (F.e p) (F.e q) := by
  cases p <;> cases q <;> simp [O.eg, F.eg0, F.ov, nn_comm (O.φ _) (F.v _), h1_comm (O.φ _) (F.v _)]
lemma Frame.gap (p) : -1/18 ≤ F.w p := by
  by_contra! h
  --> h : F.w p < -1 / 18  ⊢ False
  obtain ⟨c,⟨i,a⟩,b⟩ := gap1 (fun i : Option (Fin 5) => F.e (i.elim (.inr p) .inl)) (by simp)
  --> c : Option (Fin 5) → ℝ
  --> b : 0 ≤ (h1 (∑ i, c i • F.e (i.elim (Sum.inr p) Sum.inl))) (∑ i, c i • F.e (i.elim (Sum.inr p) Sum.inl)) + (nn (∑ i, c i • F.e (i.elim (Sum.inr p) Sum.inl))) (∑ i, c i • F.e (i.elim (Sum.inr p) Sum.inl)) / 18
  --> i : Option (Fin 5);  a : c i ≠ 0
  have I (i j : Option (Fin 5)) : (i.elim (.inr p) .inl : Lb F.m) = j.elim (.inr p) .inl ↔ i = j := by cases i <;> cases j <;> simp
  have N (i : Option (Fin 5)) : F.ε (i.elim (.inr p) .inl) < -1/18 := by rcases i with _|i; exact h; /-> i : Fin 5  ⊢ F.ε ((some i).elim (Sum.inr p) Sum.inl) < -1 / 18 -/ exact (O.le i).trans_lt (by norm_num)
  simp [-Fintype.sum_option, -univ_option, F.eg, F.on, I, sum_div, ← sum_add_distrib] at b
  --> b : 0 ≤ ∑ x, (c x * (c x * F.ε (x.elim (Sum.inr p) Sum.inl)) + c x * c x / 18)
  exact b.not_gt (sum_neg' (fun j _ => by nlinarith [N j, sq_nonneg (c j)]) ⟨i, mem_univ _, by nlinarith [N i, mul_self_pos.2 a]⟩)
def Frame.sp := Submodule.span ℝ (Set.range F.e)
variable (O) in
def FF : Filter (Frame O) := ⨅ a : H, 𝓟 {F | a ∈ F.sp}
lemma ev_mem (a : H) : ∀ᶠ F in FF O, a ∈ F.sp := mem_iInf_of_mem a (mem_principal_self _)
instance : (FF O).NeBot := (hasBasis_iInf_principal_finite _).neBot_iff.2 fun {s} hs => by
  --> ⊢ (⋂ i ∈ s, {F | i ∈ F.sp}).Nonempty
  let Q (x : H) := x - ∑ a, nn x (O.φ a) • O.φ a
  let W := Submodule.span ℝ (Q '' s)
  have : FiniteDimensional ℝ W := .span_of_finite ℝ (hs.image _)
  obtain ⟨m,e,ε,a,b⟩ := diag2 (LinearMap.BilinForm.restrict (nn (X := Space)).toLinearMap₁₂ W) (LinearMap.BilinForm.restrict h1.toLinearMap₁₂ W) (fun x y => nn_comm x.1 y.1) (fun x y => h1_comm x.1 y.1) fun x h => nn_pos x.1 (by simpa using h)
  --> m : ℕ;  e : Module.Basis (Fin m) ℝ ↥W;  ε : Fin m → ℝ
  --> a : ∀ (i j : Fin m), ((LinearMap.BilinForm.restrict (ContinuousLinearMap.toLinearMap₁₂ nn) W) (e i)) (e j) = if i = j then 1 else 0
  --> b : ∀ (x : ↥W) (i : Fin m), ((LinearMap.BilinForm.restrict (ContinuousLinearMap.toLinearMap₁₂ h1) W) x) (e i) = ε i * ((LinearMap.BilinForm.restrict (ContinuousLinearMap.toLinearMap₁₂ nn) W) x) (e i)
  let F : Frame O := ⟨m, fun i => (e i).1, ε, a, fun p q => b (e p) q, fun p a => (nn_comm _ _).trans <|
    (Submodule.span_le (p := LinearMap.ker (nn (O.φ a)).toLinearMap)).2 (by rintro _ ⟨x,_,rfl⟩; simp [Q, O.on, nn_comm x]) (e p).2⟩
  refine ⟨F, Set.mem_iInter₂.2 fun x hx => ?_⟩
  --> x : H;  hx : x ∈ s  ⊢ F ∈ {F | x ∈ F.sp}
  have := congrArg Subtype.val (e.sum_repr ⟨Q x, Submodule.subset_span ⟨x,hx,rfl⟩⟩)
  --> this : ↑(∑ i, (e.repr ⟨Q x, ⋯⟩) i • e i) = ↑⟨Q x, ⋯⟩
  refine (Submodule.mem_span_range_iff_exists_fun ℝ).2 ⟨Sum.elim (fun a => nn x (O.φ a)) (e.repr ⟨Q x, Submodule.subset_span ⟨x,hx,rfl⟩⟩), ?_⟩
  --> ⊢ ∑ i, Sum.elim (fun a => (nn x) (O.φ a)) (⇑(e.repr ⟨Q x, ⋯⟩)) i • F.e i = x
  rw [Submodule.coe_sum] at this; rw [Fintype.sum_sum_type]
  --> this : ∑ i, ↑((e.repr ⟨Q x, ⋯⟩) i • e i) = ↑⟨Q x, ⋯⟩
  --> ⊢ ∑ a₁, Sum.elim (fun a => (nn x) (O.φ a)) (⇑(e.repr ⟨Q x, ⋯⟩)) (Sum.inl a₁) • F.e (Sum.inl a₁) + ∑ a₂, Sum.elim (fun a => (nn x) (O.φ a)) (⇑(e.repr ⟨Q x, ⋯⟩)) (Sum.inr a₂) • F.e (Sum.inr a₂) = x
  exact add_eq_of_eq_sub' this
variable {n : ℕ}
def Frame.T : ((Fin n → Lb F.m) → ℝ) →ₗ[ℝ] HH (XX n) := Fintype.linearCombination ℝ fun m => tens fun i => F.e (m i)
lemma Frame.T_eq (c : (Fin n → Lb F.m) → ℝ) : F.T c = ∑ m, c m • tens fun i => F.e (m i) := rfl
lemma Frame.T_ap (c : (Fin n → Lb F.m) → ℝ) (x) : F.T c x = ∑ m, c m * ∏ i, F.e (m i) (x i) := by simp [F.T_eq, tens_ap]
lemma Frame.pron (a b : Fin n → Lb F.m) : ∏ i, nn (F.e (a i)) (F.e (b i)) = if a = b then 1 else 0 := by simp [F.on, prod_ite_zero, funext_iff]
lemma Frame.nnT (c d : (Fin n → Lb F.m) → ℝ) : nn (F.T c) (F.T d) = ∑ m, c m * d m := by simp [F.T_eq, nn_tens, F.pron, mul_comm]
lemma Frame.hT (c d : (Fin n → Lb F.m) → ℝ) : hN (F.T c) (F.T d) = ∑ m, c m * d m * ∑ i, F.ε (m i) := by
  have (a b : Fin n → Lb F.m) : hN (tens fun i => F.e (a i)) (tens fun i => F.e (b i)) = (∑ i, F.ε (b i)) * if a = b then 1 else 0 := by
    rw [hN_tens, sum_mul, ← F.pron]; refine sum_congr rfl fun i h => ?_; /-> i : Fin n;  h : i ∈ univ  ⊢ (h1 (F.e (a i))) (F.e (b i)) * ∏ j ∈ univ.erase i, (nn (F.e (a j))) (F.e (b j)) = F.ε (b i) * ∏ i, (nn (F.e (a i))) (F.e (b i)) -/ rw [← mul_prod_erase _ _ h, F.eg, mul_assoc]
  simp [F.T_eq, this]; congr! 1; /-> x✝ : Fin n → Lb F.m;  a✝ : x✝ ∈ univ  ⊢ d x✝ * (c x✝ * ∑ i, F.ε (x✝ i)) = c x✝ * d x✝ * ∑ i, F.ε (x✝ i) -/ ring
variable (O) in
lemma approx (u : HH (XX n)) : ∃ c : ∀ F : Frame O, (Fin n → Lb F.m) → ℝ, Tendsto (fun F => F.T (c F)) (FF O) (𝓝 u) := by
  have K (F : Frame O) : ∃ c, ∀ d, dist (F.T c) u ≤ 2 * dist (F.T d) u := by
    by_cases h : u ∈ LinearMap.range F.T
    --> h : u ∈ F.T.range
    · obtain ⟨c,e⟩ := h; /-> c : (Fin n → Lb F.m) → ℝ;  e : F.T c = u -/ exact ⟨c, by simp [e]⟩
    --> h : u ∉ F.T.range
    have ne := (LinearMap.range (F.T (n := n))).nonempty
    --> ne : (↑F.T.range).Nonempty
    have := ((Submodule.closed_of_finiteDimensional _).notMem_iff_infDist_pos ne).1 h
    --> this : 0 < Metric.infDist u ↑F.T.range
    obtain ⟨_,⟨c,rfl⟩,e⟩ := (Metric.infDist_lt_iff ne).1 (lt_two_mul_self this)
    --> c : (Fin n → Lb F.m) → ℝ;  e : dist u (F.T c) < 2 * Metric.infDist u ↑F.T.range
    refine ⟨c, fun d => ?_⟩
    --> d : (Fin n → Lb F.m) → ℝ
    simp only [dist_comm _ u]; refine e.le.trans ?_; gcongr; /-> ⊢ Metric.infDist u ↑F.T.range ≤ dist u (F.T d) -/ exact Metric.infDist_le_dist_of_mem ⟨d,rfl⟩
  choose c hc using K
  --> c : (F : Frame O) → (Fin n → Lb F.m) → ℝ
  --> hc : ∀ (F : Frame O) (d : (Fin n → Lb F.m) → ℝ), dist (F.T (c F)) u ≤ 2 * dist (F.T d) u
  refine ⟨c, Metric.tendsto_nhds.2 fun ε h => ?_⟩
  --> ε : ℝ;  h : ε > 0  ⊢ ∀ᶠ (x : Frame O) in FF O, dist (x.T (c x)) u < ε
  obtain ⟨w,m,e⟩ := Metric.mem_closure_iff.1 (dense_tens u) _ (half_pos h)
  --> w : HH (XX n);  m : w ∈ ↑(Submodule.span ℝ (Set.range tens));  e : dist u w < ε / 2
  have : ∀ᶠ F in FF O, w ∈ LinearMap.range F.T := by
    clear e
    induction m using Submodule.span_induction with
    | mem x h =>
      --> x : HH (XX n);  h : x ∈ Set.range tens  ⊢ ∀ᶠ (F : Frame O) in FF O, x ∈ F.T.range
      obtain ⟨f,rfl⟩ := h
      --> h : ε > 0;  f : Fin n → H  ⊢ ∀ᶠ (F : Frame O) in FF O, tens f ∈ F.T.range
      filter_upwards [eventually_all.2 fun i => ev_mem (O := O) (f i)] with F h
      --> F : Frame O;  h : ∀ (i : Fin n), f i ∈ F.sp
      choose d e using fun i => (Submodule.mem_span_range_iff_exists_fun ℝ).1 (h i)
      --> d : Fin n → Lb F.m → ℝ;  e : ∀ (i : Fin n), ∑ i_1, d i i_1 • F.e i_1 = f i
      refine ⟨fun m => ∏ i, d i (m i), HH.ext' fun x => ?_⟩
      --> x : XX n  ⊢ (F.T fun m => ∏ i, d i (m i)).f x = (tens f).f x
      simp only [F.T_ap, tens_ap, ← e, HH.sum_ap, HH.smul_ap, Fintype.prod_sum, prod_mul_distrib]
    --> ⊢ ∀ᶠ (F : Frame O) in FF O, 0 ∈ F.T.range
    | zero => exact .of_forall fun _ => zero_mem _
    --> hx✝ : x✝ ∈ Submodule.span ℝ (Set.range tens);  hy✝ : y✝ ∈ Submodule.span ℝ (Set.range tens)
    --> a : ∀ᶠ (F : Frame O) in FF O, x✝ ∈ F.T.range;  b : ∀ᶠ (F : Frame O) in FF O, y✝ ∈ F.T.range
    --> ⊢ ∀ᶠ (F : Frame O) in FF O, x✝ + y✝ ∈ F.T.range
    | add _ _ _ _ a b => filter_upwards [a,b] with F using add_mem
    --> t : ℝ;  hx✝ : x✝ ∈ Submodule.span ℝ (Set.range tens);  a : ∀ᶠ (F : Frame O) in FF O, x✝ ∈ F.T.range
    --> ⊢ ∀ᶠ (F : Frame O) in FF O, t • x✝ ∈ F.T.range
    | smul t _ _ a => filter_upwards [a] with F using Submodule.smul_mem _ t
  filter_upwards [this]; rintro F ⟨d,rfl⟩; rw [dist_comm] at e; /-> F : Frame O;  d : (Fin n → Lb F.m) → ℝ;  m : F.T d ∈ ↑(Submodule.span ℝ (Set.range tens));  e : dist (F.T d) u < ε / 2;  this : ∀ᶠ (F_1 : Frame O) in FF O, F.T d ∈ F_1.T.range  ⊢ dist (F.T (c F)) u < ε -/ linarith [hc F d]

def vv (i j : Fin n) : Form (HH (XX n)) := if h : i ≠ j then cou (cp i j h) else 0
def vf : Form (HH (XX n)) := ∑ i, ∑ j ∈ Iio i, vv i j
lemma vv_eq (i j : Fin n) (a b : HH (XX n)) : Integrable (fun x => a x * (b x / ‖x i - x j‖)) ∧ vv i j a b = ∫ x, a x * (b x / ‖x i - x j‖) := by
  by_cases h : i = j
  --> h : i = j
  · simp [vv, h]
  --> h : ¬i = j
  · exact ⟨imul a.l2 (hardy (cp i j h) b).1, by rw [vv, dif_pos h, cou_eq]; /-> ⊢ (ip a.f fun x => b.f x / ‖(cp i j h).L x‖) = ∫ (x : XX n), a.f x * (b.f x / ‖x i - x j‖) -/ rfl⟩
lemma vf_eq (a b : HH (XX n)) : vf a b = ∑ i, ∑ j ∈ Iio i, vv i j a b := by simp [vf]
lemma vf_comm (a b : HH (XX n)) : vf a b = vf b a := by simp only [vf_eq, (vv_eq _ _ _ _).2, ← mul_div_assoc, mul_comm]
lemma vf_nn (a : HH (XX n)) : 0 ≤ vf a a := by simp only [vf_eq, (vv_eq _ _ _ _).2, ← mul_div_assoc, ← sq]; /-> ⊢ 0 ≤ ∑ x, ∑ x_1 < x, ∫ (x_2 : XX n), a.f x_2 ^ 2 / ‖x_2 x - x_2 x_1‖ -/ positivity
lemma vf_pm (σ) (a b : HH (XX n)) : vf (pm σ a) (pm σ b) = vf a b := by
  have (a b : HH (XX n)) : vf a b = ∑ i, ∑ j, vv i j a b / 2 := by
    rw [← tri_sum _ (by simp [vv]), vf_eq]; congr! 2; /-> x✝¹ : Fin n;  a✝¹ : x✝¹ ∈ univ;  x✝ : Fin n;  a✝ : x✝ ∈ Iio x✝¹  ⊢ ((vv x✝¹ x✝) a) b = ((vv x✝¹ x✝) a) b / 2 + ((vv x✝ x✝¹) a) b / 2 -/ simp only [(vv_eq _ _ _ _).2, norm_sub_rev, add_halves]
  rw [this, this]; symm
  --> ⊢ ∑ i, ∑ j, ((vv i j) a) b / 2 = ∑ i, ∑ j, ((vv i j) ((pm σ) a)) ((pm σ) b) / 2
  refine Fintype.sum_equiv σ _ _ fun i => Fintype.sum_equiv σ _ _ fun j => ?_
  --> i j : Fin n  ⊢ ((vv i j) a) b / 2 = ((vv (σ i) (σ j)) ((pm σ) a)) ((pm σ) b) / 2
  simp only [(vv_eq _ _ _ _).2]; rw [← int_perm σ]; /-> ⊢ (∫ (x : XX n), a.f (x ∘ ⇑σ) * (b.f (x ∘ ⇑σ) / ‖(x ∘ ⇑σ) i - (x ∘ ⇑σ) j‖)) / 2 = (∫ (x : XX n), ((pm σ) a).f x * (((pm σ) b).f x / ‖x (σ i) - x (σ j)‖)) / 2 -/ rfl
def Frame.V (p q : Lb F.m) (a b : Fin 5) := V2 (F.e p) (F.e q) (O.φ a) (O.φ b)
def Frame.MP := MP0 F.ε F.V
section
variable (sp : Fin n → Bool) (o : Fin n → Fin 5)
def PA : HH (XX n) →L[ℝ] HH (XX n) := nu sp • ∑ σ : GG sp, sgn σ.1 • pm σ.1
lemma PA_eq (u) : PA sp u = nu sp • ∑ σ : GG sp, sgn σ.1 • pm σ.1 u := by simp [PA]
lemma PA_ap (u) : (PA sp u).f = PP sp u.f := by ext; /-> x✝ : XX n  ⊢ ((PA sp) u).f x✝ = PP sp u.f x✝ -/ simp [PA_eq, PP]
lemma PA_anti (u) : Anti sp (PA sp u).f := by rw [PA_ap]; /-> ⊢ Anti sp (PP sp u.f) -/ apply PP_anti
lemma PA_fix {u : HH (XX n)} (h : Anti sp u.f) : PA sp u = u := HH.ext' fun x => by rw [PA_ap, h.fix]
lemma PA_T (c) : PA sp (F.T c) = F.T (PP sp c) := HH.ext' fun x => by
  --> ⊢ ((PA sp) (F.T c)).f x = (F.T (PP sp c)).f x
  rw [PA_ap, F.T_ap, ← PP_adj]; simp only [PP, F.T_ap, mul_sum]; rw [sum_comm]
  --> ⊢ ∑ y, ∑ x_1, nu sp * (sgn ↑x_1 * (c y * ∏ i, (F.e (y i)).f ((x ∘ ⇑↑x_1) i))) = ∑ x_1, ∑ i, c x_1 * (nu sp * (sgn ↑i * ∏ i_1, (F.e ((x_1 ∘ ⇑↑i) i_1)).f (x i_1)))
  refine sum_congr rfl fun m _ => Fintype.sum_equiv (Equiv.inv _) _ _ fun σ => ?_
  --> m : Fin n → Lb F.m;  x✝ : m ∈ univ;  σ : ↥(GG sp)
  --> ⊢ nu sp * (sgn ↑σ * (c m * ∏ i, (F.e (m i)).f ((x ∘ ⇑↑σ) i))) = c m * (nu sp * (sgn ↑((Equiv.inv ↥(GG sp)) σ) * ∏ i, (F.e ((m ∘ ⇑↑((Equiv.inv ↥(GG sp)) σ)) i)).f (x i)))
  rw [← Equiv.prod_comp σ.1⁻¹]; simp; /-> ⊢ nu sp * (sgn ↑σ * (c m * ∏ x_1, (F.e (m ((Equiv.symm ↑σ) x_1))).f (x x_1))) = c m * (nu sp * (sgn ↑σ * ∏ x_1, (F.e (m ((Equiv.symm ↑σ) x_1))).f (x x_1))) -/ ring
lemma T_anti {c} (h : Anti sp c) : Anti sp (F.T c).f := by rw [← funext h.fix, ← PA_T]; /-> ⊢ Anti sp ((PA sp) (F.T c)).f -/ apply PA_anti
lemma vf_PA {a : HH (XX n)} (h : Anti sp a.f) (b) : vf a (PA sp b) = vf a b := by
  rw [← nu_sum sp (vf a b)]; simp only [PA_eq, map_smul, map_sum, smul_eq_mul]; congr! 2 with σ
  --> σ : ↥(GG sp);  a✝ : σ ∈ univ  ⊢ sgn ↑σ * (vf a) ((pm ↑σ) b) = (vf a) b
  rw [← vf_pm σ.1 a b, show pm σ.1 a = sgn σ.1 • a from HH.ext' (h.perm _ σ.2)]; /-> ⊢ sgn ↑σ * (vf a) ((pm ↑σ) b) = (vf (sgn ↑σ • a)) ((pm ↑σ) b) -/ simp
lemma vf_T (c) : vf (F.T c) (tens fun i => F.e (ex0 o i)) = ∑ i, ∑ j ∈ Iio i, ∑ p, ∑ q, F.V p q (o i) (o j) * c (ex2 o i j p q) := by
  rw [vf_eq]; refine sum_congr rfl fun i _ => sum_congr rfl fun j h => ?_
  --> i : Fin n;  x✝ : i ∈ univ;  j : Fin n;  h : j ∈ Iio i
  --> ⊢ ((vv i j) (F.T c)) (tens fun i => F.e (ex0 o i)) = ∑ p, ∑ q, F.V p q (o i) (o j) * c (ex2 o i j p q)
  have ne := (mem_Iio.1 h).ne'
  --> ne : i ≠ j
  rw [vv, dif_pos ne, ← Fintype.sum_prod_type']
  --> ⊢ ((cou (cp i j ne)) (F.T c)) (tens fun i => F.e (ex0 o i)) = ∑ x, F.V x.1 x.2 (o i) (o j) * c (ex2 o i j x.1 x.2)
  simp only [F.T_eq, map_sum, map_smul, ContinuousLinearMap.sum_apply, ContinuousLinearMap.smul_apply, cp_tens, F.on, smul_eq_mul]
  --> ⊢ ∑ x, c x * (V2 (F.e (x i)).f (F.e (x j)).f (F.e (ex0 o i)).f (F.e (ex0 o j)).f * ∏ x_1, if x ↑x_1 = ex0 o ↑x_1 then 1 else 0) = …
  refine (Fintype.sum_of_injective (fun p : Lb F.m × Lb F.m => ex2 o i j p.1 p.2) (fun p q e => Prod.ext (by simpa [ex2] using congrFun e i) (by simpa [ex2, ne.symm] using congrFun e j)) _ _ (fun m h => ?_) fun p => ?_).symm
  --> m : Fin n → Lb F.m;  h : m ∉ Set.range fun p => ex2 o i j p.1 p.2
  --> ⊢ c m * (V2 (F.e (m i)).f (F.e (m j)).f (F.e (ex0 o i)).f (F.e (ex0 o j)).f * ∏ x, if m ↑x = ex0 o ↑x then 1 else 0) = 0
  · rw [prod_ite_zero, if_neg]; /-> ⊢ c m * (V2 (F.e (m i)).f (F.e (m j)).f (F.e (ex0 o i)).f (F.e (ex0 o j)).f * 0) = 0 -/ simp
    --> ⊢ ¬∀ i_1 ∈ univ, m ↑i_1 = ex0 o ↑i_1
    refine fun a => h ⟨(m i, m j), funext fun k => ?_⟩
    --> a : ∀ i_1 ∈ univ, m ↑i_1 = ex0 o ↑i_1;  k : Fin n  ⊢ (fun p => ex2 o i j p.1 p.2) (m i, m j) k = m k
    simp only [ex2]; split_ifs with u v; rw [u]; rw [v]; /-> u : ¬k = i;  v : ¬k = j  ⊢ Sum.inl (o k) = m k -/ exact (a ⟨k,u,v⟩ (mem_univ _)).symm
  --> p : Lb F.m × Lb F.m
  --> ⊢ F.V p.1 p.2 (o i) (o j) * c (ex2 o i j p.1 p.2) = c (ex2 o i j p.1 p.2) * (V2 (F.e (ex2 o i j p.1 p.2 i)).f (F.e (ex2 o i j p.1 p.2 j)).f (F.e (ex0 o i)).f (F.e (ex0 o j)).f * ∏ x, if ex2 o i j p.1 p.2 ↑x = ex0 o ↑x then 1 else 0)
  · rw [prod_eq_one fun k _ => by simp [ex2, ex0, k.2.1, k.2.2]]; /-> ⊢ … = c (ex2 o i j p.1 p.2) * (… * 1) -/ simp [ex2, ex0, ne.symm, Frame.V, mul_comm]
variable (O)
def Psi := PA sp (tens fun i => O.φ (o i))
def EZ := ∑ i, O.ε (o i)
def E1 := vf (Psi O sp o) (Psi O sp o) / nu sp
variable {O sp o}
lemma frame_main (B : Function.Bijective fun i => (sp i, o i)) (i0 : Fin n) :
    (∀ c (t : ℝ), 0 ≤ t → 0 < 1 - 15*t*E1 O sp o → ∀ M, 0 ≤ M → F.MP ≤ M → ∀ u, u = PA sp (F.T c) → (EZ O o + t * E1 O sp o - t^2 * (M / (1 - 15*t*E1 O sp o))) * nn u u ≤ hN u u + t * vf u u) ∧
    ∃ A C : ℝ, 0 ≤ A ∧ ∀ t : ℝ, ∃ u : HH (XX n), Anti sp u.f ∧ nn u u = nu sp + t^2*A ∧ hN u u + t * vf u u = (EZ O o + t * E1 O sp o) * nn u u + t^2 * (t*C - nu sp * F.MP) := by
  have hV p q a b : F.V p q a b = F.V q p b a := V2_sw _ _ _ _
  have np := nu_pos sp
  --> np : 0 < nu sp
  let δ (m : Fin n → Lb F.m) : ℝ := if m = ex0 o then 1 else 0
  have P : Psi O sp o = F.T (PP sp δ) := by rw [← PA_T, Psi]; congr 1; simp [F.T_eq, δ]; /-> ⊢ (tens fun i => O.φ (o i)) = tens fun i => F.e (ex0 o i) -/ rfl
  have p0 : PP sp δ (ex0 o) = nu sp := by
    rw [PP_1 B (fun m k a e ne => if_neg (by rintro rfl; exact ne (Sum.inl.inj e).symm)) (ex0 o) i0 fun _ _ => rfl]; /-> ⊢ (nu sp * if ex0 o = ex0 o then 1 else 0) = nu sp -/ simp
  have pa := PP_anti (sp := sp) δ
  --> pa : Anti sp (PP sp δ)
  have N {c} (h : Anti sp c) : ∑ m, c m * PP sp δ m = c (ex0 o) := by rw [h.adj]; /-> ⊢ ∑ m, c m * δ m = c (ex0 o) -/ simp [δ]
  have Q {c} (h : Anti sp c) : ∑ m, c m * PP sp δ m * Dl o F.ε m = 0 := by
    have : Anti sp fun m => c m * Dl o F.ε m := fun i j a b m => by
      --> i j : Fin n;  a : i ≠ j;  b : sp i = sp j;  m : Fin n → Lb F.m
      --> ⊢ (fun m => c m * Dl o F.ε m) (m ∘ ⇑(Equiv.swap i j)) = -(fun m => c m * Dl o F.ε m) m
      simp only [h i j a b, Dl, sum_sub_distrib, Function.comp_apply, Equiv.sum_comp _ fun i => F.ε (m i), neg_mul]
    simp only [mul_right_comm (c _) (PP _ _ _)]; rw [N this]; /-> ⊢ c (ex0 o) * Dl o F.ε (ex0 o) = 0 -/ simp [Dl, ex0]
  generalize PP sp δ = p at *
  --> p : (Fin n → Lb F.m) → ℝ;  P : Psi O sp o = F.T p;  p0 : p (ex0 o) = nu sp;  pa : Anti sp p
  --> N : ∀ {c : (Fin n → Lb F.m) → ℝ}, Anti sp c → ∑ m, c m * p m = c (ex0 o)
  --> Q : ∀ {c : (Fin n → Lb F.m) → ℝ}, Anti sp c → ∑ m, c m * p m * Dl o F.ε m = 0
  have HT c d : hN (F.T c) (F.T d) = EZ O o * nn (F.T c) (F.T d) + ∑ m, c m * d m * Dl o F.ε m := by
    rw [F.hT, F.nnT, mul_sum, ← sum_add_distrib]; congr! 1; simp [Dl, EZ]; /-> x✝ : Fin n → Lb F.m;  a✝ : x✝ ∈ univ  ⊢ c x✝ * d x✝ * ∑ i, F.ε (x✝ i) = (∑ i, O.ε (o i)) * (c x✝ * d x✝) + c x✝ * d x✝ * (∑ i, F.ε (x✝ i) - ∑ i, O.ε (o i)) -/ ring
  have e1 : vf (F.T p) (F.T p) = nu sp * E1 O sp o := by rw [E1, P]; /-> ⊢ (vf (F.T p)) (F.T p) = nu sp * ((vf (F.T p)) (F.T p) / nu sp) -/ field_simp
  have ep : 0 ≤ E1 O sp o := div_nonneg (vf_nn _) np.le
  have X {c} (h : Anti sp c) (z : c (ex0 o) = 0) (a b : ℝ) (u) (e : u = F.T (a • p + b • c)) : nn u u = a^2 * nu sp + b^2 * nn (F.T c) (F.T c) ∧
      hN u u = EZ O o * nn u u + b^2 * ∑ m, c m * c m * Dl o F.ε m ∧ vf u u = a^2 * nu sp * E1 O sp o + 2*a*b*elV o F.V c + b^2 * vf (F.T c) (F.T c) := by
    have v : vf (F.T c) (F.T p) = elV o F.V c := by rw [← P, Psi, vf_PA sp (T_anti F sp h), ← slater B F.V hV h z, ← vf_T]; /-> ⊢ (vf (F.T c)) (tens fun i => O.φ (o i)) = (vf (F.T c)) (tens fun i => F.e (ex0 o i)) -/ rfl
    simp only [e, map_add, map_smul, ContinuousLinearMap.add_apply, ContinuousLinearMap.smul_apply, smul_eq_mul, HT, F.nnT, mul_comm (p _) (c _), N h, N pa, Q h, Q pa, z, p0, e1, vf_comm (F.T p) (F.T c), v]
    refine ⟨?_,?_,?_⟩ <;> ring
  have lin {c d : (Fin n → Lb F.m) → ℝ} (h : Anti sp c) (g : Anti sp d) (a b : ℝ) : Anti sp (a • c + b • d) := fun i j u v m => by simp [h i j u v, g i j u v]; /-> c d : (Fin n → Lb F.m) → ℝ;  h : Anti sp c;  g : Anti sp d;  a b : ℝ;  i j : Fin n;  u : i ≠ j;  v : sp i = sp j;  m : Fin n → Lb F.m  ⊢ -(a * c m) + -(b * d m) = -(b * d m) + -(a * c m) -/ ring
  have G {c} (h : Anti sp c) (z : c (ex0 o) = 0) : 5/72 * nn (F.T c) (F.T c) ≤ ∑ m, c m * c m * Dl o F.ε m := by
    rw [F.nnT, mul_sum]; refine sum_le_sum fun m _ => ?_
    --> m : Fin n → Lb F.m;  x✝ : m ∈ univ  ⊢ 5 / 72 * (c m * c m) ≤ c m * c m * Dl o F.ε m
    by_cases e : c m = 0; /-> e : c m = 0 -/ simp [e]
    --> e : ¬c m = 0
    rw [mul_comm]; /-> ⊢ c m * c m * (5 / 72) ≤ c m * c m * Dl o F.ε m -/ exact mul_le_mul_of_nonneg_left (gapN B F.ε O.le F.gap h z m e) (mul_self_nonneg _)
  obtain ⟨w,wa,wz,w1,(w2 : _ = _ * F.MP)⟩ := trial B F.ε F.V i0 hV fun a p => by simp; linarith [O.le a, F.gap p]
  --> w : (Fin n → Lb F.m) → ℝ;  wa : Anti sp w;  wz : w (ex0 o) = 0
  --> w1 : ∀ (c : (Fin n → Lb F.m) → ℝ), Anti sp c → ∑ m, c m * w m * Dl o F.ε m = elV o F.V c
  --> w2 : elV o F.V w = nu sp * F.MP
  constructor
  --> ⊢ ∀ (c : (Fin n → Lb F.m) → ℝ) (t : ℝ), …
  · intro d t ht hθ M M0 hM u e
    --> d : (Fin n → Lb F.m) → ℝ;  t : ℝ;  ht : 0 ≤ t;  hθ : 0 < 1 - 15 * t * E1 O sp o;  M : ℝ;  M0 : 0 ≤ M
    --> hM : F.MP ≤ M;  u : HH (XX n);  e : u = (PA sp) (F.T d)
    obtain ⟨a,c,h,z,e⟩ : ∃ (a : ℝ) (c : _), Anti sp c ∧ c (ex0 o) = 0 ∧ u = F.T (a • p + (1:ℝ) • c) :=
      ⟨PP sp d (ex0 o) / nu sp, _, lin (PP_anti d) pa 1 (-(PP sp d (ex0 o) / nu sp)), by simp [p0, np.ne'], by rw [e, PA_T]; congr 1; /-> ⊢ PP sp d = (PP sp d (ex0 o) / nu sp) • p + 1 • (1 • PP sp d + -(PP sp d (ex0 o) / nu sp) • p) -/ module⟩
    --> a : ℝ;  c : (Fin n → Lb F.m) → ℝ;  h : Anti sp c;  z : c (ex0 o) = 0;  e : u = F.T (a • p + 1 • c)
    obtain ⟨x1,x2,x3⟩ := X h z _ _ u e
    --> x1 : (nn u) u = a ^ 2 * nu sp + 1 ^ 2 * (nn (F.T c)) (F.T c)
    --> x2 : (hN u) u = EZ O o * (nn u) u + 1 ^ 2 * ∑ m, c m * c m * Dl o F.ε m
    --> x3 : (vf u) u = a ^ 2 * nu sp * E1 O sp o + 2 * a * 1 * elV o F.V c + 1 ^ 2 * (vf (F.T c)) (F.T c)
    generalize eθ : 1 - 15*t*E1 O sp o = θ at *
    --> θ : ℝ;  eθ : 1 - 15 * t * E1 O sp o = θ;  hθ : 0 < θ
    --> ⊢ (EZ O o + t * E1 O sp o - t ^ 2 * (M / θ)) * (nn u) u ≤ (hN u) u + t * (vf u) u
    have g := G h z
    --> g : 5 / 72 * (nn (F.T c)) (F.T c) ≤ ∑ m, c m * c m * Dl o F.ε m
    have k := (mul_nonneg (by norm_num) (nn_nn _)).trans (G (lin h wa θ (t*a)) (by simp [z, wz]))
    --> k : 0 ≤ ∑ m, (θ • c + (t * a) • w) m * (θ • c + (t * a) • w) m * Dl o F.ε m
    have k : 0 ≤ θ^2 * (∑ m, c m * c m * Dl o F.ε m) + 2*θ*t*a * elV o F.V c + (t*a)^2 * (nu sp * F.MP) := by
      rw [← w2, ← w1 _ h, ← w1 _ wa]; simp only [mul_sum, ← sum_add_distrib]; refine k.trans_eq (sum_congr rfl fun _ _ => ?_); simp; /-> x✝¹ : Fin n → Lb F.m;  x✝ : x✝¹ ∈ univ  ⊢ (θ * c x✝¹ + t * a * w x✝¹) * (θ * c x✝¹ + t * a * w x✝¹) * Dl o F.ε x✝¹ = θ ^ 2 * (c x✝¹ * c x✝¹ * Dl o F.ε x✝¹) + 2 * θ * t * a * (c x✝¹ * w x✝¹ * Dl o F.ε x✝¹) + (t * a) ^ 2 * (w x✝¹ * w x✝¹ * Dl o F.ε x✝¹) -/ ring
    grw [hM] at k
    --> k : 0 ≤ θ ^ 2 * ∑ m, c m * c m * Dl o F.ε m + 2 * θ * t * a * elV o F.V c + (t * a) ^ 2 * (nu sp * M)
    have n0 := nn_nn (F.T c)
    --> n0 : 0 ≤ (nn (F.T c)) (F.T c)
    rw [x2, x3, x1]
    --> ⊢ … * (a ^ 2 * nu sp + 1 ^ 2 * (nn (F.T c)) (F.T c)) ≤ EZ O o * (a ^ 2 * nu sp + 1 ^ 2 * (nn (F.T c)) (F.T c)) + 1 ^ 2 * ∑ m, c m * c m * Dl o F.ε m + t * (a ^ 2 * nu sp * E1 O sp o + 2 * a * 1 * elV o F.V c + 1 ^ 2 * (vf (F.T c)) (F.T c))
    generalize ∑ m, c m * c m * Dl o F.ε m = q at *
    --> q : ℝ;  x2 : (hN u) u = EZ O o * (nn u) u + 1 ^ 2 * q;  g : 5 / 72 * (nn (F.T c)) (F.T c) ≤ q
    --> k : 0 ≤ θ ^ 2 * q + 2 * θ * t * a * elV o F.V c + (t * a) ^ 2 * (nu sp * M)  ⊢ … ≤ … + 1 ^ 2 * q + …
    have k : 0 ≤ θ * q + 2*t*a * elV o F.V c + (t*a)^2 * nu sp * (M/θ) := by refine (div_nonneg k hθ.le).trans_eq ?_; /-> ⊢ (θ ^ 2 * q + 2 * θ * t * a * elV o F.V c + (t * a) ^ 2 * (nu sp * M)) / θ = … -/ field_simp
    have s : 0 ≤ t^2 * (M/θ) * nn (F.T c) (F.T c) := by positivity
    have r : 0 ≤ t * E1 O sp o * (15*q - nn (F.T c) (F.T c)) := mul_nonneg (mul_nonneg ht ep) (by linarith)
    linear_combination k + s + r + mul_nonneg ht (vf_nn (F.T c)) - q * eθ
  --> ⊢ ∃ A C, 0 ≤ A ∧ ∀ (t : ℝ), ∃ u, Anti sp u.f ∧ (nn u) u = nu sp + t ^ 2 * A ∧ (hN u) u + t * (vf u) u = (EZ O o + t * E1 O sp o) * (nn u) u + t ^ 2 * (t * C - nu sp * F.MP)
  · refine ⟨_, vf (F.T w) (F.T w) - E1 O sp o * nn (F.T w) (F.T w), nn_nn (F.T w), fun t => ⟨_, T_anti F sp (lin pa wa 1 (-t)), ?_⟩⟩
    --> t : ℝ
    --> ⊢ (nn (F.T (1 • p + -t • w))) (F.T (1 • p + -t • w)) = nu sp + t ^ 2 * (nn (F.T w)) (F.T w) ∧ (hN (F.T (1 • p + -t • w))) (F.T (1 • p + -t • w)) + t * (vf (F.T (1 • p + -t • w))) (F.T (1 • p + -t • w)) = (EZ O o + t * E1 O sp o) * (nn (F.T (1 • p + -t • w))) (F.T (1 • p + -t • w)) + t ^ 2 * (t * ((vf (F.T w)) (F.T w) - E1 O sp o * (nn (F.T w)) (F.T w)) - nu sp * F.MP)
    obtain ⟨x1,x2,x3⟩ := X wa wz 1 (-t) _ rfl
    --> x1 : (nn (F.T (1 • p + -t • w))) (F.T (1 • p + -t • w)) = 1 ^ 2 * nu sp + (-t) ^ 2 * (nn (F.T w)) (F.T w)
    --> x2 : (hN (F.T (1 • p + -t • w))) (F.T (1 • p + -t • w)) = EZ O o * (nn (F.T (1 • p + -t • w))) (F.T (1 • p + -t • w)) + (-t) ^ 2 * ∑ m, w m * w m * Dl o F.ε m
    --> x3 : (vf (F.T (1 • p + -t • w))) (F.T (1 • p + -t • w)) = 1 ^ 2 * nu sp * E1 O sp o + 2 * 1 * -t * elV o F.V w + (-t) ^ 2 * (vf (F.T w)) (F.T w)
    rw [x2, x3, x1, w1 _ wa, w2]; /-> ⊢ 1 ^ 2 * nu sp + (-t) ^ 2 * (nn (F.T w)) (F.T w) = … ∧ EZ O o * (1 ^ 2 * nu sp + (-t) ^ 2 * (nn (F.T w)) (F.T w)) + (-t) ^ 2 * (nu sp * F.MP) + t * (1 ^ 2 * nu sp * E1 O sp o + 2 * 1 * -t * (nu sp * F.MP) + (-t) ^ 2 * (vf (F.T w)) (F.T w)) = (EZ O o + t * E1 O sp o) * (1 ^ 2 * nu sp + (-t) ^ 2 * (nn (F.T w)) (F.T w)) + … -/ constructor <;> ring
end
def spn (up : ℕ) (i : Fin n) : Bool := i.val < up
lemma pauli_iff (up) (f : XX n → ℝ) : Pauli up f ↔ Anti (spn up) f := by simp only [Pauli, Anti, spn, decide_eq_decide]
lemma energy_eq (up t) (u : HH (XX n)) : (inPotential n up t fun r => -1 / ‖r‖).energy u = hN u u + t * vf u u := by
  have a k := imul (u.dl2 k) (u.dl2 k)
  --> a : ∀ (k : Fin n × Fin 3), Integrable (fun x => dd k u.f x * dd k u.f x) volume
  have b i := imul u.l2 (hardy (cn i) u).1
  --> b : ∀ (i : Fin n), Integrable (fun x => u.f x * (u.f x / ‖(cn i).L x‖)) volume
  have c i j := (vv_eq i j u u).1
  --> c : ∀ (i j : Fin n), Integrable (fun x => u.f x * (u.f x / ‖x i - x j‖)) volume
  have A := (integrable_finsetSum univ fun k _ => a k).const_mul (1/2)
  --> A : Integrable (fun x => 1 / 2 * ∑ i, dd i u.f x * dd i u.f x) volume
  have B := integrable_finsetSum univ fun k _ => b k
  --> B : Integrable (fun a => ∑ i, u.f a * (u.f a / ‖(cn i).L a‖)) volume
  have C i := integrable_finsetSum (Iio i) fun k _ => c i k
  --> C : ∀ (i : Fin n), Integrable (fun a => ∑ i_1 < i, u.f a * (u.f a / ‖a i - a i_1‖)) volume
  simp only [hN_eq, kin_eq, kk_eq, cou_eq, vf_eq, (vv_eq _ _ _ _).2, ip, ← integral_finsetSum _ fun k _ => a k, ← integral_finsetSum _ fun k _ => b k, ← fun i => integral_finsetSum (Iio i) fun k _ => c i k, ← integral_finsetSum _ fun k _ => C k, ← integral_const_mul]
  --> ⊢ … = ((∫ (a : XX n), 1 / 2 * ∑ i, dd i u.f a * dd i u.f a) - ∫ (a : XX n), ∑ i, u.f a * (u.f a / ‖(cn i).L a‖)) + ∫ (a : XX n), t * ∑ i, ∑ i_1 < i, u.f a * (u.f a / ‖a i - a i_1‖)
  rw [← integral_sub A B, ← integral_add (A.sub' B) ((integrable_finsetSum univ fun k _ => C k).const_mul t), Particles.energy]
  --> ⊢ ∫ (x : Fin n → Space), kinetic ….mass u.f x + (inPotential n up t fun r => -1 / ‖r‖).potential x * u.f x ^ 2 = ∫ (a : XX n), … - ∑ i, u.f a * (u.f a / ‖(cn i).L a‖) + …
  congr 1; ext x
  --> x : Fin n → Space
  --> ⊢ … = 1 / 2 * ∑ i, dd i u.f x * dd i u.f x - ∑ i, u.f x * (u.f x / ‖(cn i).L x‖) + t * ∑ i, ∑ i_1 < i, u.f x * (u.f x / ‖x i - x i_1‖)
  simp only [kinetic, inPotential, Fintype.sum_prod_type, dd, vN, ee, cnL, div_eq_mul_inv, ← sum_mul, ← mul_sum, ← sq]; /-> ⊢ (∑ i, ∑ i_1, (fderiv ℝ u.f x) (Pi.single i (EuclideanSpace.single i_1 1)) ^ 2) * (2 * 1)⁻¹ + (t * (1 * ∑ i, ∑ i_1 < i, ‖x i - x i_1‖⁻¹) + -1 * ∑ i, ‖x i‖⁻¹) * u.f x ^ 2 = 1 * 2⁻¹ * ∑ x_1, ∑ x_2, (fderiv ℝ u.f x) (Pi.single x_1 (EuclideanSpace.single x_2 1)) ^ 2 - u.f x * (u.f x * ∑ i, ‖x i‖⁻¹) + t * (u.f x * (u.f x * ∑ i, ∑ i_1 < i, ‖x i - x i_1‖⁻¹)) -/ ring
lemma ground (up t) (L : ℝ) (h : ∀ u : HH (XX n), Anti (spn up) u.f → L * nn u u ≤ hN u u + t * vf u u) (u : HH (XX n)) (a : Anti (spn up) u.f) (p : 0 < nn u u) :
    L ≤ (inPotential n up t fun r => -1 / ‖r‖).groundEnergy ∧ (inPotential n up t fun r => -1 / ‖r‖).groundEnergy * nn u u ≤ hN u u + t * vf u u := by
  set S := inPotential n up t fun r => -1 / ‖r‖
  --> ⊢ L ≤ S.groundEnergy ∧ S.groundEnergy * (nn u) u ≤ (hN u) u + t * (vf u) u
  have N (u : HH (XX n)) : ∫ x, u x ^ 2 = nn u u := by simp [nn_eq, ip, sq]
  have lb : L ∈ lowerBounds (S.energy '' {ψ | S.IsState ψ}) := by
    rintro _ ⟨f,⟨a,b,c,d⟩,rfl⟩
    --> f : (Fin n → Space) → ℝ;  a : ContDiff ℝ (↑⊤) f;  b : HasCompactSupport f;  c : S.Allowed f
    --> d : ∫ (x : Fin n → Space), f x ^ 2 = 1  ⊢ L ≤ S.energy f
    have := h (Test.hh ⟨a,b⟩) ((pauli_iff _ _).1 c)
    --> this : L * (nn (Test.hh ⋯)) (Test.hh ⋯) ≤ (hN (Test.hh ⋯)) (Test.hh ⋯) + t * (vf (Test.hh ⋯)) (Test.hh ⋯)
    rwa [← energy_eq up, (N _).symm.trans (show ∫ x, (Test.hh ⟨a,b⟩).f x ^ 2 = 1 from d), mul_one] at this
  have K E (hE : E ∈ lowerBounds (S.energy '' {ψ | S.IsState ψ})) : E * nn u u ≤ hN u u + t * vf u u := by
    rw [← PA_fix _ a]
    --> ⊢ E * (nn ((PA (spn up)) u)) ((PA (spn up)) u) ≤ (hN ((PA (spn up)) u)) ((PA (spn up)) u) + t * (vf ((PA (spn up)) u)) ((PA (spn up)) u)
    refine closure_minimal (t := PA (spn up) ⁻¹' {u | E * nn u u ≤ hN u u + t * vf u u}) (fun w hw => ?_) ((isClosed_le (by fun_prop) (by fun_prop)).preimage (PA _).continuous) (dense_test u)
    --> w : HH (XX n);  hw : w ∈ ↑(TS (XX n))
    --> ⊢ w ∈ ⇑(PA (spn up)) ⁻¹' {u | E * (nn u) u ≤ (hN u) u + t * (vf u) u}
    have T : PA (spn up) w ∈ TS (XX n) := by rw [PA_eq]; /-> ⊢ nu (spn up) • ∑ σ, sgn ↑σ • (pm ↑σ) w ∈ TS (XX n) -/ exact Submodule.smul_mem _ _ (Submodule.sum_mem _ fun σ _ => Submodule.smul_mem _ _ (pm_test _ hw))
    have A := PA_anti (spn up) w
    --> A : Anti (spn up) ((PA (spn up)) w).f
    simp only [Set.mem_preimage, Set.mem_setOf_eq]
    --> ⊢ E * (nn ((PA (spn up)) w)) ((PA (spn up)) w) ≤ (hN ((PA (spn up)) w)) ((PA (spn up)) w) + t * (vf ((PA (spn up)) w)) ((PA (spn up)) w)
    generalize PA (spn up) w = v at *
    --> v : HH (XX n);  T : v ∈ TS (XX n);  A : Anti (spn up) v.f  ⊢ E * (nn v) v ≤ (hN v) v + t * (vf v) v
    by_cases z : v = 0; /-> z : v = 0 -/ simp [z]
    --> z : ¬v = 0
    have p := Real.sqrt_pos.2 (nn_pos v z); have s := Real.sq_sqrt (nn_nn v)
    --> p : 0 < √((nn v) v);  s : √((nn v) v) ^ 2 = (nn v) v
    generalize √(nn v v) = r at *
    --> r : ℝ;  p : 0 < r;  s : r ^ 2 = (nn v) v
    have T := Submodule.smul_mem _ r⁻¹ T
    --> T : r⁻¹ • v ∈ TS (XX n)
    have := hE ⟨(r⁻¹ • v).f, ⟨T.1, T.2, (pauli_iff _ _).2 fun i j a b x => by simp [A i j a b], by rw [N]; simp [← s]; field_simp⟩, energy_eq _ _ _⟩
    --> this : E ≤ (hN (r⁻¹ • v)) (r⁻¹ • v) + t * (vf (r⁻¹ • v)) (r⁻¹ • v)
    simp at this; rw [← s]; field_simp at this; /-> this : E * r ^ 2 ≤ (hN v) v + t * (vf v) v  ⊢ E * r ^ 2 ≤ (hN v) v + t * (vf v) v -/ linarith
  refine ⟨le_csInf ?_ lb, K _ fun _ => csInf_le ⟨L,lb⟩⟩
  --> ⊢ (S.energy '' {ψ | S.IsState ψ}).Nonempty
  by_contra e
  --> e : ¬(S.energy '' {ψ | S.IsState ψ}).Nonempty  ⊢ False
  have := K ((hN u u + t * vf u u + 1) / nn u u) (by simp [Set.not_nonempty_iff_eq_empty.1 e])
  --> this : ((hN u) u + t * (vf u) u + 1) / (nn u) u * (nn u) u ≤ (hN u) u + t * (vf u) u
  rw [div_mul_cancel₀ _ p.ne'] at this; /-> this : (hN u) u + t * (vf u) u + 1 ≤ (hN u) u + t * (vf u) u -/ linarith
lemma expansion (up) {o : Fin n → Fin 5} (B : Function.Bijective fun i => (spn up i, o i)) (i0 : Fin n) {lo hi : ℝ} (l0 : 0 ≤ lo) (h : ∀ᶠ F in FF O, lo ≤ F.MP ∧ F.MP ≤ hi)
    (E : ℝ → ℝ) (hE : ∀ t, (inPotential n up t fun r => -1 / ‖r‖).groundEnergy = E t) :
    ∃ M e, lo ≤ M ∧ M ≤ hi ∧ Tendsto (fun t => (E t - E 0 - t*e)/t^2) (𝓝[>] 0) (𝓝 (-M)) := by
  let S := {M | ∀ᶠ F in FF O, F.MP ≤ M}
  have s1 : hi ∈ S := h.mono fun _ h => h.2
  have s2 : ∀ M ∈ S, lo ≤ M := fun M m => let ⟨_,a,b⟩ := (h.and m).exists; a.1.trans b
  set e := E1 O (spn up) o
  have np := nu_pos (spn (n := n) up)
  --> np : 0 < nu (spn up)
  have K (F : Frame O) : ∃ A C : ℝ, ∀ M ∈ S, ∀ t, 0 ≤ t → 0 < 1-15*t*e → EZ O o + t*e - t^2*(M/(1-15*t*e)) ≤ E t ∧ E t ≤ EZ O o + t*e + t^2 * ((t*C - nu (spn (n := n) up) * F.MP) / (nu (spn (n := n) up) + t^2*A)) := by
    obtain ⟨A,C,a,b⟩ := (frame_main F B i0).2
    --> A C : ℝ;  a : 0 ≤ A
    --> b : ∀ (t : ℝ), ∃ u, Anti (spn up) u.f ∧ (nn u) u = nu (spn up) + t ^ 2 * A ∧ (hN u) u + t * (vf u) u = (EZ O o + t * E1 O (spn up) o) * (nn u) u + t ^ 2 * (t * C - nu (spn up) * F.MP)
    refine ⟨A,C,fun M m t t0 t1 => ?_⟩
    --> M : ℝ;  m : M ∈ S;  t : ℝ;  t0 : 0 ≤ t;  t1 : 0 < 1 - 15 * t * e
    obtain ⟨u,u1,u2,u3⟩ := b t
    --> u : HH (XX n);  u1 : Anti (spn up) u.f;  u2 : (nn u) u = nu (spn up) + t ^ 2 * A
    --> u3 : (hN u) u + t * (vf u) u = (EZ O o + t * E1 O (spn up) o) * (nn u) u + t ^ 2 * (t * C - nu (spn up) * F.MP)
    have p : 0 < nn u u := by rw [u2]; /-> ⊢ 0 < nu (spn up) + t ^ 2 * A -/ positivity
    have := ground up t (EZ O o + t*e - t^2*(M/(1-15*t*e))) (fun w a => by
      --> w : HH (XX n);  a : Anti (spn up) w.f
      --> ⊢ (EZ O o + t * e - t ^ 2 * (M / (1 - 15 * t * e))) * (nn w) w ≤ (hN w) w + t * (vf w) w
      obtain ⟨c,hc⟩ := approx O w
      --> c : (F : Frame O) → (Fin n → Lb F.m) → ℝ;  hc : Tendsto (fun F => F.T (c F)) (FF O) (𝓝 w)
      rw [← PA_fix _ a]
      --> ⊢ … * (nn ((PA (spn up)) w)) ((PA (spn up)) w) ≤ (hN ((PA (spn up)) w)) ((PA (spn up)) w) + t * (vf ((PA (spn up)) w)) ((PA (spn up)) w)
      exact IsClosed.mem_of_tendsto (s := {u : HH (XX n) | (EZ O o + t*e - t^2*(M/(1-15*t*e))) * nn u u ≤ hN u u + t * vf u u}) (isClosed_le (by fun_prop) (by fun_prop)) (((PA (spn up)).continuous.tendsto _).comp hc)
        (Eventually.mono m fun F hF => (frame_main F B i0).1 (c F) t t0 t1 M (l0.trans (s2 M m)) hF _ rfl)) u u1 p
    --> this : EZ O o + t * e - t ^ 2 * (M / (1 - 15 * t * e)) ≤ (inPotential n up t fun r => -1 / ‖r‖).groundEnergy ∧ (inPotential n up t fun r => -1 / ‖r‖).groundEnergy * (nn u) u ≤ (hN u) u + t * (vf u) u
    rw [hE, u3] at this; refine ⟨this.1, ?_⟩
    --> this : … ≤ E t ∧ E t * (nn u) u ≤ (EZ O o + t * E1 O (spn up) o) * (nn u) u + t ^ 2 * (t * C - nu (spn up) * F.MP)
    --> ⊢ E t ≤ EZ O o + t * e + t ^ 2 * ((t * C - nu (spn up) * F.MP) / (nu (spn up) + t ^ 2 * A))
    rw [← u2]; field_simp; /-> ⊢ E t * (nn u) u ≤ (EZ O o + t * e) * (nn u) u + t ^ 2 * (t * C - nu (spn up) * F.MP) -/ linarith [this.2]
  obtain ⟨F0,-⟩ := h.exists
  --> F0 : Frame O
  obtain ⟨_,_,K0⟩ := K F0
  --> K0 : ∀ M ∈ S, ∀ (t : ℝ), 0 ≤ t → 0 < 1 - 15 * t * e → EZ O o + t * e - t ^ 2 * (M / (1 - 15 * t * e)) ≤ E t ∧ E t ≤ EZ O o + t * e + t ^ 2 * ((t * w✝ - nu (spn up) * F0.MP) / (nu (spn up) + t ^ 2 * w✝¹))
  have z : E 0 = EZ O o := by have := K0 hi s1 0 le_rfl (by simp); /-> this : EZ O o + 0 * e - 0 ^ 2 * (hi / (1 - 15 * 0 * e)) ≤ E 0 ∧ E 0 ≤ EZ O o + 0 * e + 0 ^ 2 * ((0 * w✝ - nu (spn up) * F0.MP) / (nu (spn up) + 0 ^ 2 * w✝¹)) -/ linarith [this.1, this.2]
  have ev {f : ℝ → ℝ} (h : ContinuousAt f 0) : Tendsto f (𝓝[>] 0) (𝓝 (f 0)) := h.continuousWithinAt
  have θ := (ev (f := fun t => 1-15*t*e) (by fun_prop)).eventually_const_lt (u := 0) (by simp)
  --> θ : ∀ᶠ (a : ℝ) in 𝓝[>] 0, 0 < 1 - 15 * a * e
  refine ⟨sInf S, e, le_csInf ⟨_,s1⟩ s2, csInf_le ⟨_,s2⟩ s1, tendsto_order.2 ⟨fun a ha => ?_, fun a ha => ?_⟩⟩
  --> a : ℝ;  ha : a < -sInf S  ⊢ ∀ᶠ (b : ℝ) in 𝓝[>] 0, a < (E b - E 0 - b * e) / b ^ 2
  · obtain ⟨M,m,l⟩ := exists_lt_of_csInf_lt ⟨_,s1⟩ (lt_neg.1 ha)
    --> M : ℝ;  m : M ∈ S;  l : M < -a
    filter_upwards [θ, self_mem_nhdsWithin, (ev (f := fun t => -(M/(1-15*t*e))) (by fun_prop (disch := simp))).eventually_const_lt (show a < _ by simp; linarith)] with t a (b : 0 < t) c
    --> ha : a✝ < -sInf S;  l : M < -a✝;  t : ℝ;  a : 0 < 1 - 15 * t * e;  b : 0 < t
    --> c : a✝ < -(M / (1 - 15 * t * e))  ⊢ a✝ < (E t - E 0 - t * e) / t ^ 2
    refine c.trans_le ?_; rw [le_div_iff₀ (by positivity)]; /-> ⊢ -(M / (1 - 15 * t * e)) * t ^ 2 ≤ E t - E 0 - t * e -/ linarith [(K0 M m t b.le a).1]
  --> a : ℝ;  ha : a > -sInf S  ⊢ ∀ᶠ (b : ℝ) in 𝓝[>] 0, (E b - E 0 - b * e) / b ^ 2 < a
  · obtain ⟨F,l⟩ : ∃ F : Frame O, -a < F.MP := by
      by_contra! c; /-> c : ∀ (F : Frame O), F.MP ≤ -a  ⊢ False -/ linarith [csInf_le ⟨_,s2⟩ (show -a ∈ S from .of_forall c)]
    obtain ⟨A,C,K⟩ := K F
    --> A C : ℝ
    --> K : ∀ M ∈ S, ∀ (t : ℝ), 0 ≤ t → 0 < 1 - 15 * t * e → EZ O o + t * e - t ^ 2 * (M / (1 - 15 * t * e)) ≤ E t ∧ E t ≤ EZ O o + t * e + t ^ 2 * ((t * C - nu (spn up) * F.MP) / (nu (spn up) + t ^ 2 * A))
    filter_upwards [θ, self_mem_nhdsWithin, (ev (f := fun t => (t*C - nu (spn (n := n) up) * F.MP) / (nu (spn (n := n) up) + t^2*A)) (by fun_prop (disch := simp [np.ne']))).eventually_lt_const (show _ < a by simp [neg_div, np.ne']; linarith)] with t a (b : 0 < t) c
    --> ha : a✝ > -sInf S;  l : -a✝ < F.MP;  t : ℝ;  a : 0 < 1 - 15 * t * e;  b : 0 < t
    --> c : (t * C - nu (spn up) * F.MP) / (nu (spn up) + t ^ 2 * A) < a✝  ⊢ (E t - E 0 - t * e) / t ^ 2 < a✝
    refine lt_of_le_of_lt ?_ c; rw [div_le_iff₀ (by positivity)]; /-> ⊢ E t - E 0 - t * e ≤ (t * C - nu (spn up) * F.MP) / (nu (spn up) + t ^ 2 * A) * t ^ 2 -/ linarith [(K hi s1 t b.le a).2]
theorem many {lo hi : ℝ} (l0 : 0 ≤ lo) (h : ∀ᶠ F in FF O, lo ≤ F.MP ∧ F.MP ≤ hi) : -hi ≤ quantity ∧ quantity ≤ -lo := by
  obtain ⟨M,e,a,b,c⟩ := expansion (n := 10) 5 (o := fun i => Fin.ofNat 5 i.val) (by decide) 0 l0 h scaledEnergy fun _ => rfl
  --> M e : ℝ;  a : lo ≤ M;  b : M ≤ hi
  --> c : Tendsto (fun t => (scaledEnergy t - scaledEnergy 0 - t * e) / t ^ 2) (𝓝[>] 0) (𝓝 (-M))
  have t : Tendsto (fun t : ℝ => 2*t) (𝓝[>] 0) (𝓝[>] 0) := tendsto_nhdsWithin_iff.2 ⟨tendsto_nhdsWithin_of_tendsto_nhds (Continuous.tendsto' (by fun_prop) _ _ (by simp)), eventually_nhdsWithin_of_forall (by simp)⟩
  have : quantity = 2 * -M - -M := ((((c.comp t).const_mul 2).sub c).congr fun t => by simp only [Function.comp]; ring).liminf_eq
  constructor <;> linarith
end

/-! ## Residual bounds for single and pair excitations -/
section
open Filter Topology
abbrev X2 := XX 2
lemma mp2 : MeasurePreserving (fun z : Space × Space => (![z.1,z.2] : X2)) (volume.prod volume) volume := (volume_preserving_finTwoArrow Space).symm
lemma int2 (f : X2 → ℝ) : ∫ x, f x = ∫ z : Space × Space, f ![z.1,z.2] ∂volume.prod volume := ((volume_preserving_finTwoArrow Space).symm.integral_comp' f).symm
def tp (a b : Space → ℝ) (x : X2) : ℝ := a (x 0) * b (x 1)
def ct (a : Space → ℝ) (A : X2 → ℝ) (y : Space) : ℝ := ∫ x, a x * A ![x,y]
def sw (A : X2 → ℝ) (x : X2) : ℝ := A (x ∘ Equiv.swap 0 1)
section
variable {a b c d : Space → ℝ} {A B : X2 → ℝ}
lemma tp_l2 (ha : L2 a) (hb : L2 b) : L2 (tp a b) := by unfold tp; /-> ⊢ L2 fun x => a (x 0) * b (x 1) -/ simpa using l2prod (f := ![a,b]) (by simp [Fin.forall_fin_two, ha, hb])
lemma tp_ip : ip (tp a b) (tp c d) = ip a c * ip b d := by unfold tp; /-> ⊢ (ip (fun x => a (x 0) * b (x 1)) fun x => c (x 0) * d (x 1)) = ip a c * ip b d -/ simpa using ipprod ![a,b] ![c,d]
lemma sw_l2 (h : L2 A) : L2 (sw A) := h.comp_measurePreserving (mp_perm _)
lemma slice (h : L2 A) : ∀ᵐ y, L2 fun x => A ![x,y] := by
  have h := h.comp_measurePreserving mp2
  --> h : MemLp (A ∘ fun z => ![z.1, z.2]) 2 (volume.prod volume)
  filter_upwards [h.integrable_sq.prod_left_ae, h.1.prodMk_right] with y a b using (memLp_two_iff_integrable_sq b).2 a
lemma ct_l2 (ha : L2 a) (hA : L2 A) : L2 (ct a A) := by
  have h := hA.comp_measurePreserving mp2
  --> h : MemLp (A ∘ fun z => ![z.1, z.2]) 2 (volume.prod volume)
  have m : AEStronglyMeasurable (ct a A) volume := (ha.1.comp_fst.mul h.1).prod_swap.integral_prod_right'
  refine (memLp_two_iff_integrable_sq m).2 ((h.integrable_sq.integral_prod_right.const_mul (ip a a)).mono' (m.pow 2) ?_)
  --> ⊢ ∀ᵐ (a_1 : Space), ‖ct a A a_1 ^ 2‖ ≤ ip a a * ∫ (x : Space), (A ∘ fun z => ![z.1, z.2]) (x, a_1) ^ 2
  filter_upwards [slice hA] with y s
  --> y : Space;  s : L2 fun x => A ![x, y]
  --> ⊢ ‖ct a A y ^ 2‖ ≤ ip a a * ∫ (x : Space), (A ∘ fun z => ![z.1, z.2]) (x, y) ^ 2
  have := real_inner_mul_inner_self_le (ha.toLp _) (s.toLp _)
  --> this : inner ℝ (MemLp.toLp a ha) (MemLp.toLp (fun x => A ![x, y]) s) * inner ℝ (MemLp.toLp a ha) (MemLp.toLp (fun x => A ![x, y]) s) ≤ inner ℝ (MemLp.toLp a ha) (MemLp.toLp a ha) * inner ℝ (MemLp.toLp (fun x => A ![x, y]) s) (MemLp.toLp (fun x => A ![x, y]) s)
  rw [ip_inner _ _ ha.coeFn_toLp s.coeFn_toLp, ip_inner _ _ ha.coeFn_toLp ha.coeFn_toLp, ip_inner _ _ s.coeFn_toLp s.coeFn_toLp] at this
  --> this : ((ip a fun x => A ![x, y]) * ip a fun x => A ![x, y]) ≤ ip a a * ip (fun x => A ![x, y]) fun x => A ![x, y]
  simpa [ip, ct, sq] using this
lemma ct_ip (ha : L2 a) (hb : L2 b) (hA : L2 A) : ip b (ct a A) = ip (tp a b) A := by
  rw [ip, ip, int2]; refine Eq.trans ?_ (integral_prod_symm _ (mp2.integrable_comp_of_integrable (imul (tp_l2 ha hb) hA))).symm
  --> ⊢ ∫ (x : Space), b x * ct a A x = ∫ (y : Space) (x : Space), ((fun x => tp a b x * A x) ∘ fun z => ![z.1, z.2]) (x, y)
  simp [ct, tp, ← integral_const_mul, mul_assoc, mul_left_comm]
lemma cs_ip (ha : L2 a) (hb : L2 b) (hA : L2 A) : ip b (ct a (sw A)) = ip (tp b a) A := by
  rw [ct_ip ha hb (sw_l2 hA), ip, ip, eq_comm, ← int_perm (Equiv.swap 0 1)]; /-> ⊢ ∫ (x : XX 2), tp b a (x ∘ ⇑(Equiv.swap 0 1)) * A (x ∘ ⇑(Equiv.swap 0 1)) = ∫ (x : X2), tp a b x * sw A x -/ simp [tp, sw, mul_comm]
end
variable (O : Orb)
def QI (f g : Space → ℝ) := ip f g - ∑ c, ip (O.φ c) f * ip (O.φ c) g
def QQ (A B : X2 → ℝ) := ip A B - ∑ c, ip (ct (O.φ c) (sw A)) (ct (O.φ c) (sw B)) - ∑ c, QI O (ct (O.φ c) A) (ct (O.φ c) B)
variable {O} (F : Frame O)
def Frame.S1 (E : ℝ) (f : Space → ℝ) := ∑ p, ip (F.v p) f ^ 2 / (F.w p - E)
def Frame.me (p q) (f : X2 → ℝ) := ip (tp (F.v p) (F.v q)) f
def Frame.S2 (E : ℝ) (f : X2 → ℝ) := ∑ p, ∑ q, F.me p q f ^ 2 / (F.w p + F.w q - E)
variable (O) in
def Enc (S : Frame O → ℝ) (J δ : ℝ) : Prop := ∃ j : Frame O → ℝ, Tendsto j (FF O) (𝓝 J) ∧ ∀ᶠ F in FF O, 0 ≤ S F + j F ∧ S F + j F ≤ δ
lemma Enc.add {S T J K d e} (a : Enc O S J d) (b : Enc O T K e) : Enc O (fun F => S F + T F) (J+K) (d+e) := by
  obtain ⟨j,a,c⟩ := a; obtain ⟨k,b,d⟩ := b
  --> j : Frame O → ℝ;  a : Tendsto j (FF O) (𝓝 J)
  --> c : ∀ᶠ (F : Frame O) in FF O, 0 ≤ S F + j F ∧ S F + j F ≤ d✝;  k : Frame O → ℝ
  --> b : Tendsto k (FF O) (𝓝 K);  d : ∀ᶠ (F : Frame O) in FF O, 0 ≤ T F + k F ∧ T F + k F ≤ e
  --> ⊢ Enc O (fun F => S F + T F) (J + K) (d✝ + e)
  exact ⟨_, a.add b, (c.and d).mono fun F ⟨⟨_,_⟩,_,_⟩ => by constructor <;> linarith⟩
lemma Enc.smul {S J d} (a : Enc O S J d) {t : ℝ} (h : 0 ≤ t) : Enc O (fun F => t * S F) (t*J) (t*d) := by
  obtain ⟨j,a,c⟩ := a
  --> j : Frame O → ℝ;  a : Tendsto j (FF O) (𝓝 J)
  --> c : ∀ᶠ (F : Frame O) in FF O, 0 ≤ S F + j F ∧ S F + j F ≤ d
  exact ⟨_, a.const_mul t, c.mono fun F ⟨_,_⟩ => by constructor <;> nlinarith⟩
lemma Enc.cg {S J K d e} (a : Enc O S J d) (h : J = K) (l : d ≤ e) : Enc O S K e := let ⟨j,a,c⟩ := a; ⟨j, h ▸ a, c.mono fun _ h => ⟨h.1, h.2.trans l⟩⟩
lemma Enc.sum {ι} (s : Finset ι) {S : ι → Frame O → ℝ} {J d : ι → ℝ} (a : ∀ i ∈ s, Enc O (S i) (J i) (d i)) : Enc O (fun F => ∑ i ∈ s, S i F) (∑ i ∈ s, J i) (∑ i ∈ s, d i) := by
  classical
  induction s using Finset.induction with
  --> a : ∀ i ∈ ∅, Enc O (S i) (J i) (d i)  ⊢ Enc O (fun F => ∑ i ∈ ∅, S i F) (∑ i ∈ ∅, J i) (∑ i ∈ ∅, d i)
  | empty => exact ⟨_, tendsto_const_nhds, by simp⟩
  --> i : ι;  h : i ∉ s
  --> ih : (∀ i ∈ s, Enc O (S i) (J i) (d i)) → Enc O (fun F => ∑ i ∈ s, S i F) (∑ i ∈ s, J i) (∑ i ∈ s, d i)
  --> a : ∀ i_1 ∈ insert i s, Enc O (S i_1) (J i_1) (d i_1)
  --> ⊢ Enc O (fun F => ∑ i ∈ insert i s, S i F) (∑ i ∈ insert i s, J i) (∑ i ∈ insert i s, d i)
  | insert i s h ih => simp only [sum_insert h]; /-> ⊢ Enc O (fun F => S i F + ∑ i ∈ s, S i F) (J i + ∑ i ∈ s, J i) (d i + ∑ i ∈ s, d i) -/ exact (a i (by simp)).add (ih fun j h => a j (by simp [h]))
lemma Enc.fin {J d lo hi} (a : Enc O Frame.MP J d) (l : 0 ≤ lo) (b : J < -lo) (c : -hi < J - d) : -hi ≤ quantity ∧ quantity ≤ -lo := by
  obtain ⟨j,a,e⟩ := a
  --> j : Frame O → ℝ;  a : Tendsto j (FF O) (𝓝 J)
  --> e : ∀ᶠ (F : Frame O) in FF O, 0 ≤ F.MP + j F ∧ F.MP + j F ≤ d
  refine many (O := O) l ?_
  --> ⊢ ∀ᶠ (F : Frame O) in FF O, lo ≤ F.MP ∧ F.MP ≤ hi
  filter_upwards [e, a.eventually_lt_const b, a.eventually_const_lt (lt_sub_iff_add_lt.1 c)] with F ⟨_,_⟩ _ _
  --> F : Frame O;  left✝ : 0 ≤ F.MP + j F;  right✝ : F.MP + j F ≤ d;  a✝¹ : j F < -lo;  a✝ : -hi + d < j F
  constructor <;> linarith
lemma single {E : ℝ} (hE : E ≤ -1/8) {u g f} (w : Wk (h1 - E • nn) u g) (hf : L2 f) :
    Enc O (·.S1 E f) (QI O u fun x => g x + 2 * f x) (15 * QI O (fun x => g x + f x) fun x => g x + f x) := by
  obtain ⟨u,rfl,hg,w⟩ := w
  --> u : HH Space;  hg : L2 g;  w : ∀ (a : HH Space), ((h1 - E • nn) a) u = ip a.f g
  --> ⊢ Enc O (fun x => x.S1 E f) (QI O u.f fun x => g x + 2 * f x) …
  refine ⟨_, tendsto_const_nhds, (ev_mem u).mono fun F m => ?_⟩
  --> F : Frame O;  m : u ∈ F.sp
  --> ⊢ (0 ≤ (fun x => x.S1 E f) F + QI O u.f fun x => g x + 2 * f x) ∧ ((fun x => x.S1 E f) F + QI O u.f fun x => g x + 2 * f x) ≤ 15 * …
  obtain ⟨c,e⟩ := (Submodule.mem_span_range_iff_exists_fun ℝ).1 m
  --> c : Lb F.m → ℝ;  e : ∑ i, c i • F.e i = u
  have hB := l2add hg (hf.const_mul 2); have hr := l2add hg hf
  --> hB : L2 fun x => g x + 2 * f x;  hr : L2 fun x => g x + f x
  have a i : ip (O.φ i) u = c (.inl i) := by rw [← nn_eq, ← F.el, ← e]; /-> ⊢ (nn (F.e (Sum.inl i))) (∑ i, c i • F.e i) = c (Sum.inl i) -/ simp [-Frame.el, -Fintype.sum_sum_type, F.on]
  have b p : ip (F.v p) g = (F.w p - E) * c (.inr p) := by
    rw [← w, ← F.er, ← e]; simp [-Frame.er, -Fintype.sum_sum_type, F.on, F.eg, mul_sub]; /-> ⊢ c (Sum.inr p) * F.w p - c (Sum.inr p) * E = (F.w p - E) * c (Sum.inr p) -/ ring
  have p p : 5/72 ≤ F.w p - E := by linarith [F.gap p]
  have : F.S1 E f + QI O u (fun x => g x + 2 * f x) = F.S1 E fun x => g x + f x := by
    simp only [QI, a]; rw [← pr_eq hB u, ← e]
    --> ⊢ F.S1 E f + ((pr (fun x => g x + 2 * f x) hB) (∑ i, c i • F.e i) - ∑ x, c (Sum.inl x) * ip (O.φ x).f fun x => g x + 2 * f x) = F.S1 E fun x => g x + f x
    simp only [map_sum, map_smul]; simp [pr_eq, Frame.S1, ← sum_add_distrib]
    --> ⊢ ∑ x, (ip (F.v x).f f ^ 2 / (F.w x - E) + c (Sum.inr x) * ip (F.v x).f fun x => g x + 2 * f x) = ∑ p, (ip (F.v p).f fun x => g x + f x) ^ 2 / (F.w p - E)
    congr! 1 with q; rw [ip_add (F.v q).l2 hg (hf.const_mul 2), ip_add (F.v q).l2 hg hf, ip_smul, b]
    --> q : Fin F.m;  a✝ : q ∈ univ
    --> ⊢ ip (F.v q).f f ^ 2 / (F.w q - E) + c (Sum.inr q) * ((F.w q - E) * c (Sum.inr q) + 2 * ip (F.v q).f f) = ((F.w q - E) * c (Sum.inr q) + ip (F.v q).f f) ^ 2 / (F.w q - E)
    have : F.w q - E ≠ 0 := by linarith [p q]
    field_simp; /-> ⊢ ip (F.v q).f f ^ 2 + (F.w q - E) * c (Sum.inr q) * ((F.w q - E) * c (Sum.inr q) + ip (F.v q).f f * 2) = … -/ ring
  beta_reduce; rw [this]; refine ⟨sum_nonneg fun q _ => div_nonneg (sq_nonneg _) (by linarith [p q]), ?_⟩
  --> ⊢ (F.S1 E fun x => g x + f x) ≤ 15 * QI O (fun x => g x + f x) fun x => g x + f x
  generalize (fun x => g x + f x) = r at *
  --> r : Space → ℝ;  hr : L2 r;  this : (F.S1 E f + QI O u.f fun x => g x + 2 * f x) = F.S1 E r
  --> ⊢ F.S1 E r ≤ 15 * QI O r r
  have on : Orthonormal ℝ fun i => jl none (F.e i) := orthonormal_iff_ite.2 fun i j => (ip_inner _ _ (jl_ae _ _) (jl_ae _ _)).trans ((nn_eq _ _).symm.trans (F.on i j))
  have B := on.sum_inner_products_le (hr.toLp _) (s := univ)
  --> B : ∑ i, ‖inner ℝ ((jl none) (F.e i)) (MemLp.toLp r hr)‖ ^ 2 ≤ ‖MemLp.toLp r hr‖ ^ 2
  rw [ip_norm _ hr.coeFn_toLp] at B
  --> B : ∑ i, ‖inner ℝ ((jl none) (F.e i)) (MemLp.toLp r hr)‖ ^ 2 ≤ ip r r
  simp [fun a => ip_inner _ _ (jl_ae none a) hr.coeFn_toLp, jf] at B
  --> B : ∑ a₁, ip (O.φ a₁).f r ^ 2 + ∑ a₂, ip (F.v a₂).f r ^ 2 ≤ ip r r
  have : F.S1 E r ≤ 15 * ∑ p, ip (F.v p) r ^ 2 := by
    rw [mul_sum]; refine sum_le_sum fun q _ => ?_; grw [← p q]; /-> q : Fin F.m;  x✝ : q ∈ univ  ⊢ ip (F.v q).f r ^ 2 / (5 / 72) ≤ 15 * ip (F.v q).f r ^ 2 -/ linarith [sq_nonneg (ip (F.v q) r)]
  simp only [QI, ← sq]; /-> ⊢ F.S1 E r ≤ 15 * (ip r r - ∑ x, ip (O.φ x).f r ^ 2) -/ linarith
lemma sum2 {Y} [Fintype Y] (f : (Fin 2 → Y) → ℝ) : ∑ m, f m = ∑ p, ∑ q, f ![p,q] := by
  rw [← (finTwoArrowEquiv Y).symm.sum_comp, Fintype.sum_prod_type]; /-> ⊢ ∑ x, ∑ y, f ((finTwoArrowEquiv Y).symm (x, y)) = ∑ p, ∑ q, f ![p, q] -/ rfl
lemma tens2 (f : Fin 2 → H) : (tens f).f = tp (f 0) (f 1) := by ext; /-> x✝ : XX 2  ⊢ (tens f).f x✝ = tp (f 0).f (f 1).f x✝ -/ simp [tens_ap, tp]
lemma cn_le (i : Fin 2) (a : HH X2) : cou (cn i) a a ≤ (∑ k, kk (i,k) a a) / 4 + 4 * nn a a := by
  obtain ⟨p,q⟩ := hardy (cn i) a
  --> p : L2 fun x => a.f x / ‖(cn i).L x‖
  --> q : (ip (fun x => a.f x / ‖(cn i).L x‖) fun x => a.f x / ‖(cn i).L x‖) ≤ 4 * ∑ a_1, ip (dd ((cn i).k a_1) a.f) (dd ((cn i).k a_1) a.f)
  have := integral_mono (imul a.l2 p) (((imul p p).const_mul (1/16)).fun_add ((imul a.l2 a.l2).const_mul 4)) fun x => by dsimp only; /-> x : X2  ⊢ a.f x * (a.f x / ‖(cn i).L x‖) ≤ 1 / 16 * (a.f x / ‖(cn i).L x‖ * (a.f x / ‖(cn i).L x‖)) + 4 * (a.f x * a.f x) -/ linarith [sq_nonneg (a x / ‖(cn i).L x‖ - 8 * a x)]
  --> this : ∫ (x : X2), a.f x * (a.f x / ‖(cn i).L x‖) ≤ ∫ (x : X2), 1 / 16 * (a.f x / ‖(cn i).L x‖ * (a.f x / ‖(cn i).L x‖)) + 4 * (a.f x * a.f x)
  rw [integral_add ((imul p p).const_mul _) ((imul a.l2 a.l2).const_mul 4), integral_const_mul, integral_const_mul] at this
  --> this : … ≤ (1 / 16 * ∫ (a_1 : XX 2), a.f a_1 / ‖(cn i).L a_1‖ * (a.f a_1 / ‖(cn i).L a_1‖)) + 4 * ∫ (a_1 : XX 2), a.f a_1 * a.f a_1
  simp only [cou_eq, nn_eq, kk_eq, ip, show ∀ k, (cn i).k k = (i,k) from fun _ => rfl] at q ⊢; /-> q : ∫ (x : XX 2), a.f x / ‖(cn i).L x‖ * (a.f x / ‖(cn i).L x‖) ≤ 4 * ∑ a_1, ∫ (x : XX 2), dd (i, a_1) a.f x * dd (i, a_1) a.f x  ⊢ ∫ (x : XX 2), a.f x * (a.f x / ‖(cn i).L x‖) ≤ (∑ k, ∫ (x : X2), dd (i, k) a.f x * dd (i, k) a.f x) / 4 + 4 * ∫ (x : X2), a.f x * a.f x -/ linarith
def ms (x : X2) : ℝ := ‖x 0‖ * ‖x 1‖ * ‖x 0 - x 1‖
lemma U2 {x : X2} (h : x ∈ Geo.U) : 0 < ‖x 0‖ ∧ 0 < ‖x 1‖ ∧ 0 < ‖x 0 - x 1‖ := ⟨norm_pos_iff.2 (h.1 0), norm_pos_iff.2 (h.1 1), norm_pos_iff.2 (h.2 0 1 (by simp))⟩
lemma dual (a : HH X2) {r} (hr : L2 r) (I : Integrable fun x => r x^2 * (ms x / (‖x 0‖+‖x 1‖))) : 2 * ip a r ≤ kin a a / 114 + 912 * ∫ x, r x^2 * (ms x / (‖x 0‖+‖x 1‖)) := by
  let c : Fin 4 → Cen X2 := ![cn 0, cn 1, cp 0 1 (by simp), cp 1 0 (by simp)]
  have J i := imul (hardy (c i) a).1 (hardy (c i) a).1
  --> J : ∀ (i : Fin 4), Integrable (fun x => a.f x / ‖(c i).L x‖ * (a.f x / ‖(c i).L x‖)) volume
  have K := (integrable_finsetSum univ fun i _ => J i).const_mul (1/1824)
  --> K : Integrable (fun x => 1 / 1824 * ∑ i, a.f x / ‖(c i).L x‖ * (a.f x / ‖(c i).L x‖)) volume
  have := integral_mono_ae ((imul a.l2 hr).const_mul 2) (K.fun_add (I.const_mul 912)) (aeU.mono fun x h => by
    --> x : X2;  h : x ∈ Geo.U
    --> ⊢ (fun x => 2 * (a.f x * r x)) x ≤ (fun i => 1 / 1824 * ∑ i_1, a.f i / ‖(c i_1).L i‖ * (a.f i / ‖(c i_1).L i‖) + 912 * (r i ^ 2 * (ms i / (‖i 0‖ + ‖i 1‖)))) x
    obtain ⟨p,q,s⟩ := U2 h
    --> p : 0 < ‖x 0‖;  q : 0 < ‖x 1‖;  s : 0 < ‖x 0 - x 1‖
    simp [Fin.sum_univ_four, c, norm_sub_rev (x 1), ms]
    --> ⊢ 2 * (a.f x * r x) ≤ 1824⁻¹ * (a.f x / ‖x 0‖ * (a.f x / ‖x 0‖) + a.f x / ‖x 1‖ * (a.f x / ‖x 1‖) + a.f x / ‖x 0 - x 1‖ * (a.f x / ‖x 0 - x 1‖) + a.f x / ‖x 0 - x 1‖ * (a.f x / ‖x 0 - x 1‖)) + 912 * (r x ^ 2 * (‖x 0‖ * ‖x 1‖ * ‖x 0 - x 1‖ / (‖x 0‖ + ‖x 1‖)))
    generalize ‖x 0‖ = A, ‖x 1‖ = B, ‖x 0 - x 1‖ = C at *
    --> A B C : ℝ;  p : 0 < A;  q : 0 < B;  s : 0 < C
    --> ⊢ 2 * (a.f x * r x) ≤ 1824⁻¹ * (a.f x / A * (a.f x / A) + a.f x / B * (a.f x / B) + a.f x / C * (a.f x / C) + a.f x / C * (a.f x / C)) + 912 * (r x ^ 2 * (A * B * C / (A + B)))
    rw [← sub_nonneg]
    --> ⊢ 0 ≤ … - 2 * (a.f x * r x)
    refine LE.le.trans_eq (by positivity : 0 ≤ ((a x/A-a x/C)^2+(a x/B-a x/C)^2)/1824 + (a x*(A+B) - 912*r x*A*B*C)^2/(912*A*B*C*(A+B))) ?_
    --> ⊢ ((a.f x / A - a.f x / C) ^ 2 + (a.f x / B - a.f x / C) ^ 2) / 1824 + (a.f x * (A + B) - 912 * r x * A * B * C) ^ 2 / (912 * A * B * C * (A + B)) = …
    field_simp; /-> ⊢ a.f x ^ 2 * ((C - A) ^ 2 * B ^ 2 + A ^ 2 * (C - B) ^ 2) * (A + B) * 912 + A * C * B * 1824 * (a.f x * (A + B) - A * C * B * 912 * r x) ^ 2 = 912 * (a.f x ^ 2 * (A + B) * (C ^ 2 * (B ^ 2 + A ^ 2) + A ^ 2 * B ^ 2 + A ^ 2 * B ^ 2) + A ^ 3 * C ^ 3 * B ^ 3 * 1824 * 912 * r x ^ 2 - a.f x * A ^ 2 * C ^ 2 * B ^ 2 * 1824 * (A + B) * r x * 2) -/ ring)
  --> this : ∫ (x : X2), 2 * (a.f x * r x) ≤ ∫ (x : X2), 1 / 1824 * ∑ i, a.f x / ‖(c i).L x‖ * (a.f x / ‖(c i).L x‖) + 912 * (r x ^ 2 * (ms x / (‖x 0‖ + ‖x 1‖)))
  rw [integral_add K (I.const_mul _), integral_const_mul, integral_const_mul, integral_const_mul, integral_finsetSum _ fun i _ => J i] at this
  --> this : 2 * ∫ (a_1 : X2), a.f a_1 * r a_1 ≤ (1 / 1824 * ∑ i, ∫ (a_1 : X2), a.f a_1 / ‖(c i).L a_1‖ * (a.f a_1 / ‖(c i).L a_1‖)) + 912 * ∫ (a : X2), r a ^ 2 * (ms a / (‖a 0‖ + ‖a 1‖))
  have s := sum_le_sum fun i (_ : i ∈ univ) => (hardy (c i) a).2
  --> s : (∑ i, ip (fun x => a.f x / ‖(c i).L x‖) fun x => a.f x / ‖(c i).L x‖) ≤ ∑ i, 4 * ∑ a_1, ip (dd ((c i).k a_1) a.f) (dd ((c i).k a_1) a.f)
  have t : ∑ i, 4 * ∑ k, ip (dd ((c i).k k) a.f) (dd ((c i).k k) a.f) = 16 * kin a a := by simp [Fin.sum_univ_four, c, cn, cp, kin_eq, kk_eq, Fintype.sum_prod_type]; /-> ⊢ 4 * ∑ k, ip (dd (0, k) a.f) (dd (0, k) a.f) + 4 * ∑ k, ip (dd (1, k) a.f) (dd (1, k) a.f) + 4 * ∑ k, ip (dd (0, k) a.f) (dd (0, k) a.f) + 4 * ∑ k, ip (dd (1, k) a.f) (dd (1, k) a.f) = 16 * (2⁻¹ * (∑ k, ip (dd (0, k) a.f) (dd (0, k) a.f) + ∑ k, ip (dd (1, k) a.f) (dd (1, k) a.f))) -/ ring
  rw [t] at s; simp only [ip] at s ⊢; /-> s : ∑ i, ∫ (x : X2), a.f x / ‖(c i).L x‖ * (a.f x / ‖(c i).L x‖) ≤ 16 * (kin a) a  ⊢ 2 * ∫ (x : X2), a.f x * r x ≤ (kin a) a / 114 + 912 * ∫ (x : X2), r x ^ 2 * (ms x / (‖x 0‖ + ‖x 1‖)) -/ linarith
lemma virt {E : ℝ} (hE : E ≤ -1/4) {f} (hf : L2 f) : ∃ a : HH X2, (∀ g, L2 g → ip a g = ∑ p, ∑ q, F.me p q f * F.me p q g / (F.w p + F.w q - E)) ∧
    (∀ c, hN a (F.T c) - E * nn a (F.T c) = ∑ p, ∑ q, c ![.inr p, .inr q] * F.me p q f) ∧ nn a a ≤ 7.2 * ip a f ∧ kin a a ≤ 114 * ip a f := by
  have P p q : 5/36 ≤ F.w p + F.w q - E := by linarith [F.gap p, F.gap q]
  have Z p q : F.w p + F.w q - E ≠ 0 := by linarith [P p q]
  let d (m : Fin 2 → Lb F.m) : ℝ := (m 0).elim (fun _ => 0) fun p => (m 1).elim (fun _ => 0) fun q => F.me p q f / (F.w p + F.w q - E)
  have A g (h : L2 g) : ip (F.T d) g = ∑ p, ∑ q, F.me p q f * F.me p q g / (F.w p + F.w q - E) := by
    rw [← pr_eq h]; simp only [F.T_eq, map_sum, map_smul]; /-> ⊢ ∑ x, d x • (pr g h) (tens fun i => F.e (x i)) = ∑ p, ∑ q, F.me p q f * F.me p q g / (F.w p + F.w q - E) -/ simp [sum2, d, pr_eq, tens2, Frame.me, div_mul_eq_mul_div]
  have B c : hN (F.T d) (F.T c) - E * nn (F.T d) (F.T c) = ∑ p, ∑ q, c ![.inr p, .inr q] * F.me p q f := by
    rw [F.hT, F.nnT, mul_sum, ← sum_sub_distrib]; simp [-sum_sub_distrib, sum2, d]; congr! 2 with p _ q; have := Z p q; /-> p : Fin F.m;  a✝¹ : p ∈ univ;  q : Fin F.m;  a✝ : q ∈ univ;  this : F.w p + F.w q - E ≠ 0  ⊢ F.me p q f / (F.w p + F.w q - E) * c ![Sum.inr p, Sum.inr q] * (F.w p + F.w q) - E * (F.me p q f / (F.w p + F.w q - E) * c ![Sum.inr p, Sum.inr q]) = … -/ field_simp
  have C : nn (F.T d) (F.T d) ≤ 7.2 * ip (F.T d) f := by
    rw [A f hf, F.nnT]; simp [sum2, d, mul_sum]; refine sum_le_sum fun p _ => sum_le_sum fun q _ => ?_
    --> p : Fin F.m;  x✝¹ : p ∈ univ;  q : Fin F.m;  x✝ : q ∈ univ
    --> ⊢ F.me p q f / (F.w p + F.w q - E) * (F.me p q f / (F.w p + F.w q - E)) ≤ 7.2 * (F.me p q f * F.me p q f / (F.w p + F.w q - E))
    have := P p q; generalize F.w p + F.w q - E = t at *
    --> t : ℝ;  this : 5 / 36 ≤ t  ⊢ F.me p q f / t * (F.me p q f / t) ≤ 7.2 * (F.me p q f * F.me p q f / t)
    have : 0 < t := by linarith
    field_simp; /-> ⊢ F.me p q f ^ 2 ≤ F.me p q f ^ 2 * t * 7.2 -/ nlinarith [sq_nonneg (F.me p q f)]
  refine ⟨_,A,B,C,?_⟩
  --> ⊢ (kin (F.T d)) (F.T d) ≤ 114 * ip (F.T d).f f
  have D := (B d).trans (show _ = ip (F.T d) f by rw [A f hf]; /-> ⊢ ∑ p, ∑ q, d ![Sum.inr p, Sum.inr q] * F.me p q f = ∑ p, ∑ q, F.me p q f * F.me p q f / (F.w p + F.w q - E) -/ simp [d, div_mul_eq_mul_div])
  --> D : (hN (F.T d)) (F.T d) - E * (nn (F.T d)) (F.T d) = ip (F.T d).f f
  generalize F.T d = a at *
  --> a : HH (XX 2)
  --> A : ∀ (g : XX 2 → ℝ), L2 g → ip a.f g = ∑ p, ∑ q, F.me p q f * F.me p q g / (F.w p + F.w q - E)
  --> B : ∀ (c : (Fin 2 → Lb F.m) → ℝ), (hN a) (F.T c) - E * (nn a) (F.T c) = …
  --> C : (nn a) a ≤ 7.2 * ip a.f f;  D : (hN a) a - E * (nn a) a = ip a.f f  ⊢ (kin a) a ≤ 114 * ip a.f f
  have := kin_eq a a
  --> this : (kin a) a = 1 / 2 * ∑ k, ((kk k) a) a
  simp only [hN_eq, Fintype.sum_prod_type, Fin.sum_univ_two] at D this
  --> D : (kin a) a - (((cou (cn 0)) a) a + ((cou (cn 1)) a) a) - E * (nn a) a = ip a.f f
  --> this : (kin a) a = 1 / 2 * (∑ y, ((kk (0, y)) a) a + ∑ y, ((kk (1, y)) a) a)
  linarith [cn_le 0 a, cn_le 1 a, nn_nn a, mul_le_mul_of_nonneg_right hE (nn_nn a)]
variable (O) in
lemma QQ_clm {B} (h : L2 B) : ∃ L : HH X2 →L[ℝ] ℝ, (∀ u, L u = QQ O u B) ∧ ∀ (F : Frame O) c, L (F.T c) = ∑ p, ∑ q, c ![.inr p, .inr q] * F.me p q B := by
  have o c := (O.φ c).l2
  --> o : ∀ (c : Fin 5), L2 (O.φ c).f
  have a c := ct_l2 (o c) h; have b c := ct_l2 (o c) (sw_l2 h)
  --> a : ∀ (c : Fin 5), L2 (ct (O.φ c).f B);  b : ∀ (c : Fin 5), L2 (ct (O.φ c).f (sw B))
  refine ⟨pr B h - ∑ c, pr _ (tp_l2 (b c) (o c)) - ∑ c, (pr _ (tp_l2 (o c) (a c)) - ∑ d, ip (O.φ d) (ct (O.φ c) B) • pr _ (tp_l2 (o c) (o d))), fun u => ?_, fun F c => ?_⟩
  --> u : HH X2
  --> ⊢ (pr B h - ∑ c, pr (tp (ct (O.φ c).f (sw B)) (O.φ c).f) ⋯ - ∑ c, (pr (tp (O.φ c).f (ct (O.φ c).f B)) ⋯ - ∑ d, ip (O.φ d).f (ct (O.φ c).f B) • pr (tp (O.φ c).f (O.φ d).f) ⋯)) u = QQ O u.f B
  · simp [pr_eq, QQ, QI, ip_comm u.f (tp _ _), ip_comm (ct _ u.f) (ct _ B), ip_comm (ct _ (sw u.f)) (ct _ (sw B)), ct_ip (o _) (a _) u.l2, cs_ip (o _) (b _) u.l2, ct_ip (o _) (o _) u.l2, mul_comm]
  --> F : Frame O;  c : (Fin 2 → Lb F.m) → ℝ
  --> ⊢ (pr B h - ∑ c, pr (tp (ct (O.φ c).f (sw B)) (O.φ c).f) ⋯ - ∑ c, (pr (tp (O.φ c).f (ct (O.φ c).f B)) ⋯ - ∑ d, ip (O.φ d).f (ct (O.φ c).f B) • pr (tp (O.φ c).f (O.φ d).f) ⋯)) (F.T c) = …
  · simp only [F.T_eq, map_sum, map_smul]
    --> ⊢ ∑ x, c x • … (tens fun i => F.e (x i)) = …
    simp [sum2, pr_eq, tens2, tp_ip, ← nn_eq, O.on, F.ov, fun a b : H => ct_ip a.l2 b.l2 h, fun a b : H => cs_ip a.l2 b.l2 h, Frame.me]
lemma pair {E : ℝ} (hE : E ≤ -1/4) {u g f r : X2 → ℝ} (w : Wk (hN - E • nn) u g) (hf : L2 f) (hr : L2 r) (N : ∀ (F : Frame O) p q, F.me p q r = F.me p q g + F.me p q f)
    (I : Integrable fun x => r x^2 * (ms x / (‖x 0‖+‖x 1‖))) : Enc O (·.S2 E f) (QQ O u fun x => g x + 2 * f x) (912 * ∫ x, r x^2 * (ms x / (‖x 0‖+‖x 1‖))) := by
  obtain ⟨u,rfl,hg,w⟩ := w
  --> u : HH X2;  hg : L2 g;  w : ∀ (a : HH X2), ((hN - E • nn) a) u = ip a.f g
  --> ⊢ Enc O (fun x => x.S2 E f) (QQ O u.f fun x => g x + 2 * f x) …
  have hB := l2add hg (hf.const_mul 2)
  --> hB : L2 fun x => g x + 2 * f x
  obtain ⟨c,hc⟩ := approx O u
  --> c : (F : Frame O) → (Fin 2 → Lb F.m) → ℝ;  hc : Tendsto (fun F => F.T (c F)) (FF O) (𝓝 u)
  obtain ⟨L,l1,l2⟩ := QQ_clm O hB
  --> L : HH X2 →L[ℝ] ℝ;  l1 : ∀ (u : HH X2), L u = QQ O u.f fun x => g x + 2 * f x
  --> l2 : ∀ (F : Frame O) (c : (Fin 2 → Lb F.m) → ℝ), L (F.T c) = ∑ p, ∑ q, c ![Sum.inr p, Sum.inr q] * F.me p q fun x => g x + 2 * f x
  choose a a1 a2 a3 a4 using fun F : Frame O => virt F hE hB
  --> a : Frame O → HH X2
  --> a1 : ∀ (F : Frame O) (g_1 : X2 → ℝ), L2 g_1 → ip (a F).f g_1 = ∑ p, ∑ q, (F.me p q fun x => g x + 2 * f x) * F.me p q g_1 / (F.w p + F.w q - E)
  --> a2 : ∀ (F : Frame O) (c : (Fin 2 → Lb F.m) → ℝ), (hN (a F)) (F.T c) - E * (nn (a F)) (F.T c) = ∑ p, ∑ q, c ![Sum.inr p, Sum.inr q] * F.me p q fun x => g x + 2 * f x
  --> a3 : ∀ (F : Frame O), (nn (a F)) (a F) ≤ 7.2 * ip (a F).f fun x => g x + 2 * f x
  --> a4 : ∀ (F : Frame O), (kin (a F)) (a F) ≤ 114 * ip (a F).f fun x => g x + 2 * f x
  have bd F : ‖a F‖ ≤ 240 * ‖pr _ hB‖ := by
    have n := (a F).norm_sq; simp only [← nn_eq, ← kk_eq] at n
    --> n : ‖a F‖ ^ 2 = (nn (a F)) (a F) + ∑ x, ((kk x) (a F)) (a F)
    have p := (le_abs_self _).trans ((pr _ hB).le_opNorm (a F)); rw [pr_eq] at p
    --> p : (ip (a F).f fun x => g x + 2 * f x) ≤ ‖pr (fun x => g x + 2 * f x) hB‖ * ‖a F‖
    have : ‖a F‖^2 ≤ 240 * ‖pr _ hB‖ * ‖a F‖ := by linarith [a3 F, a4 F, nn_nn (a F), kin_eq (a F) (a F)]
    --> this : ‖a F‖ ^ 2 ≤ 240 * ‖pr (fun x => g x + 2 * f x) hB‖ * ‖a F‖
    clear * - this; nlinarith [norm_nonneg (pr _ hB), norm_nonneg (a F)]
  --> bd : ∀ (F : Frame O), ‖a F‖ ≤ 240 * ‖pr (fun x => g x + 2 * f x) hB‖
  let K : Form (HH X2) := hN - E • nn
  have z : Tendsto (fun F => K (a F) (F.T (c F) - u)) (FF O) (𝓝 0) := squeeze_zero_norm (fun F => K.le_of_opNorm₂_le_of_le le_rfl (bd F) le_rfl) (by simpa using (tendsto_iff_norm_sub_tendsto_zero.1 hc).const_mul (‖K‖ * (240 * ‖pr _ hB‖)))
  refine ⟨fun F => ip (a F) g, ?_, .of_forall fun F => ?_⟩
  --> ⊢ Tendsto (fun F => ip (a F).f g) (FF O) (𝓝 (QQ O u.f fun x => g x + 2 * f x))
  · rw [← l1, ← sub_zero (L u)]
    --> ⊢ Tendsto (fun F => ip (a F).f g) (FF O) (𝓝 (L u - 0))
    refine (((L.continuous.tendsto u).comp hc).sub z).congr fun F => ?_
    --> F : Frame O  ⊢ (⇑L ∘ fun F => F.T (c F)) F - (K (a F)) (F.T (c F) - u) = ip (a F).f g
    simp only [Function.comp, l2, ← a2, ← w]; simp [K]; /-> ⊢ (hN (a F)) (F.T (c F)) - E * (nn (a F)) (F.T (c F)) - ((hN (a F)) (F.T (c F)) - (hN (a F)) u - E * ((nn (a F)) (F.T (c F)) - (nn (a F)) u)) = (hN (a F)) u - E * (nn (a F)) u -/ ring
  --> F : Frame O
  --> ⊢ 0 ≤ (fun x => x.S2 E f) F + (fun F => ip (a F).f g) F ∧ (fun x => x.S2 E f) F + (fun F => ip (a F).f g) F ≤ 912 * …
  · obtain ⟨b,b1,-,b3,b4⟩ := virt F hE hr
    --> b : HH X2
    --> b1 : ∀ (g : X2 → ℝ), L2 g → ip b.f g = ∑ p, ∑ q, F.me p q r * F.me p q g / (F.w p + F.w q - E)
    --> b3 : (nn b) b ≤ 7.2 * ip b.f r;  b4 : (kin b) b ≤ 114 * ip b.f r
    have : F.S2 E f + ip (a F) g = ip b r := by
      simp only [a1 F g hg, b1 r hr, Frame.S2, ← sum_add_distrib, N]; congr! 2 with p _ q
      --> p : Fin F.m;  a✝¹ : p ∈ univ;  q : Fin F.m;  a✝ : q ∈ univ
      --> ⊢ F.me p q f ^ 2 / (F.w p + F.w q - E) + (F.me p q fun x => g x + 2 * f x) * F.me p q g / (F.w p + F.w q - E) = (F.me p q g + F.me p q f) * (F.me p q g + F.me p q f) / (F.w p + F.w q - E)
      simp only [Frame.me, ip_add (tp_l2 (F.v p).l2 (F.v q).l2) hg (hf.const_mul 2), ip_smul]; /-> ⊢ ip (tp (F.v p).f (F.v q).f) f ^ 2 / (F.w p + F.w q - E) + (ip (tp (F.v p).f (F.v q).f) g + 2 * ip (tp (F.v p).f (F.v q).f) f) * ip (tp (F.v p).f (F.v q).f) g / (F.w p + F.w q - E) = (ip (tp (F.v p).f (F.v q).f) g + ip (tp (F.v p).f (F.v q).f) f) * (ip (tp (F.v p).f (F.v q).f) g + ip (tp (F.v p).f (F.v q).f) f) / (F.w p + F.w q - E) -/ ring
    beta_reduce; /-> ⊢ 0 ≤ F.S2 E f + ip (a F).f g ∧ F.S2 E f + ip (a F).f g ≤ 912 * ∫ (x : X2), r x ^ 2 * (ms x / (‖x 0‖ + ‖x 1‖)) -/ constructor <;> linarith [nn_nn b, dual b hr I]
end

/-! ## Perimetric coordinates and finite parts -/
section
open Filter Topology Real
open scoped ENNReal
section
variable {X Y : Type} [MeasurableSpace X] [MeasurableSpace Y] {μ : Measure X} {ν : Measure Y} {f g : X → ℝ} {a b : ℝ}
def HasI (μ : Measure X) (f : X → ℝ) (a : ℝ) : Prop := Integrable f μ ∧ ∫ x, f x ∂μ = a
lemma HasI.ae (h : HasI μ f a) (e : ∀ᵐ x ∂μ, f x = g x) (v : a = b) : HasI μ g b := ⟨h.1.congr e, (integral_congr_ae e).symm.trans (h.2.trans v)⟩
lemma HasI.cg (h : HasI μ f a) (e : ∀ x, f x = g x) (v : a = b) : HasI μ g b := h.ae (ae_of_all _ e) v
lemma HasI.add (h : HasI μ f a) (k : HasI μ g b) : HasI μ (fun x => f x + g x) (a+b) := ⟨h.1.add k.1, by rw [integral_add h.1 k.1, h.2, k.2]⟩
lemma HasI.smul (h : HasI μ f a) (c : ℝ) : HasI μ (fun x => c * f x) (c*a) := ⟨h.1.const_mul c, by rw [integral_const_mul, h.2]⟩
lemma HasI.sum {ι} (s : Finset ι) {f : ι → X → ℝ} {a : ι → ℝ} (h : ∀ i ∈ s, HasI μ (f i) (a i)) : HasI μ (fun x => ∑ i ∈ s, f i x) (∑ i ∈ s, a i) :=
  ⟨integrable_finsetSum _ fun i m => (h i m).1, (integral_finsetSum _ fun i m => (h i m).1).trans (sum_congr rfl fun i m => (h i m).2)⟩
lemma HasI.prod [SFinite μ] [SFinite ν] {g : Y → ℝ} (h : HasI μ f a) (k : HasI ν g b) : HasI (μ.prod ν) (fun x => f x.1 * g x.2) (a*b) := ⟨h.1.mul_prod k.1, by rw [integral_prod_mul, h.2, k.2]⟩
lemma HasI.ind {s} (m : MeasurableSet s) (h : HasI (μ.restrict s) f a) : HasI μ (s.indicator f) a := ⟨(integrable_indicator_iff m).2 h.1, (integral_indicator m).trans h.2⟩
lemma push {φ : X → Y} {w : Y → ℝ} (h : ∀ F : Y → ℝ≥0∞, Measurable F → ∫⁻ x, F (φ x) ∂μ = ∫⁻ y, .ofReal (w y) * F y ∂ν) (m : Measurable φ) (n : Measurable w) (p : ∀ y, 0 ≤ w y)
    (F : Y → ℝ) (k : Measurable F) : HasI μ (fun x => F (φ x)) a ↔ HasI ν (fun y => w y * F y) a := by
  have e : μ.map φ = ν.withDensity fun y => .ofReal (w y) := Measure.ext_of_lintegral _ fun F k => by
    --> k✝ : Measurable F✝;  F : Y → ℝ≥0∞
    --> ⊢ ∫⁻ (a : Y), F a ∂Measure.map φ μ = ∫⁻ (a : Y), F a ∂ν.withDensity fun y => ENNReal.ofReal (w y)
    rw [lintegral_map k m, h F k, lintegral_withDensity_eq_lintegral_mul _ (by fun_prop) k]; /-> ⊢ ∫⁻ (y : Y), ENNReal.ofReal (w y) * F y ∂ν = ∫⁻ (a : Y), ((fun y => ENNReal.ofReal (w y)) * F) a ∂ν -/ rfl
  refine and_congr ((integrable_map_measure k.aestronglyMeasurable m.aemeasurable).symm.trans ?_) ?_
  --> ⊢ Integrable F (Measure.map φ μ) ↔ Integrable (fun y => w y * F y) ν
  · rw [e, integrable_withDensity_iff_integrable_smul' (by fun_prop) (by simp)]; /-> ⊢ Integrable (fun x => (ENNReal.ofReal (w x)).toReal • F x) ν ↔ Integrable (fun y => w y * F y) ν -/ simp [p]
  --> ⊢ ∫ (x : X), (fun x => F (φ x)) x ∂μ = a ↔ ∫ (x : Y), (fun y => w y * F y) x ∂ν = a
  · rw [← integral_map m.aemeasurable k.aestronglyMeasurable, e, integral_withDensity_eq_integral_toReal_smul (by fun_prop) (by simp)]; /-> ⊢ ∫ (x : Y), (ENNReal.ofReal (w x)).toReal • F x ∂ν = a ↔ ∫ (x : Y), (fun y => w y * F y) x ∂ν = a -/ simp [p]
end
abbrev RP : Measure ℝ := volume.restrict (Set.Ioi 0)
lemma HasI.on {f g a b} (h : HasI RP f a) (e : ∀ x, 0 < x → f x = g x) (v : a = b) : HasI RP g b := h.ae (ae_restrict_of_forall_mem measurableSet_Ioi e) v
def hv (t : ℝ) : ℝ := if 0 < t then 1 else 0
@[fun_prop] lemma hv_m : Measurable hv := Measurable.ite measurableSet_Ioi measurable_const measurable_const
lemma hv_nn (t) : 0 ≤ hv t := by unfold hv; /-> ⊢ 0 ≤ if 0 < t then 1 else 0 -/ positivity
lemma LI_hv (w : ℝ → ℝ) (F : ℝ → ℝ≥0∞) : ∫⁻ t, .ofReal (hv t * w t) * F t = ∫⁻ t in Set.Ioi 0, .ofReal (w t) * F t := by
  rw [← lintegral_indicator measurableSet_Ioi]; congr 1; ext t; /-> t : ℝ  ⊢ ENNReal.ofReal (hv t * w t) * F t = (Set.Ioi 0).indicator (fun t => ENNReal.ofReal (w t) * F t) t -/ by_cases h : 0 < t <;> simp [hv, h]
lemma sq_sub (G : ℝ → ℝ≥0∞) (z : ∀ t ≤ 0, G t = 0) : ∫⁻ t, G t = ∫⁻ r, .ofReal (hv r * (2*r)) * G (r^2) := by
  rw [LI_hv, ← lintegral_image_eq_lintegral_deriv_mul_of_monotoneOn (f := fun r => r^2) measurableSet_Ioi (fun r _ => by simpa using (hasDerivAt_pow 2 r).hasDerivWithinAt) (fun a h b _ l => pow_le_pow_left₀ (le_of_lt h) l 2), setLIntegral_eq_of_support_subset]
  --> ⊢ Function.support G ⊆ (fun r => r ^ 2) '' Set.Ioi 0
  intro t h; have := not_le.1 (mt (z t) h); /-> t : ℝ;  h : t ∈ Function.support G;  this : 0 < t  ⊢ t ∈ (fun r => r ^ 2) '' Set.Ioi 0 -/ exact ⟨√t, sqrt_pos.2 this, sq_sqrt this.le⟩
lemma aff_sub (a b : ℝ) (h : a ≠ 0) (G : ℝ → ℝ≥0∞) : ∫⁻ t, G t = ∫⁻ r, .ofReal |a| * G (a*r+b) := by
  have := lintegral_image_eq_lintegral_abs_deriv_mul (f := fun r => a*r+b) MeasurableSet.univ (fun r _ => (((hasDerivAt_id r).const_mul a).add_const b).hasDerivWithinAt) (by simp [Set.InjOn, h]) G
  rw [Set.image_univ_of_surjective fun t => ⟨(t-b)/a, by field_simp; ring⟩] at this; simpa using this
lemma om {a : ℝ} (h : 0 ≤ a) (b : ℝ) (F : ℝ≥0∞) : .ofReal a * (.ofReal b * F) = .ofReal (a*b) * F := by rw [ENNReal.ofReal_mul h, mul_assoc]
lemma oin (a : ℝ) (F : ℝ → ℝ≥0∞) : .ofReal a * ∫⁻ t, F t = ∫⁻ t, .ofReal a * F t := (lintegral_const_mul' _ _ (by simp)).symm
lemma h2nn (r : ℝ) : 0 ≤ hv r * (2*r) := by unfold hv; /-> ⊢ 0 ≤ (if 0 < r then 1 else 0) * (2 * r) -/ split <;> linarith
lemma plane (G : ℝ → ℝ≥0∞) (m : Measurable G) : ∫⁻ p : ℝ × ℝ, G (p.1^2+p.2^2) = ∫⁻ t, .ofReal (π * hv t) * G t := by
  rw [← lintegral_comp_polarCoord_symm, sq_sub _ fun t h => by simp [hv, h.not_gt], LI_hv]
  --> ⊢ ∫⁻ (p : ℝ × ℝ) in polarCoord.target, ENNReal.ofReal p.1 • G ((↑polarCoord.symm p).1 ^ 2 + (↑polarCoord.symm p).2 ^ 2) = ∫⁻ (t : ℝ) in Set.Ioi 0, ENNReal.ofReal (2 * t) * (ENNReal.ofReal (π * hv (t ^ 2)) * G (t ^ 2))
  simp only [polarCoord_symm_apply, mul_pow, ← mul_add, cos_sq_add_sin_sq, mul_one, polarCoord_target, smul_eq_mul]
  --> ⊢ ∫⁻ (p : ℝ × ℝ) in Set.Ioi 0 ×ˢ Set.Ioo (-π) π, ENNReal.ofReal p.1 * G (p.1 ^ 2) = …
  rw [Measure.volume_eq_prod, setLIntegral_prod _ (by fun_prop)]
  --> ⊢ ∫⁻ (x : ℝ) in Set.Ioi 0, ∫⁻ (y : ℝ) in Set.Ioo (-π) π, ENNReal.ofReal (x, y).1 * G ((x, y).1 ^ 2) = …
  refine setLIntegral_congr_fun measurableSet_Ioi fun r (h : 0 < r) => ?_
  --> r : ℝ;  h : 0 < r
  --> ⊢ ∫⁻ (y : ℝ) in Set.Ioo (-π) π, ENNReal.ofReal (r, y).1 * G ((r, y).1 ^ 2) = ENNReal.ofReal (2 * r) * (ENNReal.ofReal (π * hv (r ^ 2)) * G (r ^ 2))
  simp [hv, h, ← two_mul]; /-> ⊢ ENNReal.ofReal r * G (r ^ 2) * (2 * ENNReal.ofReal π) = 2 * ENNReal.ofReal r * (ENNReal.ofReal π * G (r ^ 2)) -/ ring
lemma cyl (n : Space) (hn : ‖n‖ = 1) (F : ℝ × ℝ → ℝ≥0∞) (m : Measurable F) : ∫⁻ x : Space, F (‖x‖, inner ℝ x n) = ∫⁻ r, ∫⁻ z, .ofReal (2*π*r*hv r*hv (r^2-z^2)) * F (r,z) := by
  obtain ⟨R,e⟩ : ∃ R : Space ≃ₗᵢ[ℝ] Space, R (ee 0) = n := ⟨_, Submodule.reflection_sub (by simp [ee, hn])⟩
  have M := R.measurePreserving.comp ((PiLp.volume_preserving_toLp (Fin 3)).comp ((volume_preserving_piFinSuccAbove (fun _ : Fin 3 => ℝ) 0).symm.comp ((MeasurePreserving.id volume).prod (volume_preserving_finTwoArrow ℝ).symm)))
  --> M : MeasurePreserving (⇑R ∘ WithLp.toLp 2 ∘ ⇑(MeasurableEquiv.piFinSuccAbove (fun x => ℝ) 0).symm ∘ Prod.map id ⇑MeasurableEquiv.finTwoArrow.symm) (volume.prod volume) volume
  rw [← M.lintegral_comp (by fun_prop)]
  --> ⊢ ∫⁻ (a : ℝ × ℝ × ℝ), F (‖(⇑R ∘ WithLp.toLp 2 ∘ ⇑(MeasurableEquiv.piFinSuccAbove (fun x => ℝ) 0).symm ∘ Prod.map id ⇑MeasurableEquiv.finTwoArrow.symm) a‖, inner ℝ ((⇑R ∘ WithLp.toLp 2 ∘ ⇑(MeasurableEquiv.piFinSuccAbove (fun x => ℝ) 0).symm ∘ Prod.map id ⇑MeasurableEquiv.finTwoArrow.symm) a) n) ∂volume.prod volume = …
  calc _ = ∫⁻ z, ∫⁻ p : ℝ × ℝ, F (√(p.1^2+p.2^2+z^2), z) := by
        rw [lintegral_lintegral (by unfold Function.uncurry; fun_prop)]; congr 1; ext p
        --> p : ℝ × ℝ × ℝ  ⊢ F (‖… p‖, inner ℝ (… p) n) = F (√(p.2.1 ^ 2 + p.2.2 ^ 2 + p.1 ^ 2), p.1)
        simp only [Function.comp, ← e, R.norm_map, R.inner_map_map]; rw [← sqrt_sq (norm_nonneg _), nsq, inn]
        change F (√(p.1^2+p.2.1^2+p.2.2^2), p.1 * _ + _ + _) = _
        --> ⊢ F (√(p.1 ^ 2 + p.2.1 ^ 2 + p.2.2 ^ 2), p.1 * (ee 0).ofLp 0 + (WithLp.toLp 2 (… (Prod.map id (⇑MeasurableEquiv.finTwoArrow.symm) p))).ofLp 1 * (ee 0).ofLp 1 + (WithLp.toLp 2 (… (Prod.map id (⇑MeasurableEquiv.finTwoArrow.symm) p))).ofLp 2 * (ee 0).ofLp 2) = …
        simp [ee_ap, add_rotate (p.1^2)]
    _ = _ := by
        rw [eq_comm, lintegral_lintegral_swap (by unfold Function.uncurry; fun_prop), eq_comm]; congr 1; ext z
        --> z : ℝ
        --> ⊢ ∫⁻ (p : ℝ × ℝ), F (√(p.1 ^ 2 + p.2 ^ 2 + z ^ 2), z) = ∫⁻ (x : ℝ), ENNReal.ofReal (2 * π * x * hv x * hv (x ^ 2 - z ^ 2)) * F (x, z)
        rw [plane (fun t => F (√(t+z^2), z)) (by fun_prop), ← lintegral_sub_right_eq_self _ (z^2), sq_sub _ fun t h => by simp [hv, (h.trans (sq_nonneg z)).not_gt]]
        --> ⊢ ∫⁻ (r : ℝ), ENNReal.ofReal (hv r * (2 * r)) * (ENNReal.ofReal (π * hv (r ^ 2 - z ^ 2)) * F (√(r ^ 2 - z ^ 2 + z ^ 2), z)) = …
        congr 1; ext r; rw [om (h2nn r)]; by_cases h : 0 < r
        --> r : ℝ;  h : 0 < r
        --> ⊢ ENNReal.ofReal (hv r * (2 * r) * (π * hv (r ^ 2 - z ^ 2))) * F (√(r ^ 2 - z ^ 2 + z ^ 2), z) = ENNReal.ofReal (2 * π * r * hv r * hv (r ^ 2 - z ^ 2)) * F (r, z)
        · rw [sub_add_cancel, sqrt_sq h.le]; congr 2; /-> ⊢ hv r * (2 * r) * (π * hv (r ^ 2 - z ^ 2)) = 2 * π * r * hv r * hv (r ^ 2 - z ^ 2) -/ ring
        --> r : ℝ;  h : ¬0 < r
        --> ⊢ ENNReal.ofReal (hv r * (2 * r) * (π * hv (r ^ 2 - z ^ 2))) * F (√(r ^ 2 - z ^ 2 + z ^ 2), z) = ENNReal.ofReal (2 * π * r * hv r * hv (r ^ 2 - z ^ 2)) * F (r, z)
        · simp [hv, h]
def pP (x y : Space) : ℝ := (‖y‖+‖x-y‖-‖x‖)/2
def pQ (x y : Space) : ℝ := (‖x‖+‖x-y‖-‖y‖)/2
def pW (x y : Space) : ℝ := (‖x‖+‖y‖-‖x-y‖)/2
def wg (p q w : ℝ) : ℝ := hv p * hv q * hv w * ((q+w)*(p+w)*(p+q))
lemma wg_nn (p q w) : 0 ≤ wg p q w := by unfold wg hv; /-> ⊢ 0 ≤ (((if 0 < p then 1 else 0) * if 0 < q then 1 else 0) * if 0 < w then 1 else 0) * ((q + w) * (p + w) * (p + q)) -/ split_ifs <;> first | positivity | simp
lemma bip (y : Space) (hy : y ≠ 0) (F : ℝ × ℝ → ℝ≥0∞) (m : Measurable F) : ∫⁻ x : Space, F (pW x y, pQ x y) = ∫⁻ w, ∫⁻ q, .ofReal (4*π/‖y‖^2 * wg (‖y‖-w) q w) * F (w,q) := by
  have p := norm_pos_iff.2 hy
  --> p : 0 < ‖y‖
  have := cyl (‖y‖⁻¹ • y) (norm_smul_inv_norm hy) (fun t => F ((t.1+‖y‖-√(t.1^2-2*‖y‖*t.2+‖y‖^2))/2, (t.1+√(t.1^2-2*‖y‖*t.2+‖y‖^2)-‖y‖)/2)) (by fun_prop)
  have e x : √(‖x‖^2-2*‖y‖*inner ℝ x (‖y‖⁻¹ • y)+‖y‖^2) = ‖x-y‖ := by rw [← sqrt_sq (norm_nonneg (x-y)), norm_sub_sq_real, real_inner_smul_right]; congr 1; /-> ⊢ ‖x‖ ^ 2 - 2 * ‖y‖ * (‖y‖⁻¹ * inner ℝ x y) + ‖y‖ ^ 2 = ‖x‖ ^ 2 - 2 * inner ℝ x y + ‖y‖ ^ 2 -/ field_simp
  simp only [e] at this; refine this.trans ?_; clear this e
  --> ⊢ ∫⁻ (r : ℝ) (z : ℝ), ENNReal.ofReal (2 * π * r * hv r * hv (r ^ 2 - z ^ 2)) * F ((r + ‖y‖ - √(r ^ 2 - 2 * ‖y‖ * z + ‖y‖ ^ 2)) / 2, (r + √(r ^ 2 - 2 * ‖y‖ * z + ‖y‖ ^ 2) - ‖y‖) / 2) = …
  generalize ‖y‖ = r at *
  --> r : ℝ;  p : 0 < r
  --> ⊢ ∫⁻ (r_1 : ℝ) (z : ℝ), ENNReal.ofReal (2 * π * r_1 * hv r_1 * hv (r_1 ^ 2 - z ^ 2)) * F ((r_1 + r - √(r_1 ^ 2 - 2 * r * z + r ^ 2)) / 2, (r_1 + √(r_1 ^ 2 - 2 * r * z + r ^ 2) - r) / 2) = ∫⁻ (w : ℝ) (q : ℝ), ENNReal.ofReal (4 * π / r ^ 2 * wg (r - w) q w) * F (w, q)
  trans ∫⁻ s, ∫⁻ w, .ofReal (4*π/r^2 * wg (r-w) (s-w) w) * F (w,s-w)
  --> ⊢ … = ∫⁻ (s : ℝ) (w : ℝ), ENNReal.ofReal (4 * π / r ^ 2 * wg (r - w) (s - w) w) * F (w, s - w)
  · congr 1; ext s
    --> s : ℝ
    --> ⊢ ∫⁻ (z : ℝ), ENNReal.ofReal (2 * π * s * hv s * hv (s ^ 2 - z ^ 2)) * F ((s + r - √(s ^ 2 - 2 * r * z + r ^ 2)) / 2, (s + √(s ^ 2 - 2 * r * z + r ^ 2) - r) / 2) = ∫⁻ (w : ℝ), …
    have e t : s^2 - (-(1/(2*r))*t+(s^2+r^2)/(2*r))^2 = ((s+r)^2-t)*(t-(s-r)^2)/(4*r^2) := by field_simp; /-> ⊢ (s ^ 2 * 2 ^ 2 * r ^ 2 - (-t + (s ^ 2 + r ^ 2)) ^ 2) * 4 = 2 ^ 2 * ((s + r) ^ 2 - t) * (t - (s - r) ^ 2) -/ ring
    have e2 t : s^2-2*r*(-(1/(2*r))*t+(s^2+r^2)/(2*r))+r^2 = t := by field_simp; /-> ⊢ s ^ 2 - (-t + (s ^ 2 + r ^ 2)) + r ^ 2 = t -/ ring
    have e3 t : hv (t/(4*r^2)) = hv t := by simp [hv, p]
    rw [aff_sub (-(1/(2*r))) ((s^2+r^2)/(2*r)) (by simp [p.ne'])]; simp only [e, e2, e3]
    --> ⊢ ∫⁻ (r_1 : ℝ), ENNReal.ofReal |(-(1 / (2 * r)))| * (ENNReal.ofReal (2 * π * s * hv s * hv (((s + r) ^ 2 - r_1) * (r_1 - (s - r) ^ 2))) * F ((s + r - √r_1) / 2, (s + √r_1 - r) / 2)) = …
    rw [sq_sub _ fun t h => by
      --> t : ℝ;  h : t ≤ 0
      --> ⊢ ENNReal.ofReal |(-(1 / (2 * r)))| * (ENNReal.ofReal (2 * π * s * hv s * hv (((s + r) ^ 2 - t) * (t - (s - r) ^ 2))) * F ((s + r - √t) / 2, (s + √t - r) / 2)) = 0
      have : ((s+r)^2-t)*(t-(s-r)^2) ≤ 0 := mul_nonpos_of_nonneg_of_nonpos (by linarith [sq_nonneg (s+r)]) (by linarith [sq_nonneg (s-r)])
      simp [hv, this.not_gt], aff_sub (-2) (s+r) (by simp)]
    --> ⊢ ∫⁻ (r_1 : ℝ), ENNReal.ofReal |(-2)| * (ENNReal.ofReal (hv (-2 * r_1 + (s + r)) * (2 * (-2 * r_1 + (s + r)))) * (ENNReal.ofReal |(-(1 / (2 * r)))| * (ENNReal.ofReal (2 * π * s * hv s * hv (((s + r) ^ 2 - (-2 * r_1 + (s + r)) ^ 2) * ((-2 * r_1 + (s + r)) ^ 2 - (s - r) ^ 2))) * F ((s + r - √((-2 * r_1 + (s + r)) ^ 2)) / 2, (s + √((-2 * r_1 + (s + r)) ^ 2) - r) / 2)))) = …
    congr 1; ext w
    --> w : ℝ
    --> ⊢ ENNReal.ofReal |(-2)| * (ENNReal.ofReal (hv (-2 * w + (s + r)) * (2 * (-2 * w + (s + r)))) * (ENNReal.ofReal |(-(1 / (2 * r)))| * (ENNReal.ofReal (2 * π * s * hv s * hv (((s + r) ^ 2 - (-2 * w + (s + r)) ^ 2) * ((-2 * w + (s + r)) ^ 2 - (s - r) ^ 2))) * F ((s + r - √((-2 * w + (s + r)) ^ 2)) / 2, (s + √((-2 * w + (s + r)) ^ 2) - r) / 2)))) = …
    rw [om (abs_nonneg _) (2*π*s*_*_), om (h2nn _), om (abs_nonneg _), abs_neg, abs_neg, abs_of_pos (a := 1/(2*r)) (by positivity), abs_two,
      show ((s+r)^2-(-2*w+(s+r))^2)*((-2*w+(s+r))^2-(s-r)^2) = 16*(w*(s+r-w)*((r-w)*(s-w))) by ring]
    --> ⊢ ENNReal.ofReal (2 * (hv (-2 * w + (s + r)) * (2 * (-2 * w + (s + r))) * (1 / (2 * r) * (2 * π * s * hv s * hv (16 * (w * (s + r - w) * ((r - w) * (s - w)))))))) * … = …
    clear e e2 e3
    by_cases h : 0 < r-w ∧ 0 < s-w ∧ 0 < w
    --> h : 0 < r - w ∧ 0 < s - w ∧ 0 < w
    · obtain ⟨a,b,c⟩ := h
      --> a : 0 < r - w;  b : 0 < s - w;  c : 0 < w
      have d : 0 < -2*w+(s+r) := by linarith
      have f : 0 < s := by linarith
      have g : 0 < s+r-w := by linarith
      have H t (h : 0 < t) : hv t = 1 := if_pos h
      simp (disch := first | assumption | positivity) only [wg, H, sqrt_sq]; /-> ⊢ ENNReal.ofReal (2 * (1 * (2 * (-2 * w + (s + r))) * (1 / (2 * r) * (2 * π * s * 1 * 1)))) * F ((s + r - (-2 * w + (s + r))) / 2, (s + (-2 * w + (s + r)) - r) / 2) = ENNReal.ofReal (4 * π / r ^ 2 * (1 * 1 * 1 * ((s - w + w) * (r - w + w) * (r - w + (s - w))))) * F (w, s - w) -/ congr 2 <;> field_simp <;> ring
    --> h : ¬(0 < r - w ∧ 0 < s - w ∧ 0 < w)
    · have : ¬ (0 < -2*w+(s+r) ∧ 0 < s ∧ 0 < 16*(w*(s+r-w)*((r-w)*(s-w)))) := by
        simp only [mul_pos_iff, mul_neg_iff]; grind
      simp only [not_and_or] at h this
      --> h : ¬0 < r - w ∨ ¬0 < s - w ∨ ¬0 < w
      --> this : ¬0 < -2 * w + (s + r) ∨ ¬0 < s ∨ ¬0 < 16 * (w * (s + r - w) * ((r - w) * (s - w)))
      rcases h with h|h|h <;> rcases this with k|k|k <;> simp only [wg, hv, if_neg h, if_neg k] <;> simp
  --> ⊢ ∫⁻ (s : ℝ) (w : ℝ), ENNReal.ofReal (4 * π / r ^ 2 * wg (r - w) (s - w) w) * F (w, s - w) = …
  · rw [lintegral_lintegral_swap (by unfold Function.uncurry wg; fun_prop)]; congr 1; ext w
    --> w : ℝ
    --> ⊢ ∫⁻ (x : ℝ), ENNReal.ofReal (4 * π / r ^ 2 * wg (r - w) (x - w) w) * F (w, x - w) = ∫⁻ (q : ℝ), …
    rw [← lintegral_add_right_eq_self _ w]; /-> ⊢ ∫⁻ (x : ℝ), ENNReal.ofReal (4 * π / r ^ 2 * wg (r - w) (x + w - w) w) * F (w, x + w - w) ∂volume = … -/ simp
lemma arch (n : Space) (hn : ‖n‖ = 1) (F : ℝ × ℝ → ℝ≥0∞) (m : Measurable F) : ∫⁻ x : Space, F (‖x‖, inner ℝ x n / ‖x‖) = ∫⁻ t, .ofReal (2*π*t.1^2) * F t ∂ (RP).prod (volume.restrict (Set.Ioo (-1) 1)) := by
  refine (cyl n hn (fun t => F (t.1, t.2/t.1)) (by fun_prop)).trans ?_
  --> ⊢ ∫⁻ (r : ℝ) (z : ℝ), ENNReal.ofReal (2 * π * r * hv r * hv (r ^ 2 - z ^ 2)) * F ((r, z).1, (r, z).2 / (r, z).1) = …
  rw [lintegral_prod _ (by fun_prop), ← lintegral_indicator measurableSet_Ioi]; congr 1; ext r
  --> r : ℝ
  --> ⊢ ∫⁻ (z : ℝ), … = (Set.Ioi 0).indicator (fun x => ∫⁻ (y : ℝ) in Set.Ioo (-1) 1, ENNReal.ofReal (2 * π * (x, y).1 ^ 2) * F (x, y)) r
  by_cases h : 0 < r; swap; /-> h : ¬0 < r -/ simp [hv, h]
  --> h : 0 < r
  rw [Set.indicator_of_mem (by exact h), ← lintegral_indicator measurableSet_Ioo, aff_sub r 0 h.ne']; congr 1; ext z
  --> z : ℝ
  --> ⊢ ENNReal.ofReal |r| * (ENNReal.ofReal (2 * π * r * hv r * hv (r ^ 2 - (r * z + 0) ^ 2)) * F ((r, r * z + 0).1, (r, r * z + 0).2 / (r, r * z + 0).1)) = (Set.Ioo (-1) 1).indicator (fun y => ENNReal.ofReal (2 * π * (r, y).1 ^ 2) * F (r, y)) z
  rw [om (abs_nonneg _)]
  --> ⊢ ENNReal.ofReal (|r| * …) * … = …
  have : 0 < r^2-(r*z+0)^2 ↔ z ∈ Set.Ioo (-1) 1 := by simp [mul_pow, h, abs_lt]
  simp only [hv, this, if_pos h, Set.indicator, abs_of_pos h]; split_ifs
  --> h✝ : z ∈ Set.Ioo (-1) 1
  --> ⊢ ENNReal.ofReal (r * (2 * π * r * 1 * 1)) * F (r, (r * z + 0) / r) = ENNReal.ofReal (2 * π * r ^ 2) * F (r, z)
  · congr 2; ring; /-> ⊢ (r, (r * z + 0) / r) = (r, z) -/ simp [h.ne']
  --> h✝ : z ∉ Set.Ioo (-1) 1  ⊢ ENNReal.ofReal (r * (2 * π * r * 1 * 0)) * F (r, (r * z + 0) / r) = 0
  · simp
lemma zonal (n : Space) (hn : ‖n‖ = 1) (F : ℝ × ℝ → ℝ) (m : Measurable F) {a} (h : HasI volume (fun x : Space => F (‖x‖, inner ℝ x n / ‖x‖)) a) : HasI RP (fun r => 2*π*r^2 * ∫ z in (-1)..1, F (r,z)) a := by
  have := (push (arch n hn) (by fun_prop) (by fun_prop) (fun _ => by positivity) F m).1 h
  --> this : HasI (RP.prod (volume.restrict (Set.Ioo (-1) 1))) (fun y => 2 * π * y.1 ^ 2 * F y) a
  refine HasI.cg ⟨this.1.integral_prod_left, (integral_prod _ this.1).symm.trans this.2⟩ (fun r => ?_) rfl
  --> r : ℝ
  --> ⊢ ∫ (y : ℝ) in Set.Ioo (-1) 1, 2 * π * (r, y).1 ^ 2 * F (r, y) = 2 * π * r ^ 2 * ∫ (z : ℝ) in -1..1, F (r, z)
  rw [intervalIntegral.integral_of_le (by norm_num), integral_Ioc_eq_integral_Ioo, ← integral_const_mul]
lemma radial (F : ℝ → ℝ) (m : Measurable F) {a} (h : HasI volume (fun x : Space => F ‖x‖) a) : HasI RP (fun r => 4*π*r^2 * F r) a :=
  (zonal (ee 0) (by simp [ee]) (fun t => F t.1) (by fun_prop) h).cg (fun r => by simp; ring) rfl
lemma peri (F : ℝ × ℝ × ℝ → ℝ≥0∞) (m : Measurable F) : ∫⁻ x : XX 2, F (pW (x 0) (x 1), pP (x 0) (x 1), pQ (x 0) (x 1)) = ∫⁻ t, .ofReal (16*π^2 * wg t.2.1 t.2.2 t.1) * F t ∂volume.prod (volume.prod volume) := by
  let G r := ∫⁻ w, ∫⁻ q, .ofReal (4*π/r^2 * wg (r-w) q w) * F (w,r-w,q)
  have mG : Measurable G := by unfold G wg; /-> ⊢ Measurable fun r => ∫⁻ (w : ℝ) (q : ℝ), ENNReal.ofReal (4 * π / r ^ 2 * (hv (r - w) * hv q * hv w * ((q + w) * (r - w + w) * (r - w + q)))) * F (w, r - w, q) -/ fun_prop
  calc _ = ∫⁻ y : Space, G ‖y‖ := by
        rw [← (volume_preserving_finTwoArrow Space).symm.lintegral_comp (by unfold pP pQ pW; /-> ⊢ Measurable fun x => F ((‖x 0‖ + ‖x 1‖ - ‖x 0 - x 1‖) / 2, (‖x 1‖ + ‖x 0 - x 1‖ - ‖x 0‖) / 2, (‖x 0‖ + ‖x 0 - x 1‖ - ‖x 1‖) / 2) -/ fun_prop)]
        --> ⊢ ∫⁻ (a : Space × Space), F (pW (MeasurableEquiv.finTwoArrow.symm a 0) (MeasurableEquiv.finTwoArrow.symm a 1), pP (MeasurableEquiv.finTwoArrow.symm a 0) (MeasurableEquiv.finTwoArrow.symm a 1), pQ (MeasurableEquiv.finTwoArrow.symm a 0) (MeasurableEquiv.finTwoArrow.symm a 1)) = ∫⁻ (y : Space), G ‖y‖
        change ∫⁻ z : Space × Space, F (pW z.1 z.2, pP z.1 z.2, pQ z.1 z.2) ∂volume.prod volume = _
        --> ⊢ ∫⁻ (z : Space × Space), F (pW z.1 z.2, pP z.1 z.2, pQ z.1 z.2) ∂volume.prod volume = ∫⁻ (y : Space), G ‖y‖
        rw [lintegral_prod_symm _ (by unfold pP pQ pW; /-> ⊢ AEMeasurable (fun z => F ((‖z.1‖ + ‖z.2‖ - ‖z.1 - z.2‖) / 2, (‖z.2‖ + ‖z.1 - z.2‖ - ‖z.1‖) / 2, (‖z.1‖ + ‖z.1 - z.2‖ - ‖z.2‖) / 2)) (volume.prod volume) -/ fun_prop)]
        --> ⊢ ∫⁻ (y : Space) (x : Space), F (pW (x, y).1 (x, y).2, pP (x, y).1 (x, y).2, pQ (x, y).1 (x, y).2) = ∫⁻ (y : Space), G ‖y‖
        refine lintegral_congr_ae (aeU.mono fun y h => Eq.trans ?_ (bip y h (fun t => F (t.1,‖y‖-t.1,t.2)) (by fun_prop)))
        --> y : Space;  h : y ∈ Geo.U
        --> ⊢ (fun y => ∫⁻ (x : Space), …) y = ∫⁻ (x : Space), F ((pW x y, pQ x y).1, ‖y‖ - (pW x y, pQ x y).1, (pW x y, pQ x y).2)
        refine lintegral_congr fun x => ?_; simp only [pP, pW]; congr 3; /-> x : Space  ⊢ (‖y‖ + ‖x - y‖ - ‖x‖) / 2 = ‖y‖ - (‖x‖ + ‖y‖ - ‖x - y‖) / 2 -/ ring
    _ = ∫⁻ r, ∫⁻ w, ∫⁻ q, .ofReal (16*π^2 * wg (r-w) q w) * F (w,r-w,q) := by
        refine (arch (ee 0) (by simp [ee]) (fun t => G t.1) (by fun_prop)).trans ?_
        --> ⊢ ∫⁻ (t : ℝ × ℝ), ENNReal.ofReal (2 * π * t.1 ^ 2) * G t.1 ∂ RP.prod (volume.restrict (Set.Ioo (-1) 1)) = …
        rw [lintegral_prod _ (by fun_prop), ← lintegral_indicator measurableSet_Ioi]; congr 1; ext r
        --> r : ℝ
        --> ⊢ (Set.Ioi 0).indicator (fun x => ∫⁻ (y : ℝ) in Set.Ioo (-1) 1, ENNReal.ofReal (2 * π * (x, y).1 ^ 2) * G (x, y).1) r = ∫⁻ (w : ℝ) (q : ℝ), …
        by_cases h : 0 < r
        --> h : 0 < r
        · rw [Set.indicator_of_mem (by exact h)]; simp only [setLIntegral_const, volume_Ioo]; rw [mul_comm]; simp only [G, oin]
          --> ⊢ ∫⁻ (t : ℝ) (t_1 : ℝ), ENNReal.ofReal (1 - -1) * (ENNReal.ofReal (2 * π * r ^ 2) * (ENNReal.ofReal (4 * π / r ^ 2 * wg (r - t) t_1 t) * F (t, r - t, t_1))) = …
          congr! 4; rw [om (by norm_num), om (by norm_num; positivity)]; congr 2; field_simp; /-> ⊢ (1 - -1) * 2 * 4 * wg (r - x✝¹) x✝ x✝¹ = wg (r - x✝¹) x✝ x✝¹ * 16 -/ ring
        --> h : ¬0 < r
        · have z q w : wg (r-w) q w = 0 := by unfold wg hv; /-> ⊢ (((if 0 < r - w then 1 else 0) * if 0 < q then 1 else 0) * if 0 < w then 1 else 0) * ((q + w) * (r - w + w) * (r - w + q)) = 0 -/ split_ifs <;> first | (exfalso; linarith) | simp
          simp [h, z]
    _ = _ := by
        rw [lintegral_lintegral_swap (by apply Measurable.aemeasurable; unfold Function.uncurry wg; fun_prop), lintegral_prod _ (by unfold wg; fun_prop)]; congr 1; ext w
        --> w : ℝ
        --> ⊢ ∫⁻ (x : ℝ) (q : ℝ), ENNReal.ofReal (16 * π ^ 2 * wg (x - w) q w) * F (w, x - w, q) = ∫⁻ (y : ℝ × ℝ), ENNReal.ofReal (16 * π ^ 2 * wg (w, y).2.1 (w, y).2.2 (w, y).1) * F (w, y) ∂volume.prod volume
        rw [← lintegral_add_right_eq_self _ w, lintegral_prod _ (by unfold wg; fun_prop)]; /-> ⊢ ∫⁻ (x : ℝ), ∫⁻ (q : ℝ), ENNReal.ofReal (16 * π ^ 2 * wg (x + w - w) q w) * F (w, x + w - w, q) ∂volume = ∫⁻ (x : ℝ) (y : ℝ), ENNReal.ofReal (16 * π ^ 2 * wg (w, x, y).2.1 (w, x, y).2.2 (w, x, y).1) * F (w, x, y) -/ simp
lemma peri_pos : ∀ᵐ x : XX 2, 0 < pP (x 0) (x 1) ∧ 0 < pQ (x 0) (x 1) ∧ 0 < pW (x 0) (x 1) := by
  have := (peri (fun t => .ofReal (1 - hv t.1 * hv t.2.1 * hv t.2.2)) (by fun_prop)).trans (lintegral_eq_zero_of_ae_eq_zero (ae_of_all _ fun t => by simp only [wg, hv]; /-> t : ℝ × ℝ × ℝ  ⊢ ENNReal.ofReal (16 * π ^ 2 * ((((if 0 < t.2.1 then 1 else 0) * if 0 < t.2.2 then 1 else 0) * if 0 < t.1 then 1 else 0) * ((t.2.2 + t.1) * (t.2.1 + t.1) * (t.2.1 + t.2.2)))) * ENNReal.ofReal (1 - ((if 0 < t.1 then 1 else 0) * if 0 < t.2.1 then 1 else 0) * if 0 < t.2.2 then 1 else 0) = 0 t -/ split_ifs <;> simp))
  --> this : ∫⁻ (x : XX 2), ENNReal.ofReal (1 - hv (pW (x 0) (x 1), pP (x 0) (x 1), pQ (x 0) (x 1)).1 * hv (pW (x 0) (x 1), pP (x 0) (x 1), pQ (x 0) (x 1)).2.1 * hv (pW (x 0) (x 1), pP (x 0) (x 1), pQ (x 0) (x 1)).2.2) = 0
  filter_upwards [(lintegral_eq_zero_iff (by unfold pP pQ pW; fun_prop)).1 this] with x h
  --> x : XX 2
  --> h : ENNReal.ofReal (1 - hv (pW (x 0) (x 1)) * hv (pP (x 0) (x 1)) * hv (pQ (x 0) (x 1))) = 0 x
  simp only [hv] at h; split_ifs at h <;> simp at h; /-> h✝² : 0 < pW (x 0) (x 1);  h✝¹ : 0 < pP (x 0) (x 1);  h✝ : 0 < pQ (x 0) (x 1);  h : True -/ tauto
lemma M3 {f g h : ℝ → ℝ} {a b c} (mf : Measurable f) (mg : Measurable g) (mh : Measurable h) (A : HasI RP f a) (B : HasI RP g b) (C : HasI RP h c) :
    HasI volume (fun x : XX 2 => f (pP (x 0) (x 1)) * g (pQ (x 0) (x 1)) * h (pW (x 0) (x 1)) / (‖x 0‖*‖x 1‖*‖x 0-x 1‖)) (16*π^2*(a*b*c)) := by
  refine ((push peri (by unfold pP pQ pW; fun_prop) (by unfold wg; fun_prop) (fun _ => mul_nonneg (by positivity) (wg_nn _ _ _)) (fun t => f t.2.1 * g t.2.2 * h t.1 / ((t.2.2+t.1)*(t.2.1+t.1)*(t.2.1+t.2.2))) (by fun_prop)).2
    ((((C.ind measurableSet_Ioi).prod ((A.ind measurableSet_Ioi).prod (B.ind measurableSet_Ioi))).smul (16*π^2)).cg (fun t => ?_) rfl)).cg (fun x => ?_) (by ring)
  --> t : ℝ × ℝ × ℝ
  --> ⊢ 16 * π ^ 2 * ((Set.Ioi 0).indicator h t.1 * ((Set.Ioi 0).indicator f t.2.1 * (Set.Ioi 0).indicator g t.2.2)) = 16 * π ^ 2 * wg t.2.1 t.2.2 t.1 * (f t.2.1 * g t.2.2 * h t.1 / ((t.2.2 + t.1) * (t.2.1 + t.1) * (t.2.1 + t.2.2)))
  · simp only [wg, hv, Set.indicator, Set.mem_Ioi]; /-> ⊢ 16 * π ^ 2 * ((if 0 < t.1 then h t.1 else 0) * ((if 0 < t.2.1 then f t.2.1 else 0) * if 0 < t.2.2 then g t.2.2 else 0)) = 16 * π ^ 2 * ((((if 0 < t.2.1 then 1 else 0) * if 0 < t.2.2 then 1 else 0) * if 0 < t.1 then 1 else 0) * …) * (f t.2.1 * g t.2.2 * h t.1 / ((t.2.2 + t.1) * (t.2.1 + t.1) * (t.2.1 + t.2.2))) -/ split_ifs <;> field_simp <;> simp
  --> x : XX 2  ⊢ (long)
  · congr 1; simp only [pP, pQ, pW]; /-> ⊢ ((‖x 0‖ + ‖x 0 - x 1‖ - ‖x 1‖) / 2 + (‖x 0‖ + ‖x 1‖ - ‖x 0 - x 1‖) / 2) * ((‖x 1‖ + ‖x 0 - x 1‖ - ‖x 0‖) / 2 + (‖x 0‖ + ‖x 1‖ - ‖x 0 - x 1‖) / 2) * ((‖x 1‖ + ‖x 0 - x 1‖ - ‖x 0‖) / 2 + (‖x 0‖ + ‖x 0 - x 1‖ - ‖x 1‖) / 2) = ‖x 0‖ * ‖x 1‖ * ‖x 0 - x 1‖ -/ ring
lemma M2 {y : Space} (hy : y ≠ 0) {g h : ℝ → ℝ} {b} (mg : Measurable g) (mh : Continuous h) (B : HasI RP g b) :
    HasI volume (fun x => g (pQ x y) * h (pW x y) / (‖x‖*‖y‖*‖x-y‖)) (4*π/‖y‖^2*(b * ∫ w in 0..‖y‖, h w)) := by
  have p := norm_pos_iff.2 hy
  --> p : 0 < ‖y‖
  have C : HasI (volume.restrict (Set.Ioo 0 ‖y‖)) h (∫ w in 0..‖y‖, h w) := ⟨mh.integrableOn_Icc.mono_set Set.Ioo_subset_Icc_self, by rw [intervalIntegral.integral_of_le p.le, integral_Ioc_eq_integral_Ioo]⟩
  refine ((push (ν := volume.prod volume) (w := fun t : ℝ × ℝ => 4*π/‖y‖^2 * wg (‖y‖-t.1) t.2 t.1) (fun F m => (bip y hy F m).trans (by rw [lintegral_prod _ (by unfold wg; fun_prop)])) (by unfold pQ pW; fun_prop) (by unfold wg; fun_prop) (fun _ => mul_nonneg (by positivity) (wg_nn _ _ _))
    (fun t => g t.2 * h t.1 / ((t.2+t.1)*(‖y‖-t.1+t.1)*(‖y‖-t.1+t.2))) (by fun_prop)).2
    ((((C.ind measurableSet_Ioo).prod (B.ind measurableSet_Ioi)).smul (4*π/‖y‖^2)).cg (fun t => ?_) rfl)).cg (fun x => ?_) (by ring)
  --> t : ℝ × ℝ
  --> ⊢ 4 * π / ‖y‖ ^ 2 * ((Set.Ioo 0 ‖y‖).indicator h t.1 * (Set.Ioi 0).indicator g t.2) = 4 * π / ‖y‖ ^ 2 * wg (‖y‖ - t.1) t.2 t.1 * (g t.2 * h t.1 / ((t.2 + t.1) * (‖y‖ - t.1 + t.1) * (‖y‖ - t.1 + t.2)))
  · simp only [wg, hv, Set.indicator, Set.mem_Ioi, Set.mem_Ioo, ← sub_pos (a := ‖y‖), ite_and]; generalize ‖y‖-t.1 = s; /-> s : ℝ  ⊢ 4 * π / ‖y‖ ^ 2 * ((if 0 < t.1 then if 0 < s then h t.1 else 0 else 0) * if 0 < t.2 then g t.2 else 0) = 4 * π / ‖y‖ ^ 2 * ((((if 0 < s then 1 else 0) * if 0 < t.2 then 1 else 0) * if 0 < t.1 then 1 else 0) * ((t.2 + t.1) * (s + t.1) * (s + t.2))) * (g t.2 * h t.1 / ((t.2 + t.1) * (s + t.1) * (s + t.2))) -/ split_ifs <;> field_simp <;> simp
  --> x : Space
  --> ⊢ g (pW x y, pQ x y).2 * h (pW x y, pQ x y).1 / (((pW x y, pQ x y).2 + (pW x y, pQ x y).1) * (‖y‖ - (pW x y, pQ x y).1 + (pW x y, pQ x y).1) * (‖y‖ - (pW x y, pQ x y).1 + (pW x y, pQ x y).2)) = …
  · congr 1; simp only [pQ, pW]; /-> ⊢ ((‖x‖ + ‖x - y‖ - ‖y‖) / 2 + (‖x‖ + ‖y‖ - ‖x - y‖) / 2) * (‖y‖ - (‖x‖ + ‖y‖ - ‖x - y‖) / 2 + (‖x‖ + ‖y‖ - ‖x - y‖) / 2) * (‖y‖ - (‖x‖ + ‖y‖ - ‖x - y‖) / 2 + (‖x‖ + ‖x - y‖ - ‖y‖) / 2) = ‖x‖ * ‖y‖ * ‖x - y‖ -/ ring
lemma gam {s a : ℝ} (hs : 0 < s) (ha : 0 < a) : HasI RP (fun t => t^(s-1) * exp (-a*t)) (Gamma s / a^s) := by
  have := integral_rpow_mul_exp_neg_mul_Ioi hs ha
  --> this : ∫ (t : ℝ) in Set.Ioi 0, t ^ (s - 1) * rexp (-(a * t)) = (1 / a) ^ s * Gamma s
  exact HasI.cg ⟨.of_integral_ne_zero (by rw [this]; positivity), this⟩ (by simp) (by simp [inv_rpow ha.le, div_eq_inv_mul])
def mu (n : ℕ) (a : ℝ) : ℝ := n.factorial / a^(n+1)
lemma gamN (n : ℕ) {a : ℝ} (ha : 0 < a) : HasI RP (fun t => t^n * exp (-a*t)) (mu n a) :=
  (gam (s := n+1) (by positivity) ha).cg (by simp) (by rw [Gamma_nat_eq_factorial, mu]; norm_cast)

/-! finite parts -/
lemma exE : ∃ (E : ℝ → ℝ) (c : ℝ), (∀ r > 0, HasDerivAt E (exp (-r) / r) r) ∧ Tendsto E atTop (𝓝 0) ∧ Tendsto (fun r => E r - log r) (𝓝 0) (𝓝 c) := by
  let h := dslope (fun r => exp (-r)) 0
  have c : Continuous h := continuousOn_univ.1 ((continuousOn_dslope univ_mem).2 ⟨by fun_prop, by fun_prop⟩)
  have d r := (c.integral_hasStrictDerivAt 0 r).hasDerivAt
  --> d : ∀ (r : ℝ), HasDerivAt (fun u => ∫ (x : ℝ) in 0..u, h x) (h r) r
  have D r (p : r > 0) : HasDerivAt (fun r => log r + ∫ t in 0..r, h t) (exp (-r) / r) r := ((hasDerivAt_log p.ne').add (d r)).congr_deriv (by simp [h, dslope_of_ne _ p.ne', slope]; /-> r : ℝ;  p : r > 0  ⊢ r⁻¹ + r⁻¹ * (rexp (-r) - 1) = rexp (-r) / r -/ ring)
  have T := tendsto_limUnder_of_hasDerivAt_of_integrableOn_Ioi (a := 1) (fun r p => D r (one_pos.trans p)) ((integrableOn_exp_neg_Ioi 1).mono' (Measurable.aestronglyMeasurable (by fun_prop)) (ae_restrict_of_forall_mem measurableSet_Ioi fun r (p : 1 < r) => by
    --> r : ℝ;  p : 1 < r  ⊢ ‖rexp (-r) / r‖ ≤ rexp (-r)
    rw [norm_of_nonneg (by positivity)]; /-> ⊢ rexp (-r) / r ≤ rexp (-r) -/ exact div_le_self (by positivity) p.le))
  --> T : Tendsto (fun r => log r + ∫ (t : ℝ) in 0..r, h t) atTop (𝓝 (atTop.limUnder fun r => log r + ∫ (t : ℝ) in 0..r, h t))
  generalize limUnder atTop (fun r => log r + ∫ t in 0..r, h t) = L at T
  --> L : ℝ;  T : Tendsto (fun r => log r + ∫ (t : ℝ) in 0..r, h t) atTop (𝓝 L)
  exact ⟨_, _, fun r p => (D r p).sub_const L, by simpa using T.sub_const L, ((d 0).continuousAt.tendsto.sub_const L).congr fun r => by ring⟩
def FP (f : ℝ → ℝ) (v : ℝ) : Prop := ∃ (G : ℝ → ℝ) (p : Polynomial ℝ) (c : ℝ), (∀ r > 0, HasDerivAt G (f r) r) ∧ Tendsto G atTop (𝓝 0) ∧
  Tendsto (fun r => r⁻¹ * p.eval r⁻¹ + c * (log r + exE.choose_spec.choose) - G r) (𝓝[>] 0) (𝓝 v)
lemma FP.cg {f g a b} (h : FP f a) (e : ∀ r, 0 < r → f r = g r) (v : a = b) : FP g b := let ⟨G,p,c,x,y,z⟩ := h; ⟨G,p,c,fun r h => e r h ▸ x r h, y, v ▸ z⟩
lemma FP.add {f g a b} (h : FP f a) (k : FP g b) : FP (fun r => f r + g r) (a+b) :=
  let ⟨G,p,c,x,y,z⟩ := h; let ⟨H,q,d,u,v,w⟩ := k; ⟨fun r => G r + H r, p+q, c+d, fun r h => (x r h).add (u r h), by simpa using y.add v, (z.add w).congr fun r => by rw [Polynomial.eval_add]; /-> ⊢ r⁻¹ * Polynomial.eval r⁻¹ p + c * (log r + _proof_2.choose) - G r + (r⁻¹ * Polynomial.eval r⁻¹ q + d * (log r + _proof_2.choose) - H r) = r⁻¹ * (Polynomial.eval r⁻¹ p + Polynomial.eval r⁻¹ q) + (c + d) * (log r + _proof_2.choose) - (fun r => G r + H r) r -/ ring⟩
lemma FP.smul {f a} (h : FP f a) (t : ℝ) : FP (fun r => t * f r) (t*a) :=
  let ⟨G,p,c,x,y,z⟩ := h; ⟨fun r => t * G r, .C t * p, t*c, fun r h => (x r h).const_mul t, by simpa using y.const_mul t, (z.const_mul t).congr fun r => by rw [Polynomial.eval_C_mul]; /-> ⊢ t * (r⁻¹ * Polynomial.eval r⁻¹ p + c * (log r + _proof_2.choose) - G r) = r⁻¹ * (t * Polynomial.eval r⁻¹ p) + t * c * (log r + _proof_2.choose) - (fun r => t * G r) r -/ ring⟩
lemma FP.sum {ι} (s : Finset ι) {f : ι → ℝ → ℝ} {a : ι → ℝ} (h : ∀ i ∈ s, FP (f i) (a i)) : FP (fun x => ∑ i ∈ s, f i x) (∑ i ∈ s, a i) := by
  classical
  induction s using Finset.induction with
  --> h : ∀ i ∈ ∅, FP (f i) (a i)  ⊢ FP (fun x => ∑ i ∈ ∅, f i x) (∑ i ∈ ∅, a i)
  | empty => exact ⟨fun _ => 0, 0, 0, fun r _ => hasDerivAt_const _ _, by simp, by simp⟩
  --> i : ι;  k : i ∉ s;  ih : (∀ i ∈ s, FP (f i) (a i)) → FP (fun x => ∑ i ∈ s, f i x) (∑ i ∈ s, a i)
  --> h : ∀ i_1 ∈ insert i s, FP (f i_1) (a i_1)
  --> ⊢ FP (fun x => ∑ i ∈ insert i s, f i x) (∑ i ∈ insert i s, a i)
  | insert i s k ih => simp only [sum_insert k]; /-> ⊢ FP (fun x => f i x + ∑ i ∈ s, f i x) (a i + ∑ i ∈ s, a i) -/ exact (h i (by simp)).add (ih fun j k => h j (by simp [k]))
lemma FP.uniq {f a b} (h : FP f a) (I : HasI RP f b) : b = a := by
  obtain ⟨G,p,c,x,y,z⟩ := h
  --> G : ℝ → ℝ;  p : Polynomial ℝ;  c : ℝ;  x : ∀ r > 0, HasDerivAt G (f r) r;  y : Tendsto G atTop (𝓝 0)
  --> z : Tendsto (fun r => r⁻¹ * Polynomial.eval r⁻¹ p + c * (log r + _proof_2.choose) - G r) (𝓝[>] 0) (𝓝 a)
  generalize exE.choose_spec.choose = γ at z
  --> γ : ℝ;  z : Tendsto (fun r => r⁻¹ * Polynomial.eval r⁻¹ p + c * (log r + γ) - G r) (𝓝[>] 0) (𝓝 a)
  have r0 : Tendsto (fun r : ℝ => r) (𝓝[>] 0) (𝓝 0) := nhdsWithin_le_nhds
  have T : Tendsto (fun r => -G r) (𝓝[>] 0) (𝓝 b) := by
    rw [← I.2]
    --> ⊢ Tendsto (fun r => -G r) (𝓝[>] 0) (𝓝 (∫ (x : ℝ), f x ∂ RP))
    refine ((aecover_Ioi_of_Ioi r0).integral_tendsto_of_countably_generated I.1).congr' (eventually_nhdsWithin_of_forall fun r (h : 0 < r) => ?_)
    --> r : ℝ;  h : 0 < r  ⊢ ∫ (x : ℝ) in Set.Ioi r, f x ∂volume.restrict (Set.Ioi 0) = (fun r => -G r) r
    have s := Set.Ioi_subset_Ioi h.le
    --> s : Set.Ioi r ⊆ Set.Ioi 0
    beta_reduce; /-> ⊢ ∫ (x : ℝ) in Set.Ioi r, f x ∂volume.restrict (Set.Ioi 0) = -G r -/ rw [Measure.restrict_restrict_of_subset s, integral_Ioi_of_hasDerivAt_of_tendsto' (fun t k => x t (h.trans_le k)) (IntegrableOn.mono_set I.1 s) y, zero_sub]
  have z := z.sub T
  --> z : Tendsto (fun x => x⁻¹ * Polynomial.eval x⁻¹ p + c * (log x + γ) - G x - -G x) (𝓝[>] 0) (𝓝 (a - b))
  simp only [sub_neg_eq_add, sub_add_cancel] at z
  --> z : Tendsto (fun x => x⁻¹ * Polynomial.eval x⁻¹ p + c * (log x + γ)) (𝓝[>] 0) (𝓝 (a - b))
  obtain rfl : p = 0 := by
    have l : Tendsto (fun r => r * log r) (𝓝[>] 0) (𝓝 (0 * log 0)) := continuous_mul_log.continuousWithinAt
    have := ((r0.mul z).sub ((l.add (r0.mul_const γ)).const_mul c)).congr' (f₂ := fun r => p.eval r⁻¹) (eventually_nhdsWithin_of_forall fun r (h : 0 < r) => by beta_reduce; field_simp; /-> r : ℝ;  h : 0 < r  ⊢ Polynomial.eval (1 / r) p + r * c * (log r + γ) - r * c * (log r + γ) = Polynomial.eval (1 / r) p -/ ring)
    --> this : Tendsto (fun r => Polynomial.eval r⁻¹ p) (𝓝[Real.lt✝ 0] 0) (𝓝 (0 * (a - b) - c * (0 * log 0 + 0 * γ)))
    have := this.comp tendsto_inv_atTop_nhdsGT_zero
    --> this : Tendsto ((fun r => Polynomial.eval r⁻¹ p) ∘ fun r => r⁻¹) atTop (𝓝 (0 * (a - b) - c * (0 * log 0 + 0 * γ)))
    simp [Function.comp_def] at this; /-> this : Tendsto (fun x => Polynomial.eval x p) atTop (𝓝 0) -/ simpa using ((Polynomial.tendsto_nhds_iff p).1 this).1
  by_cases e : c = 0
  --> e : c = 0
  · simp [e] at z; /-> z : 0 = a - b -/ linarith
  --> e : ¬c = 0
  · exact absurd (((z.div_const c).sub_const γ).congr (by simp [e])) (not_tendsto_nhds_of_tendsto_atBot tendsto_log_nhdsGT_zero _)
def fpn (j : ℕ) (b : ℝ) : ℝ := (-b)^j / j.factorial * (∑ t ∈ range j, 1/((t+1 : ℕ) : ℝ) - log b)
lemma fp_neg (j : ℕ) {b : ℝ} (h : 0 < b) : FP (fun r => exp (-b*r) / r^(j+1)) (fpn j b) := by
  have r0 (b : ℝ) : Tendsto (fun r : ℝ => b*r) (𝓝[>] 0) (𝓝 0) := tendsto_nhdsWithin_of_tendsto_nhds (Continuous.tendsto' (by fun_prop) _ _ (by simp))
  induction j with
  | zero =>
    --> ⊢ FP (fun r => rexp (-b * r) / r ^ (0 + 1)) (fpn 0 b)
    obtain ⟨x,y,z⟩ := exE.choose_spec.choose_spec
    --> x : ∀ r > 0, HasDerivAt exE.choose (rexp (-r) / r) r;  y : Tendsto exE.choose atTop (𝓝 0)
    --> z : Tendsto (fun r => exE.choose r - log r) (𝓝 0) (𝓝 ⋯.choose)
    refine FP.cg ⟨fun r => exE.choose (b*r), 0, 1, fun r p => (x _ (mul_pos h p)).comp r ((hasDerivAt_id r).const_mul b), y.comp (tendsto_id.const_mul_atTop h),
      ((z.comp (r0 b)).const_sub (exE.choose_spec.choose - log b)).congr' (eventually_nhdsWithin_of_forall fun r (p : 0 < r) => ?_)⟩ (fun r p => by simp; field_simp) (by simp [fpn])
    --> r : ℝ;  p : 0 < r
    --> ⊢ ⋯.choose - log b - ((fun r => exE.choose r - log r) ∘ fun r => b * r) r = (fun r => r⁻¹ * Polynomial.eval r⁻¹ 0 + 1 * (log r + FP._proof_2.choose) - (fun r => exE.choose (b * r)) r) r
    simp only [Function.comp, log_mul h.ne' p.ne', Polynomial.eval_zero]; /-> ⊢ ⋯.choose - log b - (exE.choose (b * r) - (log b + log r)) = r⁻¹ * 0 + 1 * (log r + FP._proof_2.choose) - exE.choose (b * r) -/ ring
  | succ j ih =>
    --> ih : FP (fun r => rexp (-b * r) / r ^ (j + 1)) (fpn j b)
    --> ⊢ FP (fun r => rexp (-b * r) / r ^ (j + 1 + 1)) (fpn (j + 1) b)
    have T := (((exp_sub_sum_range_succ_isLittleO_pow (j+1)).tendsto_div_nhds_zero.comp (r0 (-b))).add_const (1/((j+1).factorial : ℝ))).const_mul (-(-b)^(j+1))
    --> T : Tendsto (fun x => -(-b) ^ (j + 1) * (((fun x => (rexp x - ∑ i ∈ range (j + 1 + 1), x ^ i / ↑i.factorial) / x ^ (j + 1)) ∘ fun r => -b * r) x + 1 / ↑(j + 1).factorial)) (𝓝[>] 0) (𝓝 (-(-b) ^ (j + 1) * (0 + 1 / ↑(j + 1).factorial)))
    have K : FP _ _ := ⟨fun r => exp (-b*r) / r^(j+1), ∑ t ∈ range (j+1), .C ((-b)^t / t.factorial) * .X^(j-t), 0,
      fun r p => ((hasDerivAt_id' r).const_mul (-b)).exp.div (hasDerivAt_pow (j+1) r) (by positivity),
      (tendsto_exp_atBot.comp (tendsto_id.const_mul_atTop_of_neg (neg_neg_of_pos h))).div_atTop (tendsto_pow_atTop (by simp)),
      T.congr' (eventually_nhdsWithin_of_forall fun r (p : 0 < r) => by
        --> r : ℝ;  p : 0 < r
        --> ⊢ -(-b) ^ (j + 1) * (((fun x => (rexp x - ∑ i ∈ range (j + 1 + 1), x ^ i / ↑i.factorial) / x ^ (j + 1)) ∘ fun r => -b * r) r + 1 / ↑(j + 1).factorial) = (fun r => r⁻¹ * Polynomial.eval r⁻¹ (∑ t ∈ range (j + 1), Polynomial.C ((-b) ^ t / ↑t.factorial) * Polynomial.X ^ (j - t)) + 0 * (log r + FP._proof_2.choose) - (fun r => rexp (-b * r) / r ^ (j + 1)) r) r
        have : r⁻¹ * ∑ t ∈ range (j+1), (-b)^t / t.factorial * r⁻¹^(j-t) = (∑ t ∈ range (j+1), (-b*r)^t / t.factorial) / r^(j+1) := by
          rw [mul_sum, sum_div]; refine sum_congr rfl fun t m => ?_
          --> t : ℕ;  m : t ∈ range (j + 1)
          --> ⊢ r⁻¹ * ((-b) ^ t / ↑t.factorial * r⁻¹ ^ (j - t)) = (-b * r) ^ t / ↑t.factorial / r ^ (j + 1)
          obtain ⟨s,rfl⟩ := Nat.exists_eq_add_of_le (mem_range_succ_iff.1 m)
          --> s : ℕ;  ih : FP (fun r => rexp (-b * r) / r ^ (t + s + 1)) (fpn (t + s) b)
          --> T : Tendsto (fun x => -(-b) ^ (t + s + 1) * (((fun x => (rexp x - ∑ i ∈ range (t + s + 1 + 1), x ^ i / ↑i.factorial) / x ^ (t + s + 1)) ∘ fun r => -b * r) x + 1 / ↑(t + s + 1).factorial)) (𝓝[>] 0) (𝓝 (-(-b) ^ (t + s + 1) * (0 + 1 / ↑(t + s + 1).factorial)))
          --> m : t ∈ range (t + s + 1)
          --> ⊢ r⁻¹ * ((-b) ^ t / ↑t.factorial * r⁻¹ ^ (t + s - t)) = (-b * r) ^ t / ↑t.factorial / r ^ (t + s + 1)
          rw [Nat.add_sub_cancel_left, mul_pow, inv_pow]; field_simp; /-> ⊢ (-b) ^ t * r ^ (t + s + 1) = r * (-b) ^ t * r ^ s * r ^ t -/ ring
        simp only [Function.comp, Polynomial.eval_finsetSum, Polynomial.eval_C_mul, Polynomial.eval_pow, Polynomial.eval_X]
        --> ⊢ -(-b) ^ (j + 1) * ((rexp (-b * r) - ∑ x ∈ range (j + 1 + 1), (-b * r) ^ x / ↑x.factorial) / (-b * r) ^ (j + 1) + 1 / ↑(j + 1).factorial) = r⁻¹ * ∑ x ∈ range (j + 1), (-b) ^ x / ↑x.factorial * r⁻¹ ^ (j - x) + 0 * (log r + FP._proof_2.choose) - rexp (-b * r) / r ^ (j + 1)
        rw [this, sum_range_succ _ (j+1), mul_pow]; have := neg_ne_zero.2 h.ne'; generalize -b = c at *; field_simp; ring)⟩
    --> K : FP (fun r => (rexp (-b * r) * (-b * 1) * r ^ (j + 1) - rexp (-b * r) * (↑(j + 1) * r ^ (j + 1 - 1))) / (r ^ (j + 1)) ^ 2) (-(-b) ^ (j + 1) * (0 + 1 / ↑(j + 1).factorial))
    refine ((K.add (ih.smul b)).smul (-1/(j+1))).cg (fun r p => ?_) ?_
    --> r : ℝ;  p : 0 < r
    --> ⊢ -1 / (↑j + 1) * ((rexp (-b * r) * (-b * 1) * r ^ (j + 1) - rexp (-b * r) * (↑(j + 1) * r ^ (j + 1 - 1))) / (r ^ (j + 1)) ^ 2 + b * (rexp (-b * r) / r ^ (j + 1))) = rexp (-b * r) / r ^ (j + 1 + 1)
    · simp; field_simp; /-> ⊢ -((-(b * r ^ (j + 1)) - (↑j + 1) * r ^ j + b * r ^ (j + 1)) * r ^ (j + 1 + 1)) = (↑j + 1) * (r ^ (j + 1)) ^ 2 -/ ring
    --> ⊢ -1 / (↑j + 1) * (-(-b) ^ (j + 1) * (0 + 1 / ↑(j + 1).factorial) + b * fpn j b) = fpn (j + 1) b
    · simp only [fpn, sum_range_succ, Nat.factorial_succ]; push_cast; field_simp; /-> ⊢ -(-((-b) ^ (j + 1) * ((↑j + 1) * 0 * ↑j.factorial + 1)) + (↑j + 1) * b * (-b) ^ j * (∑ x ∈ range j, 1 / (↑x + 1) - log b)) = (-b) ^ (j + 1) * ((↑j + 1) * ∑ x ∈ range j, 1 / (↑x + 1) + 1 - (↑j + 1) * log b) -/ ring
def fp (n S : ℕ) (b : ℝ) : ℝ := if S ≤ n then mu (n-S) b else fpn (S-n-1) b
lemma fp_all (n S : ℕ) {b : ℝ} (h : 0 < b) : FP (fun r => r^n * exp (-b*r) / r^S) (fp n S b) := by
  unfold fp; split_ifs with l
  --> l : S ≤ n  ⊢ FP (fun r => r ^ n * rexp (-b * r) / r ^ S) (mu (n - S) b)
  · have I := gamN (n-S) h
    --> I : HasI RP (fun t => t ^ (n - S) * rexp (-b * t)) (mu (n - S) b)
    have d r := ((by fun_prop : Continuous fun t => t^(n-S) * exp (-b*t)).integral_hasStrictDerivAt 0 r).hasDerivAt.sub_const (mu (n-S) b)
    --> d : ∀ (r : ℝ), HasDerivAt (fun x => (∫ (x : ℝ) in 0..x, x ^ (n - S) * rexp (-b * x)) - mu (n - S) b) (r ^ (n - S) * rexp (-b * r)) r
    refine FP.cg ⟨_, 0, 0, fun r _ => d r, tendsto_sub_nhds_zero_iff.2 (I.2 ▸ intervalIntegral_tendsto_integral_Ioi 0 I.1 tendsto_id), (d 0).continuousAt.continuousWithinAt.tendsto.neg.congr (by simp)⟩ (fun r p => by rw [pow_sub₀ _ p.ne' l]; ring) (by simp)
  --> l : ¬S ≤ n  ⊢ FP (fun r => r ^ n * rexp (-b * r) / r ^ S) (fpn (S - n - 1) b)
  · exact (fp_neg _ h).cg (fun r p => by rw [show S-n-1+1 = S-n by omega, pow_sub₀ _ p.ne' (by omega)]; field_simp) rfl
end

/-! ## Polynomials and their integrals -/
section
open MvPolynomial
abbrev Pol := MvPolynomial (Fin 3) ℝ
abbrev Arr := ℕ → ℕ → ℕ → ℝ
def ix (i j l : ℕ) : Fin 3 →₀ ℕ := Finsupp.equivFunOnFinite.symm ![i,j,l]
@[simp] lemma ix_ap (i j l k) : ix i j l k = ![i,j,l] k := rfl
lemma ix_eq (m : Fin 3 →₀ ℕ) : ix (m 0) (m 1) (m 2) = m := by ext k; fin_cases k <;> rfl
lemma all3 {p : Fin 3 → Prop} : (∀ k, p k) ↔ p 0 ∧ p 1 ∧ p 2 := by simp [Fin.forall_fin_succ]
lemma ix_inj {i j l a b c} : ix i j l = ix a b c ↔ i = a ∧ j = b ∧ l = c := by simp [Finsupp.ext_iff, all3]
def co (P : Pol) : Arr := fun i j l => P.coeff (ix i j l)
lemma co_ext {P Q} (h : ∀ i j l, co P i j l = co Q i j l) : P = Q := by ext m; rw [← ix_eq m]; /-> m : Fin 3 →₀ ℕ  ⊢ coeff (ix (m 0) (m 1) (m 2)) P = coeff (ix (m 0) (m 1) (m 2)) Q -/ apply h
def DA (X : Arr) (n : ℕ) : Prop := ∀ i j l, n ≤ i+j+l → X i j l = 0
def Deg (P : Pol) (n : ℕ) : Prop := DA (co P) n
def cut (n : ℕ) (X : Arr) : Arr := fun i j l => if i+j+l < n then X i j l else 0
variable {P Q : Pol} {n m i j l : ℕ}
@[simp] lemma co_add : co (P+Q) i j l = co P i j l + co Q i j l := coeff_add _ _ _
@[simp] lemma co_sub : co (P-Q) i j l = co P i j l - co Q i j l := coeff_sub _ _ _ _
@[simp] lemma co_zero : co 0 i j l = 0 := rfl
@[simp] lemma co_smul (c : ℝ) : co (c • P) i j l = c * co P i j l := rfl
@[simp] lemma co_sum {ι} (s : Finset ι) (P : ι → Pol) : co (∑ k ∈ s, P k) i j l = ∑ k ∈ s, co (P k) i j l := coeff_sum _ _ _
lemma co_ite (p) [Decidable p] : co (if p then P else 0) i j l = if p then co P i j l else 0 := by split <;> rfl
lemma co_one : co 1 = fun i j l => if i+j+l = 0 then 1 else 0 := by ext i j l; /-> i j l : ℕ  ⊢ co 1 i j l = if i + j + l = 0 then 1 else 0 -/ simp [co, coeff_one, Finsupp.ext_iff, all3, eq_comm, and_assoc]
lemma co_mon (a b c z) : co (monomial (ix a b c) z * P) i j l = if a ≤ i ∧ b ≤ j ∧ c ≤ l then z * co P (i-a) (j-b) (l-c) else 0 := by
  rw [co, coeff_monomial_mul', ← ix_eq (_ - _)]; /-> ⊢ (if ix a b c ≤ ix i j l then z * coeff (ix ((ix i j l - ix a b c) 0) ((ix i j l - ix a b c) 1) ((ix i j l - ix a b c) 2)) P else 0) = … -/ simp [Finsupp.le_def, all3, co]
lemma Deg.le (h : Deg P n) (l : n ≤ m) : Deg P m := fun _ _ _ k => h _ _ _ (l.trans k)
lemma Deg.add (h : Deg P n) (k : Deg Q n) : Deg (P+Q) n := fun i j l e => by simp [h i j l e, k i j l e]
lemma Deg.smul (h : Deg P n) (c : ℝ) : Deg (c • P) n := fun i j l e => by simp [h i j l e]
lemma Deg.sum {ι} {s : Finset ι} {P : ι → Pol} (h : ∀ k ∈ s, Deg (P k) n) : Deg (∑ k ∈ s, P k) n := fun i j l e => by rw [co_sum]; /-> ⊢ ∑ k ∈ s, co (P k) i j l = 0 -/ exact sum_eq_zero fun k m => h k m i j l e
lemma Deg.one : Deg 1 1 := fun i j l h => by rw [co_one]; /-> ⊢ (fun i j l => if i + j + l = 0 then 1 else 0) i j l = 0 -/ exact if_neg (by omega)
lemma Deg.ite (h : Deg P n) (p) [Decidable p] : Deg (if p then P else 0) n := by split; exact h; /-> h✝ : ¬p  ⊢ Deg 0 n -/ exact fun _ _ _ _ => rfl
lemma Deg.cut (h : Deg P n) {X : Arr} (e : ∀ i j l, X i j l = co P i j l) : cut n X = co P := by
  ext i j l; unfold Ne10.cut; split; apply e; /-> i j l : ℕ;  h✝ : ¬i + j + l < n  ⊢ 0 = co P i j l -/ exact (h _ _ _ (by omega)).symm
def cube (n : ℕ) := range n ×ˢ range n ×ˢ range n
def ofA (n : ℕ) (X : Arr) : Pol := ∑ x ∈ cube n, monomial (ix x.1 x.2.1 x.2.2) (X x.1 x.2.1 x.2.2)
lemma co_ofA {X} (h : DA X n) : co (ofA n X) = X := by
  ext i j l; rw [ofA, co_sum]; simp only [co, coeff_monomial, ix_inj]
  --> i j l : ℕ
  --> ⊢ (∑ k ∈ cube n, if k.1 = i ∧ k.2.1 = j ∧ k.2.2 = l then X k.1 k.2.1 k.2.2 else 0) = X i j l
  rw [sum_eq_single (i,j,l)]; simp; /-> ⊢ ∀ b ∈ cube n, b ≠ (i, j, l) → (if b.1 = i ∧ b.2.1 = j ∧ b.2.2 = l then X b.1 b.2.1 b.2.2 else 0) = 0 -/ grind
  --> ⊢ (i, j, l) ∉ cube n → (if (i, j, l).1 = i ∧ (i, j, l).2.1 = j ∧ (i, j, l).2.2 = l then X (i, j, l).1 (i, j, l).2.1 (i, j, l).2.2 else 0) = 0
  intro k; simp [cube] at k ⊢; /-> k : i < n → j < n → n ≤ l  ⊢ X i j l = 0 -/ exact h _ _ _ (by omega)
lemma cut_ex (n X) : ∃ P, cut n X = co P ∧ Deg P n :=
  have h : DA (cut n X) n := fun _ _ _ h => if_neg (by omega)
  ⟨_, (co_ofA h).symm, by rwa [Deg, co_ofA h]⟩
def ev (p q w : ℝ) : Pol →+* ℝ := eval ![p,q,w]
@[simp] lemma ev_smul (p q w c : ℝ) : ev p q w (c • P) = c * ev p q w P := smul_eval _ _ _
lemma ev_mon (p q w z) : ev p q w (monomial (ix i j l) z) = z * (p^i*q^j*w^l) := by simp [ev, eval_monomial, Fin.prod_univ_three]
lemma Deg.ev (h : Deg P n) (p q w) : ev p q w P = ∑ x ∈ cube n, co P x.1 x.2.1 x.2.2 * (p^x.1*q^x.2.1*w^x.2.2) := by
  conv_lhs => rw [← co_ext (congrFun₃ (co_ofA h))]
  --> ⊢ (Ne10.ev p q w) (ofA n (co P)) = ∑ x ∈ cube n, co P x.1 x.2.1 x.2.2 * (p ^ x.1 * q ^ x.2.1 * w ^ x.2.2)
  simp only [ofA, map_sum, ev_mon]
def Dp (A : Fin 3 → ℝ) (k : Fin 3) (P : Pol) : Pol := pderiv k P - A k • P
lemma co_D (A k) : co (Dp A k P) i j l = (![i,j,l] k + 1 : ℕ) * co P (i + if k = 0 then 1 else 0) (j + if k = 1 then 1 else 0) (l + if k = 2 then 1 else 0) - A k * co P i j l := by
  rw [Dp, co_sub, co_smul, co, coeff_pderiv, ← ix_eq (_ + _)]; /-> ⊢ coeff (ix ((ix i j l + fun₀ | k => 1) 0) ((ix i j l + fun₀ | k => 1) 1) ((ix i j l + fun₀ | k => 1) 2)) P * (↑((ix i j l) k) + 1) - A k * co P i j l = … -/ simp [co, Finsupp.single_apply, mul_comm]
lemma Dp_comm (A k s) : Dp A k (Dp A s P) = Dp A s (Dp A k P) := co_ext fun i j l => by fin_cases k <;> fin_cases s <;> simp [co_D] <;> ring
def DD (a b : ℝ) (e : ℕ) (P : Pol) : Pol := if e = 0 then P else Dp ![b,a,a+b] (if e = 1 then 0 else if e = 2 then 1 else 2) P
def dop (a b : ℝ) (e : ℕ) (X : Arr) : Arr := fun i j l => if e = 0 then X i j l else if e = 1 then (i+1 : ℕ) * X (i+1) j l - b * X i j l else if e = 2 then (j+1 : ℕ) * X i (j+1) l - a * X i j l else (l+1 : ℕ) * X i j (l+1) - (a+b) * X i j l
lemma dop_co (a b e) : dop a b e (co P) = co (DD a b e P) := by ext i j l; unfold dop DD; /-> i j l : ℕ  ⊢ (if e = 0 then co P i j l else if e = 1 then ↑(i + 1) * co P (i + 1) j l - b * co P i j l else if e = 2 then ↑(j + 1) * co P i (j + 1) l - a * co P i j l else ↑(l + 1) * co P i j (l + 1) - (a + b) * co P i j l) = co (if e = 0 then P else Dp ![b, a, a + b] (if e = 1 then 0 else if e = 2 then 1 else 2) P) i j l -/ split_ifs <;> simp [co_D]
lemma Deg.dd (h : Deg P n) (a b e) : Deg (DD a b e P) n := fun i j l k => by rw [← dop_co]; /-> ⊢ dop a b e (co P) i j l = 0 -/ simp (disch := omega) [dop, h _ _ _]
def swP (P : Pol) : Pol := rename (Equiv.swap 0 1) P
lemma co_sw : co (swP P) i j l = co P j i l := by
  rw [co, co, ← coeff_rename_mapDomain _ (Equiv.swap (0 : Fin 3) 1).injective P]; congr 1; ext k; rw [Finsupp.mapDomain_equiv_apply]; /-> k : Fin 3  ⊢ (ix i j l) k = (ix j i l) ((Equiv.symm (Equiv.swap 0 1)) k) -/ fin_cases k <;> rfl
lemma ev_sw (p q w) : ev p q w (swP P) = ev q p w P := by rw [ev, swP, eval_rename, ev]; congr 2; ext k; /-> k : Fin 3  ⊢ (![p, q, w] ∘ ⇑(Equiv.swap 0 1)) k = ![q, p, w] k -/ fin_cases k <;> rfl
lemma Deg.sw (h : Deg P n) : Deg (swP P) n := fun i j l k => co_sw.trans (h _ _ _ (by omega))
def gP (g : ℕ → ℝ) (n : ℕ) : Pol := ∑ s ∈ range n, ∑ t ∈ antidiagonal s, monomial (ix t.1 0 t.2) (g s * s.choose t.1)
lemma co_gP (g) : co (gP g n) i j l = if j = 0 ∧ i+l < n then g (i+l) * (i+l).choose i else 0 := by
  have (t : ℕ × ℕ) : ix t.1 0 t.2 = ix i j l ↔ j = 0 ∧ t = (i,l) := by rw [ix_inj]; /-> ⊢ t.1 = i ∧ 0 = j ∧ t.2 = l ↔ j = 0 ∧ t = (i, l) -/ grind
  simp only [gP, co_sum]; simp only [co, coeff_monomial, this, ite_and]; /-> ⊢ (∑ x ∈ range n, ∑ k ∈ HasAntidiagonal.antidiagonal x, if j = 0 then if k = (i, l) then g x * ↑(x.choose k.1) else 0 else 0) = if j = 0 then if i + l < n then g (i + l) * ↑((i + l).choose i) else 0 else 0 -/ simp
lemma ev_gP (g p q w) : ev p q w (gP g n) = ∑ s ∈ range n, g s * (p+w)^s := by simp only [gP, map_sum, ev_mon, (Commute.all p w).add_pow', mul_sum]; /-> ⊢ ∑ x ∈ range n, ∑ x_1 ∈ HasAntidiagonal.antidiagonal x, g x * ↑(x.choose x_1.1) * (p ^ x_1.1 * q ^ 0 * w ^ x_1.2) = ∑ x ∈ range n, ∑ i ∈ HasAntidiagonal.antidiagonal x, g x * x.choose i.1 • (p ^ i.1 * w ^ i.2) -/ simp [mul_assoc]
lemma deg_gP (g) : Deg (gP g n) n := fun i j l h => by rw [co_gP, if_neg (by omega)]

lemma sum_ext {f : ℕ → ℝ} (N) (l : n ≤ N) (h : ∀ i, n ≤ i → f i = 0) : ∑ i ∈ range n, f i = ∑ i ∈ range N, f i := sum_subset (range_mono l) fun i _ k => h i (by simpa using k)
def po (θ : ℝ) (n : ℕ) : ℝ := ∏ t ∈ range n, (θ + t)
lemma po_pos {θ} (h : 0 < θ) (n) : 0 < po θ n := by unfold po; positivity
lemma po_s (θ) (n) : po θ (n+1) = θ * po (θ+1) n := by simp [po, prod_range_succ', mul_comm, add_assoc, add_comm (1:ℝ)]
lemma vand {θ} (h : 0 < θ) (i j N : ℕ) (l : i < N) : ∑ t ∈ range N, i.choose t * (j.descFactorial t / po θ t) = po θ (i+j) / (po θ i * po θ j) := by
  induction i generalizing θ j N with
  --> l : 0 < N
  --> ⊢ ∑ t ∈ range N, ↑(Nat.choose 0 t) * (↑(j.descFactorial t) / po θ t) = po θ (0 + j) / (po θ 0 * po θ j)
  | zero => obtain _|N := N; omega; have := (po_pos h j).ne'; /-> l : 0 < N + 1;  this : po θ j ≠ 0  ⊢ ∑ t ∈ range (N + 1), ↑(Nat.choose 0 t) * (↑(j.descFactorial t) / po θ t) = po θ (0 + j) / (po θ 0 * po θ j) -/ simp [sum_range_succ', this, show po θ 0 = 1 from rfl]
  | succ i ih =>
    --> ih : ∀ {θ : ℝ}, 0 < θ → ∀ (j N : ℕ), i < N → ∑ t ∈ range N, ↑(i.choose t) * (↑(j.descFactorial t) / po θ t) = po θ (i + j) / (po θ i * po θ j)
    --> l : i + 1 < N
    --> ⊢ ∑ t ∈ range N, ↑((i + 1).choose t) * (↑(j.descFactorial t) / po θ t) = po θ (i + 1 + j) / (po θ (i + 1) * po θ j)
    obtain _|N := N; /-> l : i + 1 < 0  ⊢ ∑ t ∈ range 0, … = … -/ omega
    --> l : i + 1 < N + 1  ⊢ ∑ t ∈ range (N + 1), … = …
    have p := po_pos h; have q := po_pos (θ := θ+1) (by linarith)
    --> p : ∀ (n : ℕ), 0 < po θ n;  q : ∀ (n : ℕ), 0 < po (θ + 1) n
    obtain _|j := j
    --> ⊢ ∑ t ∈ range (N + 1), ↑((i + 1).choose t) * (↑(Nat.descFactorial 0 t) / po θ t) = po θ (i + 1 + 0) / (po θ (i + 1) * po θ 0)
    · simp [sum_range_succ', (p _).ne', show po θ 0 = 1 from rfl]
    --> ⊢ ∑ t ∈ range (N + 1), ↑((i + 1).choose t) * (↑((j + 1).descFactorial t) / po θ t) = po θ (i + 1 + (j + 1)) / (po θ (i + 1) * po θ (j + 1))
    have a := ih h (j+1) (N+1) (by omega); have b := ih (θ := θ+1) (by linarith) j N (by omega)
    --> a : ∑ t ∈ range (N + 1), ↑(i.choose t) * (↑((j + 1).descFactorial t) / po θ t) = po θ (i + (j + 1)) / (po θ i * po θ (j + 1))
    --> b : ∑ t ∈ range N, ↑(i.choose t) * (↑(j.descFactorial t) / po (θ + 1) t) = po (θ + 1) (i + j) / (po (θ + 1) i * po (θ + 1) j)
    have e := congrArg₂ (fun a b : ℝ => (j+1)/θ * b + a) a b
    --> e : (↑j + 1) / θ * ∑ t ∈ range N, ↑(i.choose t) * (↑(j.descFactorial t) / po (θ + 1) t) + ∑ t ∈ range (N + 1), ↑(i.choose t) * (↑((j + 1).descFactorial t) / po θ t) = (↑j + 1) / θ * (po (θ + 1) (i + j) / (po (θ + 1) i * po (θ + 1) j)) + po θ (i + (j + 1)) / (po θ i * po θ (j + 1))
    refine Eq.trans ?_ (e.trans ?_)
    --> ⊢ … = (↑j + 1) / θ * ∑ t ∈ range N, ↑(i.choose t) * (↑(j.descFactorial t) / po (θ + 1) t) + ∑ t ∈ range (N + 1), ↑(i.choose t) * (↑((j + 1).descFactorial t) / po θ t)
    · simp only [sum_range_succ', ← add_assoc, mul_sum, ← sum_add_distrib, Nat.choose_succ_succ', Nat.succ_descFactorial_succ, po_s, Nat.choose_zero_right]; congr! 2; push_cast; /-> a✝ : x✝ ∈ range N  ⊢ (↑(i.choose x✝) + ↑(i.choose (x✝ + 1))) * ((↑j + 1) * ↑(j.descFactorial x✝) / (θ * po (θ + 1) x✝)) = (↑j + 1) / θ * (↑(i.choose x✝) * (↑(j.descFactorial x✝) / po (θ + 1) x✝)) + ↑(i.choose (x✝ + 1)) * ((↑j + 1) * ↑(j.descFactorial x✝) / (θ * po (θ + 1) x✝)) -/ ring
    --> ⊢ (↑j + 1) / θ * (po (θ + 1) (i + j) / (po (θ + 1) i * po (θ + 1) j)) + po θ (i + (j + 1)) / (po θ i * po θ (j + 1)) = …
    · have s n : po θ (n+1) = po θ n * (θ+n) := prod_range_succ _ _
      have r n : po (θ+1) n = po θ (n+1) / θ := by rw [po_s]; /-> ⊢ po (θ + 1) n = θ * po (θ + 1) n / θ -/ field_simp
      have := p i; have := p j
      --> this✝ : 0 < po θ i;  this : 0 < po θ j
      simp only [r, ← add_assoc, add_right_comm i 1 j, s]; push_cast; field_simp; /-> ⊢ po θ (i + j) * (↑j + 1 + (θ + ↑i)) = po θ (i + j) * (θ + (↑i + ↑j + 1)) -/ ring
def Lm (θ A : ℝ) (i t : ℕ) : ℝ := i.choose t * po θ i / A^i
def omg (θ : ℝ) (n : ℕ) : ℝ := n.factorial / po θ n
lemma gamT {θ A} (h : 0 < θ) (a : 0 < A) (i j N : ℕ) (l : i < N) : HasI RP (fun t => t^i * t^j * t^(θ-1) * Real.exp (-A*t)) (Real.Gamma θ / A^θ * ∑ t ∈ range N, omg θ t * Lm θ A i t * Lm θ A j t) := by
  refine (gam (s := θ + (i+j : ℕ)) (by positivity) a).on (fun t p => by rw [add_sub_right_comm, Real.rpow_add_natCast p.ne']; ring) ?_
  --> ⊢ Real.Gamma (θ + ↑(i + j)) / A ^ (θ + ↑(i + j)) = Real.Gamma θ / A ^ θ * …
  have g (n : ℕ) : Real.Gamma (θ+n) = Real.Gamma θ * po θ n := by
    induction n with
    --> ⊢ Real.Gamma (θ + ↑0) = Real.Gamma θ * po θ 0
    | zero => simp [po]
    --> ih : Real.Gamma (θ + ↑n) = Real.Gamma θ * po θ n
    --> ⊢ Real.Gamma (θ + ↑(n + 1)) = Real.Gamma θ * po θ (n + 1)
    | succ n ih => rw [Nat.cast_succ, ← add_assoc, Real.Gamma_add_one (by positivity), ih, po, po, prod_range_succ]; /-> ⊢ (θ + ↑n) * (Real.Gamma θ * ∏ t ∈ range n, (θ + ↑t)) = Real.Gamma θ * ((∏ x ∈ range n, (θ + ↑x)) * (θ + ↑n)) -/ ring
  rw [g, Real.rpow_add_natCast a.ne', ← (eq_div_iff (mul_pos (po_pos h i) (po_pos h j)).ne').1 (vand h i j N l)]
  --> ⊢ Real.Gamma θ * ((∑ t ∈ range N, ↑(i.choose t) * (↑(j.descFactorial t) / po θ t)) * (po θ i * po θ j)) / (A ^ θ * A ^ (i + j)) = …
  simp only [sum_mul, mul_sum, sum_div, omg, Lm, Nat.descFactorial_eq_factorial_mul_choose]; congr! 1; push_cast; /-> a✝ : x✝ ∈ range N  ⊢ Real.Gamma θ * (↑(i.choose x✝) * (↑x✝.factorial * ↑(j.choose x✝) / po θ x✝) * (po θ i * po θ j)) / (A ^ θ * A ^ (i + j)) = Real.Gamma θ / A ^ θ * (↑x✝.factorial / po θ x✝ * (↑(i.choose x✝) * po θ i / A ^ i) * (↑(j.choose x✝) * po θ j / A ^ j)) -/ ring
def stg (L : ℕ → ℕ → ℝ) (n : ℕ) (X : Arr) : Arr := fun i j l => ∑ s ∈ range (n-(i+j+l)), L (l+s) l * X (l+s) i j
lemma stg_da (L X) : DA (stg L n X) n := fun i j l h => by simp [stg, Nat.sub_eq_zero_of_le h]
lemma stg_eq {X} (h : DA X n) (θ A) {N} (k : n ≤ N) (i j l) : stg (Lm θ A) n X i j l = ∑ s ∈ range N, Lm θ A s l * X s i j := by
  rw [sum_ext (l+N) (by omega) fun s e => by rw [h _ _ _ (by omega), mul_zero], sum_range_add, sum_eq_zero fun s e => by simp [Lm, Nat.choose_eq_zero_of_lt (mem_range.1 e)], zero_add]
  --> ⊢ stg (Lm θ A) n X i j l = ∑ x ∈ range N, Lm θ A (l + x) l * X (l + x) i j
  exact sum_ext N (by omega) fun s e => by rw [h _ _ _ (by omega), mul_zero]
def st3 (θ A B C : ℝ) (n m : ℕ) (X : Arr) : Arr := stg (Lm θ C) n fun i j l => if j+l < m then stg (Lm θ B) n (stg (Lm θ A) n X) i j l else 0
def gram0 (θ A B C : ℝ) (n n' : ℕ) (X Y : Arr) : ℝ := ∑ i ∈ range (min n n'), ∑ j ∈ range (min n n' - i), omg θ i * omg θ j * ∑ l ∈ range (min n n' - (i+j)), omg θ l * st3 θ A B C n (min n n') X i j l * st3 θ A B C n' (min n n') Y i j l
lemma sum_cube (f g h : ℕ → ℝ) : (∑ i ∈ range n, f i) * (∑ i ∈ range n, g i) * (∑ i ∈ range n, h i) = ∑ x ∈ cube n, f x.1 * g x.2.1 * h x.2.2 := by
  simp only [cube, sum_product, ← mul_sum, ← sum_mul]
lemma gram0_eq {X Y} (h : DA X n) (k : DA Y m) (θ A B C) : gram0 θ A B C n m X Y = ∑ t ∈ cube (n+m), omg θ t.1 * omg θ t.2.1 * omg θ t.2.2 *
    (∑ x ∈ cube (n+m), Lm θ C x.2.2 t.2.2 * (Lm θ B x.2.1 t.2.1 * (Lm θ A x.1 t.1 * X x.1 x.2.1 x.2.2))) * (∑ x ∈ cube (n+m), Lm θ C x.2.2 t.2.2 * (Lm θ B x.2.1 t.2.1 * (Lm θ A x.1 t.1 * Y x.1 x.2.1 x.2.2))) := by
  let S n X := stg (Lm θ C) n (stg (Lm θ B) n (stg (Lm θ A) n X))
  have E {X n N} (h : DA X n) (k : n ≤ N) i j l : ∑ x ∈ cube N, Lm θ C x.2.2 l * (Lm θ B x.2.1 j * (Lm θ A x.1 i * X x.1 x.2.1 x.2.2)) = S n X i j l := by
    simp only [S]; rw [stg_eq (stg_da _ _) _ _ k]; simp only [stg_eq (stg_da _ _) _ _ k]; /-> ⊢ … = ∑ x ∈ range N, Lm θ C x l * ∑ s ∈ range N, Lm θ B s j * stg (Lm θ A) n X s x i -/ simp only [stg_eq h _ _ k, mul_sum, cube, sum_product_right]
  simp only [E h (Nat.le_add_right n m), E k (Nat.le_add_left m n)]
  --> ⊢ gram0 θ A B C n m X Y = ∑ x ∈ cube (n + m), omg θ x.1 * omg θ x.2.1 * omg θ x.2.2 * S n X x.1 x.2.1 x.2.2 * S m Y x.1 x.2.1 x.2.2
  have Z i j l (e : min n m ≤ i+j+l) (c : ℝ) : c * S n X i j l * S m Y i j l = 0 := by rcases min_le_iff.1 e with e|e <;> simp [S, stg_da _ _ _ _ _ e]
  simp only [cube, sum_product, gram0, mul_sum]
  --> ⊢ ∑ x ∈ range (min n m), ∑ x_1 ∈ range (min n m - x), ∑ i ∈ range (min n m - (x + x_1)), omg θ x * omg θ x_1 * (omg θ i * st3 θ A B C n (min n m) X x x_1 i * st3 θ A B C m (min n m) Y x x_1 i) = ∑ x ∈ range (n + m), ∑ x_1 ∈ range (n + m), ∑ x_2 ∈ range (n + m), omg θ x * omg θ x_1 * omg θ x_2 * S n X x x_1 x_2 * S m Y x x_1 x_2
  refine Eq.trans (sum_congr rfl fun i _ => ?_) (sum_ext _ (by omega) fun i e => sum_eq_zero fun j _ => sum_eq_zero fun l _ => Z _ _ _ (by omega) _)
  --> i : ℕ;  x✝ : i ∈ range (min n m)
  --> ⊢ ∑ x ∈ range (min n m - i), ∑ i_1 ∈ range (min n m - (i + x)), omg θ i * omg θ x * (omg θ i_1 * st3 θ A B C n (min n m) X i x i_1 * st3 θ A B C m (min n m) Y i x i_1) = ∑ x ∈ range (n + m), ∑ x_1 ∈ range (n + m), omg θ i * omg θ x * omg θ x_1 * S n X i x x_1 * S m Y i x x_1
  refine Eq.trans (sum_congr rfl fun j hj => ?_) (sum_ext _ (by omega) fun j e => sum_eq_zero fun l _ => Z _ _ _ (by omega) _)
  --> j : ℕ;  hj : j ∈ range (min n m - i)
  --> ⊢ ∑ i_1 ∈ range (min n m - (i + j)), omg θ i * omg θ j * (omg θ i_1 * st3 θ A B C n (min n m) X i j i_1 * st3 θ A B C m (min n m) Y i j i_1) = ∑ x ∈ range (n + m), omg θ i * omg θ j * omg θ x * S n X i j x * S m Y i j x
  refine Eq.trans (sum_congr rfl fun l _ => ?_) (sum_ext _ (by omega) fun l e => Z _ _ _ (by omega) _)
  --> l : ℕ;  x✝ : l ∈ range (min n m - (i + j))
  --> ⊢ omg θ i * omg θ j * (omg θ l * st3 θ A B C n (min n m) X i j l * st3 θ A B C m (min n m) Y i j l) = omg θ i * omg θ j * omg θ l * S n X i j l * S m Y i j l
  have : i+j < min n m := by have := mem_range.1 hj; /-> this : j < min n m - i -/ omega
  simp only [st3, S, stg, if_pos this, mul_assoc]
def EV (x y : Space) := ev (pP x y) (pQ x y) (pW x y)
def ER (a b : ℝ) (P : Pol) (x y : Space) : ℝ := EV x y P * Real.exp (-a*‖x‖ + -b*‖y‖)
def wθ (θ : ℝ) (x : XX 2) : ℝ := pP (x 0) (x 1)^(θ-1) * pQ (x 0) (x 1)^(θ-1) * pW (x 0) (x 1)^(θ-1)
lemma gram_int {θ a b c d} (h : 0 < θ) (ha : 0 < a+c) (hb : 0 < b+d) (p : Deg P n) (q : Deg Q m) :
    HasI volume (fun x : XX 2 => ER a b P (x 0) (x 1) * ER c d Q (x 0) (x 1) * (wθ θ x / (‖x 0‖*‖x 1‖*‖x 0-x 1‖)))
      (16*Real.pi^2*Real.Gamma θ^3 * ((((b+d)*(a+c)*(a+b+(c+d)))^θ)⁻¹ * gram0 θ (b+d) (a+c) (a+b+(c+d)) n m (co P) (co Q))) := by
  have hc : 0 < a+b+(c+d) := by linarith
  refine (HasI.sum (cube (n+m)) fun y _ => HasI.sum (cube (n+m)) fun x k => (M3 (by fun_prop) (by fun_prop) (by fun_prop)
    (gamT h hb x.1 y.1 (n+m) (by simp [cube] at k; omega)) (gamT h ha x.2.1 y.2.1 (n+m) (by simp [cube] at k; omega)) (gamT h hc x.2.2 y.2.2 (n+m) (by simp [cube] at k; omega))).smul (co P x.1 x.2.1 x.2.2 * co Q y.1 y.2.1 y.2.2)).cg (fun x => ?_) ?_
  --> x : XX 2  ⊢ (long)
  · have : Real.exp (-a*‖x 0‖ + -b*‖x 1‖) = Real.exp (-(b+d)*pP (x 0) (x 1)) * Real.exp (-(a+c)*pQ (x 0) (x 1)) * Real.exp (-(a+b+(c+d))*pW (x 0) (x 1)) / Real.exp (-c*‖x 0‖ + -d*‖x 1‖) := by
      simp only [← Real.exp_add, ← Real.exp_sub, pP, pQ, pW]; congr 1; /-> ⊢ -a * ‖x 0‖ + -b * ‖x 1‖ = -(b + d) * ((‖x 1‖ + ‖x 0 - x 1‖ - ‖x 0‖) / 2) + -(a + c) * ((‖x 0‖ + ‖x 0 - x 1‖ - ‖x 1‖) / 2) + -(a + b + (c + d)) * ((‖x 0‖ + ‖x 1‖ - ‖x 0 - x 1‖) / 2) - (-c * ‖x 0‖ + -d * ‖x 1‖) -/ ring
    simp only [ER, EV, (p.le (Nat.le_add_right n m)).ev, (q.le (Nat.le_add_left m n)).ev, sum_mul, mul_sum, this, wθ]
    clear this; generalize pP (x 0) (x 1) = p1, pQ (x 0) (x 1) = q1, pW (x 0) (x 1) = w1
    --> p1 q1 w1 : ℝ  ⊢ (long)
    refine sum_congr rfl fun _ _ => sum_congr rfl fun _ _ => ?_
    --> x✝³ : ℕ × ℕ × ℕ;  x✝² : x✝³ ∈ cube (n + m);  x✝¹ : ℕ × ℕ × ℕ;  x✝ : x✝¹ ∈ cube (n + m)  ⊢ (long)
    have z := Real.exp_ne_zero (-c*‖x 0‖ + -d*‖x 1‖)
    --> z : Real.exp (-c * ‖x 0‖ + -d * ‖x 1‖) ≠ 0  ⊢ (long)
    generalize ‖x 0‖ = s1, ‖x 1‖ = s2, ‖x 0 - x 1‖ = s3 at *
    --> s1 s2 s3 : ℝ;  z : Real.exp (-c * s1 + -d * s2) ≠ 0  ⊢ (long)
    rw [← mul_one (co P _ _ _ * co Q _ _ _), ← mul_inv_cancel₀ z]; ring
  · rw [gram0_eq p q, Real.mul_rpow (by positivity) hc.le, Real.mul_rpow hb.le ha.le]
    simp only [mul_sum (range _) _ (Real.Gamma θ / _)]; simp only [sum_cube]; simp only [mul_sum, sum_mul]
    rw [eq_comm, sum_comm]; refine sum_congr rfl fun _ _ => ?_; rw [sum_comm]
    --> x✝¹ : ℕ × ℕ × ℕ;  x✝ : x✝¹ ∈ cube (n + m)  ⊢ (long)
    refine sum_congr rfl fun _ _ => sum_congr rfl fun _ _ => ?_; /-> x✝⁴ : x✝⁵ ∈ cube (n + m);  x✝² : x✝³ ∈ cube (n + m)  ⊢ (long) -/ ring
def Z1 (a : ℝ) (n : ℕ) (X : Arr) (i l : ℕ) : ℝ := ∑ j ∈ range (n-(i+l)), X i j l * mu j a
def HA (a : ℝ) (n : ℕ) (X : Arr) (e : ℕ) : ℝ := ∑ i ∈ range n, (i.choose e : ℝ) * (-1)^(i-e) * ∑ l ∈ range (n-i), Z1 a n X i l * mu (l+(i-e)) a
def HB (a : ℝ) (n : ℕ) (X : Arr) (e : ℕ) : ℝ := -∑ i ∈ range n, (-1)^i * ∑ l ∈ range (n-i), (l.choose e : ℝ) * Z1 a n X i l * mu (i+(l-e)) a
lemma binom (x y : ℝ) (h : i < n) : (x+y)^i = ∑ e ∈ range n, x^e*y^(i-e)*i.choose e := by rw [add_pow]; /-> ⊢ ∑ m ∈ range (i + 1), x ^ m * y ^ (i - m) * ↑(i.choose m) = ∑ e ∈ range n, x ^ e * y ^ (i - e) * ↑(i.choose e) -/ exact sum_ext n h fun e k => by simp [Nat.choose_eq_zero_of_lt k]
lemma conv {a r : ℝ} (h : 0 < a) (p : 0 ≤ r) (hi : i < n) (hl : l < n) : ∫ w in 0..r, (r-w)^i * w^l * Real.exp (-a*w) =
    ∑ e ∈ range n, r^e * (i.choose e * (-1)^(i-e) * mu (l+(i-e)) a - Real.exp (-a*r) * (-1)^i * l.choose e * mu (i+(l-e)) a) := by
  have A := (HasI.sum (range n) fun e _ => (gamN (l+(i-e)) h).smul (r^e * i.choose e * (-1)^(i-e))).cg (g := fun w => (r-w)^i * w^l * Real.exp (-a*w)) (fun w => by
    --> w : ℝ
    --> ⊢ ∑ i_1 ∈ range n, r ^ i_1 * ↑(i.choose i_1) * (-1) ^ (i - i_1) * (w ^ (l + (i - i_1)) * Real.exp (-a * w)) = …
    simp only [sub_eq_add_neg, binom _ _ hi, sum_mul, neg_pow w]; congr! 1; ring) rfl
  --> A : HasI RP (fun w => (r - w) ^ i * w ^ l * Real.exp (-a * w)) (∑ i_1 ∈ range n, r ^ i_1 * ↑(i.choose i_1) * (-1) ^ (i - i_1) * mu (l + (i - i_1)) a)
  have B := (HasI.sum (range n) fun e _ => (gamN (i+(l-e)) h).smul (r^e * Real.exp (-a*r) * (-1)^i * l.choose e)).cg (g := fun w => (r-(r+w))^i * (r+w)^l * Real.exp (-a*(r+w))) (fun w => by
    --> w : ℝ
    --> ⊢ ∑ i_1 ∈ range n, r ^ i_1 * Real.exp (-a * r) * (-1) ^ i * ↑(l.choose i_1) * (w ^ (i + (l - i_1)) * Real.exp (-a * w)) = (r - (r + w)) ^ i * (r + w) ^ l * Real.exp (-a * (r + w))
    simp only [sub_add_cancel_left, binom _ _ hl, sum_mul, mul_sum, neg_pow w, mul_add, Real.exp_add]; congr! 1; ring) rfl
  --> B : HasI RP (fun w => (r - (r + w)) ^ i * (r + w) ^ l * Real.exp (-a * (r + w))) (∑ i_1 ∈ range n, r ^ i_1 * Real.exp (-a * r) * (-1) ^ i * ↑(l.choose i_1) * mu (i + (l - i_1)) a)
  rw [← intervalIntegral.integral_Ioi_sub_Ioi A.1 p, A.2, ← (measurePreserving_add_left volume r).setIntegral_preimage_emb (measurableEmbedding_addLeft r), Set.preimage_const_add_Ioi, sub_self, B.2, ← sum_sub_distrib]
  --> ⊢ ∑ x ∈ range n, (r ^ x * ↑(i.choose x) * (-1) ^ (i - x) * mu (l + (i - x)) a - r ^ x * Real.exp (-a * r) * (-1) ^ i * ↑(l.choose x) * mu (i + (l - x)) a) = …
  congr! 1; /-> a✝ : x✝ ∈ range n  ⊢ r ^ x✝ * ↑(i.choose x✝) * (-1) ^ (i - x✝) * mu (l + (i - x✝)) a - r ^ x✝ * Real.exp (-a * r) * (-1) ^ i * ↑(l.choose x✝) * mu (i + (l - x✝)) a = r ^ x✝ * (↑(i.choose x✝) * (-1) ^ (i - x✝) * mu (l + (i - x✝)) a - Real.exp (-a * r) * (-1) ^ i * ↑(l.choose x✝) * mu (i + (l - x✝)) a) -/ ring
lemma proj_int {a} (b) (h : 0 < a) (d : Deg P n) {y : Space} (hy : y ≠ 0) : HasI volume (fun x => ER a b P x y / (‖x‖*‖y‖*‖x-y‖))
    (4*Real.pi/‖y‖^2 * (∑ e ∈ range n, HA a n (co P) e * ‖y‖^e * Real.exp (-b*‖y‖) + ∑ e ∈ range n, HB a n (co P) e * ‖y‖^e * Real.exp (-(a+b)*‖y‖))) := by
  refine (HasI.sum (cube n) fun x k => (M2 hy (h := fun w => (‖y‖-w)^x.1 * w^x.2.2 * Real.exp (-a*w)) (by fun_prop) (by fun_prop) (gamN x.2.1 h)).smul (co P x.1 x.2.1 x.2.2 * Real.exp (-b*‖y‖))).cg (fun x => ?_) ?_
  --> x : Space
  --> ⊢ ∑ i ∈ cube n, co P i.1 i.2.1 i.2.2 * Real.exp (-b * ‖y‖) * (pQ x y ^ i.2.1 * Real.exp (-a * pQ x y) * ((‖y‖ - pW x y) ^ i.1 * pW x y ^ i.2.2 * Real.exp (-a * pW x y)) / (‖x‖ * ‖y‖ * ‖x - y‖)) = …
  · rw [show ‖y‖ - pW x y = pP x y by unfold pW pP; ring, ER, show -a*‖x‖ = -a*pQ x y + -a*pW x y by unfold pW pQ; /-> ⊢ -a * ‖x‖ = -a * ((‖x‖ + ‖x - y‖ - ‖y‖) / 2) + -a * ((‖x‖ + ‖y‖ - ‖x - y‖) / 2) -/ ring]
    --> ⊢ ∑ i ∈ cube n, … * (… * (pP x y ^ i.1 * pW x y ^ i.2.2 * Real.exp (-a * pW x y)) / (‖x‖ * ‖y‖ * ‖x - y‖)) = (EV x y) P * Real.exp (-a * pQ x y + -a * pW x y + -b * ‖y‖) / (‖x‖ * ‖y‖ * ‖x - y‖)
    simp only [EV, d.ev, sum_mul, sum_div, Real.exp_add]; congr! 1; /-> x✝ : ℕ × ℕ × ℕ;  a✝ : x✝ ∈ cube n  ⊢ co P x✝.1 x✝.2.1 x✝.2.2 * Real.exp (-b * ‖y‖) * (pQ x y ^ x✝.2.1 * Real.exp (-a * pQ x y) * (pP x y ^ x✝.1 * pW x y ^ x✝.2.2 * Real.exp (-a * pW x y)) / (‖x‖ * ‖y‖ * ‖x - y‖)) = co P x✝.1 x✝.2.1 x✝.2.2 * (pP x y ^ x✝.1 * pQ x y ^ x✝.2.1 * pW x y ^ x✝.2.2) * (Real.exp (-a * pQ x y) * Real.exp (-a * pW x y) * Real.exp (-b * ‖y‖)) / (‖x‖ * ‖y‖ * ‖x - y‖) -/ ring
  --> ⊢ ∑ i ∈ cube n, co P i.1 i.2.1 i.2.2 * Real.exp (-b * ‖y‖) * (4 * Real.pi / ‖y‖ ^ 2 * (mu i.2.1 a * ∫ (w : ℝ) in 0..‖y‖, (‖y‖ - w) ^ i.1 * w ^ i.2.2 * Real.exp (-a * w))) = 4 * Real.pi / ‖y‖ ^ 2 * …
  · have A i (f : ℕ → ℝ) : ∑ l ∈ range (n-i), Z1 a n (co P) i l * f l = ∑ j ∈ range n, ∑ l ∈ range n, co P i j l * mu j a * f l := by
      rw [sum_ext n (by omega) fun l k => by simp [Z1, show n-(i+l) = 0 by omega], sum_comm]; congr! 1 with l
      --> l : ℕ;  a✝ : l ∈ range n  ⊢ Z1 a n (co P) i l * f l = ∑ x ∈ range n, co P i x l * mu x a * f l
      rw [← sum_mul, Z1, sum_ext n (by omega) fun j k => by rw [d _ _ _ (by omega), zero_mul]]
    simp only [HA, HB, mul_comm _ (Z1 _ _ _ _ _), mul_assoc (Z1 _ _ _ _ _), A]
    --> ⊢ … = 4 * Real.pi / ‖y‖ ^ 2 * (∑ x ∈ range n, (∑ x_1 ∈ range n, ↑(x_1.choose x) * (-1) ^ (x_1 - x) * ∑ j ∈ range n, ∑ l ∈ range n, co P x_1 j l * mu j a * mu (l + (x_1 - x)) a) * ‖y‖ ^ x * Real.exp (-b * ‖y‖) + ∑ x ∈ range n, (-∑ x_1 ∈ range n, (-1) ^ x_1 * ∑ j ∈ range n, ∑ l ∈ range n, co P x_1 j l * mu j a * (↑(l.choose x) * mu (x_1 + (l - x)) a)) * ‖y‖ ^ x * Real.exp (-(a + b) * ‖y‖))
    simp only [mul_sum, sum_mul, ← sum_neg_distrib, ← sum_add_distrib, cube, sum_product]
    rw [eq_comm, sum_comm]; refine sum_congr rfl fun i hi => ?_; rw [sum_comm]; refine sum_congr rfl fun j _ => ?_; rw [sum_comm]; refine sum_congr rfl fun l hl => ?_
    --> i : ℕ;  hi : i ∈ range n;  j : ℕ;  x✝ : j ∈ range n;  l : ℕ;  hl : l ∈ range n
    --> ⊢ ∑ x ∈ range n, 4 * Real.pi / ‖y‖ ^ 2 * (↑(i.choose x) * (-1) ^ (i - x) * (co P i j l * mu j a * mu (l + (i - x)) a) * ‖y‖ ^ x * Real.exp (-b * ‖y‖) + -((-1) ^ i * (co P i j l * mu j a * (↑(l.choose x) * mu (i + (l - x)) a))) * ‖y‖ ^ x * Real.exp (-(a + b) * ‖y‖)) = co P i j l * Real.exp (-b * ‖y‖) * (4 * Real.pi / ‖y‖ ^ 2 * (mu j a * ∫ (w : ℝ) in 0..‖y‖, (‖y‖ - w) ^ i * w ^ l * Real.exp (-a * w)))
    simp only [conv h (norm_nonneg y) (mem_range.1 hi) (mem_range.1 hl), mul_sum, neg_add, add_mul, Real.exp_add]; congr! 1; /-> a✝ : x✝ ∈ range n  ⊢ (long) -/ ring
def R1 (nb : ℕ) (ln : ℕ → ℕ) (be : ℕ → ℝ) (c : ℕ → ℕ → ℝ) (r : ℝ) : ℝ := ∑ e ∈ range nb, ∑ n ∈ range (ln e), c e n * r^n * Real.exp (-be e*r)
@[fun_prop] lemma R1_c (nb ln be c) : Continuous (R1 nb ln be c) := by unfold R1; /-> ⊢ Continuous fun r => ∑ e ∈ range nb, ∑ n ∈ range (ln e), c e n * r ^ n * Real.exp (-be e * r) -/ fun_prop
def cat {α} (K : ℕ) (f g : ℕ → α) (e : ℕ) : α := if e < K then f e else g (e-K)
def cat2 (K : ℕ) (f g : ℕ → ℕ → ℝ) (e n : ℕ) : ℝ := if e < K then f e n else g (e-K) n
lemma R1_cat (K L l m a b c d r) : R1 (K+L) (cat K l m) (cat K a b) (cat2 K c d) r = R1 K l a c r + R1 L m b d r := by
  simp only [R1, sum_range_add]; /-> ⊢ ∑ e ∈ range K, ∑ n ∈ range (cat K l m e), cat2 K c d e n * r ^ n * Real.exp (-cat K a b e * r) + ∑ x ∈ range L, ∑ n ∈ range (cat K l m (K + x)), cat2 K c d (K + x) n * r ^ n * Real.exp (-cat K a b (K + x) * r) = ∑ e ∈ range K, ∑ n ∈ range (l e), c e n * r ^ n * Real.exp (-a e * r) + ∑ e ∈ range L, ∑ n ∈ range (m e), d e n * r ^ n * Real.exp (-b e * r) -/ congr 1 <;> refine sum_congr rfl fun e h => ?_ <;> simp [cat, cat2, mem_range.1 h]
def HC (K : ℕ) (a : ℕ → ℝ) (n : ℕ → ℕ) (X : ℕ → Arr) := cat2 K (fun k => HA (a k) (n k) (X k)) (fun k => HB (a k) (n k) (X k))
lemma proj_sum (K) {a : ℕ → ℝ} (b : ℕ → ℝ) {P : ℕ → Pol} {n : ℕ → ℕ} (h : ∀ k, 0 < a k) (d : ∀ k < K, Deg (P k) (n k)) {y : Space} (hy : y ≠ 0) :
    HasI volume (fun x => ∑ k ∈ range K, ER (a k) (b k) (P k) x y / (‖x‖*‖y‖*‖x-y‖)) (4*Real.pi/‖y‖^2 * R1 (K+K) (cat K n n) (cat K b fun k => a k + b k) (HC K a n fun k => co (P k)) ‖y‖) :=
  (HasI.sum _ fun k m => proj_int (b k) (h k) (d k (mem_range.1 m)) hy).cg (fun _ => rfl) (by rw [HC, R1_cat, ← mul_sum, sum_add_distrib]; /-> ⊢ 4 * Real.pi / ‖y‖ ^ 2 * (∑ x ∈ range K, ∑ e ∈ range (n x), HA (a x) (n x) (co (P x)) e * ‖y‖ ^ e * Real.exp (-b x * ‖y‖) + ∑ x ∈ range K, ∑ e ∈ range (n x), HB (a x) (n x) (co (P x)) e * ‖y‖ ^ e * Real.exp (-(a x + b x) * ‖y‖)) = 4 * Real.pi / ‖y‖ ^ 2 * (R1 K n b (fun k => HA (a k) (n k) (co (P k))) ‖y‖ + R1 K n (fun k => a k + b k) (fun k => HB (a k) (n k) (co (P k))) ‖y‖) -/ rfl)

def crs (n x : Space) : Space := !₂[n 1*x 2-n 2*x 1, n 2*x 0-n 0*x 2, n 0*x 1-n 1*x 0]
def rot (n : Space) (c s : ℝ) (x : Space) : Space := ((1-c) * inner ℝ x n) • n + c • x + s • crs n x
lemma rot_ap (n : Space) (c s : ℝ) (x k) : rot n c s x k = (1-c) * inner ℝ x n * n k + c * x k + s * ![n 1*x 2-n 2*x 1, n 2*x 0-n 0*x 2, n 0*x 1-n 1*x 0] k := rfl
lemma rot_iso {n : Space} (h : ‖n‖ = 1) {c s : ℝ} (e : c^2+s^2 = 1) : ∃ R : Space ≃ₗᵢ[ℝ] Space, ⇑R = rot n c s ∧ R n = n := by
  have u := nsq n; rw [h] at u
  --> u : 1 ^ 2 = n.ofLp 0 ^ 2 + n.ofLp 1 ^ 2 + n.ofLp 2 ^ 2
  have N x : ‖rot n c s x‖ = ‖x‖ := by
    rw [← sq_eq_sq₀ (norm_nonneg _) (norm_nonneg _), nsq x, nsq]; simp [rot_ap, inn]
    linear_combination -((1-c)^2*(x 0*n 0+x 1*n 1+x 2*n 2)^2 + s^2*(x 0^2+x 1^2+x 2^2)) * u + (x 0^2+x 1^2+x 2^2-(x 0*n 0+x 1*n 1+x 2*n 2)^2) * e
  let L : Space →ₗᵢ[ℝ] Space := ⟨⟨⟨rot n c s, fun x y => by ext k; fin_cases k <;> simp [rot_ap, inn] <;> ring⟩, fun t x => by ext k; fin_cases k <;> simp [rot_ap, inn] <;> ring⟩, N⟩
  refine ⟨L.toLinearIsometryEquiv rfl, rfl, ?_⟩
  --> ⊢ (L.toLinearIsometryEquiv ⋯) n = n
  change rot n c s n = n; ext k; /-> k : Fin 3  ⊢ (rot n c s n).ofLp k = n.ofLp k -/ fin_cases k <;> simp [rot_ap, h] <;> ring
def av (n : Space) (f : Space → ℝ) (x : Space) : ℝ := (f x + f (rot n 0 1 x) + f (rot n (-1) 0 x) + f (rot n 0 (-1) x)) / 4
lemma azi {n : Space} (h : ‖n‖ = 1) (r : ℝ) (M : ℕ) (t : ℕ → Space → ℝ) (F : ℕ → Space → ℝ) (inv : ∀ m x z, ‖x‖ = ‖z‖ → ‖x - r • n‖ = ‖z - r • n‖ → F m x = F m z) {v}
    (I : HasI volume (fun x => ∑ m ∈ range M, t m x * F m x) v) : HasI volume (fun x => ∑ m ∈ range M, av n (t m) x * F m x) v := by
  have K (c s : ℝ) (e : c^2+s^2 = 1) : HasI volume (fun x => ∑ m ∈ range M, t m (rot n c s x) * F m x) v := by
    obtain ⟨R,a,b⟩ := rot_iso h e
    --> R : Space ≃ₗᵢ[ℝ] Space;  a : ⇑R = rot n c s;  b : R n = n
    refine HasI.cg ⟨R.measurePreserving.integrable_comp_of_integrable I.1, (R.measurePreserving.integral_comp R.toHomeomorph.measurableEmbedding _).trans I.2⟩ (fun x => ?_) rfl
    --> x : Space
    --> ⊢ ((fun x => ∑ m ∈ range M, t m x * F m x) ∘ ⇑R) x = ∑ m ∈ range M, t m (rot n c s x) * F m x
    simp only [Function.comp, ← a, fun m => inv m (R x) x (R.norm_map x) (by rw [← R.norm_map (x - _), map_sub, map_smul, b])]
  refine ((((I.add (K 0 1 (by simp))).add (K (-1) 0 (by simp))).add (K 0 (-1) (by simp))).smul (1/4)).cg (fun x => ?_) (by ring)
  --> x : Space
  --> ⊢ 1 / 4 * (∑ m ∈ range M, t m x * F m x + ∑ m ∈ range M, t m (rot n 0 1 x) * F m x + ∑ m ∈ range M, t m (rot n (-1) 0 x) * F m x + ∑ m ∈ range M, t m (rot n 0 (-1) x) * F m x) = ∑ m ∈ range M, av n (t m) x * F m x
  simp only [← sum_add_distrib, mul_sum, av]; congr! 1; /-> a✝ : x✝ ∈ range M  ⊢ 1 / 4 * (t x✝ x * F x✝ x + t x✝ (rot n 0 1 x) * F x✝ x + t x✝ (rot n (-1) 0 x) * F x✝ x + t x✝ (rot n 0 (-1) x) * F x✝ x) = (t x✝ x + t x✝ (rot n 0 1 x) + t x✝ (rot n (-1) 0 x) + t x✝ (rot n 0 (-1) x)) / 4 * F x✝ x -/ ring
end

/-! ## Tables -/
section
def poly (d : ℕ) : Pol := ∑ t ∈ range (Numerics.cnt d), MvPolynomial.monomial (ix (Numerics.pa d t) (Numerics.pb d t) (Numerics.pc d t)) (Numerics.pz d t)
def mulT (d : ℕ) (X : Arr) : Arr := fun i j l => ∑ t ∈ range (Numerics.cnt d), if Numerics.pa d t ≤ i ∧ Numerics.pb d t ≤ j ∧ Numerics.pc d t ≤ l then Numerics.pz d t * X (i-Numerics.pa d t) (j-Numerics.pb d t) (l-Numerics.pc d t) else 0
lemma mulT_co (d P) : mulT d (co P) = co (poly d * P) := by ext i j l; /-> i j l : ℕ  ⊢ mulT d (co P) i j l = co (poly d * P) i j l -/ simp only [mulT, poly, sum_mul, co_sum, co_mon]
abbrev PD (d e : ℕ) : Prop := ∀ t < Numerics.cnt d, Numerics.pa d t + Numerics.pb d t + Numerics.pc d t ≤ e
lemma Deg.mul {P n d e} (h : Deg P n) (k : PD d e) : Deg (poly d * P) (n+e) := fun i j l m => by
  --> ⊢ co (poly d * P) i j l = 0
  rw [← mulT_co]; refine sum_eq_zero fun t ht => ?_; have := k t (mem_range.1 ht)
  --> t : ℕ;  ht : t ∈ range (Numerics.cnt d)
  --> this : Numerics.pa d t + Numerics.pb d t + Numerics.pc d t ≤ e
  --> ⊢ (if Numerics.pa d t ≤ i ∧ Numerics.pb d t ≤ j ∧ Numerics.pc d t ≤ l then Numerics.pz d t * co P (i - Numerics.pa d t) (j - Numerics.pb d t) (l - Numerics.pc d t) else 0) = 0
  split; rw [h _ _ _ (by omega), mul_zero]; /-> h✝ : ¬(Numerics.pa d t ≤ i ∧ Numerics.pb d t ≤ j ∧ Numerics.pc d t ≤ l)  ⊢ 0 = 0 -/ rfl
def tm (p q w : ℝ) (c : ℕ) : ℝ := ((c/1000000 : ℕ) - 10000) / (c/1000%1000 : ℕ) * (p^(c%10) * q^(c/10%10) * w^(c/100%10))
lemma poly_ev (d : ℕ) (l : List ℕ) (h : (List.range (Numerics.cnt d)).map (Numerics.code d) = l) (p q w) : ev p q w (poly d) = (l.map (tm p q w)).sum := by
  simp only [poly, map_sum, ev_mon, ← h, List.map_map]; /-> ⊢ ∑ x ∈ range (Numerics.cnt d), Numerics.pz d x * (p ^ Numerics.pa d x * q ^ Numerics.pb d x * w ^ Numerics.pc d x) = (List.map (tm p q w ∘ Numerics.code d) (List.range (Numerics.cnt d))).sum -/ rfl
def Ac (c : ℕ) (x : Space) : ℝ := if c < 2 then 1 else if c = 2 then x 0 else if c = 3 then x 1 else x 2
def Leg (l : ℕ) (z : ℝ) : ℝ := if l = 0 then 1 else if l = 1 then z else if l = 2 then (3*z^2-1)/2 else (5*z^3-3*z)/2

@[simp] lemma pv1 (p q w : ℝ) : ev p q w (poly 1) = (p^2*q + p^2*w + p*q^2 + 2*p*q*w + p*w^2 + q^2*w + q*w^2) := by
  rw [poly_ev 1 [10001001012, 10001001102, 10001001021, 10002001111, 10001001201, 10001001120, 10001001210] (by decide +kernel)]; /-> ⊢ (List.map (tm p q w) [10001001012, 10001001102, 10001001021, 10002001111, 10001001201, 10001001120, 10001001210]).sum = … -/ norm_num [tm] <;> ring
@[simp] lemma pv2 (p q w : ℝ) : ev p q w (poly 2) = (p*q + p*w + q*w + w^2) := by
  rw [poly_ev 2 [10001001011, 10001001101, 10001001110, 10001001200] (by decide +kernel)]; /-> ⊢ (List.map (tm p q w) [10001001011, 10001001101, 10001001110, 10001001200]).sum = p * q + p * w + q * w + w ^ 2 -/ norm_num [tm] <;> ring
@[simp] lemma pv10 (p q w : ℝ) : ev p q w (poly 10) = (1) := by
  rw [poly_ev 10 [10001001000] (by decide +kernel)]; /-> ⊢ (List.map (tm p q w) [10001001000]).sum = 1 -/ norm_num [tm] <;> ring
@[simp] lemma pv19 (p q w : ℝ) : ev p q w (poly 19) = (q^2 + 2*q*w + w^2) := by
  rw [poly_ev 19 [10001001020, 10002001110, 10001001200] (by decide +kernel)]; /-> ⊢ (List.map (tm p q w) [10001001020, 10002001110, 10001001200]).sum = q ^ 2 + 2 * q * w + w ^ 2 -/ norm_num [tm] <;> ring
@[simp] lemma pv20 (p q w : ℝ) : ev p q w (poly 20) = (-p*q + p*w + q*w + w^2) := …  -- left out, as it's much like another proof
@[simp] lemma pv22 (p q w : ℝ) : ev p q w (poly 22) = (-p*q + p*w + q*w + w^2) := …  -- left out, as it's much like another proof
@[simp] lemma pv23 (p q w : ℝ) : ev p q w (poly 23) = (p^2 + 2*p*w + w^2) := by
  rw [poly_ev 23 [10001001002, 10002001101, 10001001200] (by decide +kernel)]; /-> ⊢ (List.map (tm p q w) [10001001002, 10002001101, 10001001200]).sum = p ^ 2 + 2 * p * w + w ^ 2 -/ norm_num [tm] <;> ring
@[simp] lemma pv28 (p q w : ℝ) : ev p q w (poly 28) = (4*p^2*q*w + 4*p*q^2*w + 4*p*q*w^2) := by
  rw [poly_ev 28 [10004001112, 10004001121, 10004001211] (by decide +kernel)]; /-> ⊢ (List.map (tm p q w) [10004001112, 10004001121, 10004001211]).sum = … -/ norm_num [tm] <;> ring
@[simp] lemma pv37 (p q w : ℝ) : ev p q w (poly 37) = (4*q^4/3 + 16*q^3*w/3 + 8*q^2*w^2 + 16*q*w^3/3 + 4*w^4/3) := by
  rw [poly_ev 37 [10004003040, 10016003130, 10008001220, 10016003310, 10004003400] (by decide +kernel)]; /-> ⊢ (List.map (tm p q w) [10004003040, 10016003130, 10008001220, 10016003310, 10004003400]).sum = … -/ norm_num [tm] <;> ring
@[simp] lemma pv38 (p q w : ℝ) : ev p q w (poly 38) = (-4*p*q^3/3 - 4*p*q^2*w/3 + 4*p*q*w^2/3 + 4*p*w^3/3 + 4*q^3*w/3 + 4*q^2*w^2 + 4*q*w^3 + 4*w^4/3) := by
  rw [poly_ev 38 [9996003031, 9996003121, 10004003211, 10004003301, 10004003130, 10004001220, 10004001310, 10004003400] (by decide +kernel)]; /-> ⊢ (List.map (tm p q w) [9996003031, 9996003121, 10004003211, 10004003301, 10004003130, 10004001220, 10004001310, 10004003400]).sum = … -/ norm_num [tm] <;> ring
@[simp] lemma pv39 (p q w : ℝ) : ev p q w (poly 39) = (4*p^2*q^2/3 - 16*p^2*q*w/3 + 4*p^2*w^2/3 - 16*p*q^2*w/3 - 8*p*q*w^2/3 + 8*p*w^3/3 + 4*q^2*w^2/3 + 8*q*w^3/3 + 4*w^4/3) := by
  rw [poly_ev 39 [10004003022, 9984003112, 10004003202, 9984003121, 9992003211, 10008003301, 10004003220, 10008003310, 10004003400] (by decide +kernel)]; /-> ⊢ (List.map (tm p q w) [10004003022, 9984003112, 10004003202, 9984003121, 9992003211, 10008003301, 10004003220, 10008003310, 10004003400]).sum = … -/ norm_num [tm] <;> ring
@[simp] lemma pv40 (p q w : ℝ) : ev p q w (poly 40) = (-4*p*q^3/3 - 4*p*q^2*w/3 + 4*p*q*w^2/3 + 4*p*w^3/3 + 4*q^3*w/3 + 4*q^2*w^2 + 4*q*w^3 + 4*w^4/3) := …  -- left out, as it's much like another proof
@[simp] lemma pv41 (p q w : ℝ) : ev p q w (poly 41) = (4*p^2*q^2/3 + 4*p^2*q*w/3 + 4*p^2*w^2/3 + 4*p*q^2*w/3 + 4*p*q*w^2 + 8*p*w^3/3 + 4*q^2*w^2/3 + 8*q*w^3/3 + 4*w^4/3) := by
  rw [poly_ev 41 [10004003022, 10004003112, 10004003202, 10004003121, 10004001211, 10008003301, 10004003220, 10008003310, 10004003400] (by decide +kernel)]; /-> ⊢ (List.map (tm p q w) [10004003022, 10004003112, 10004003202, 10004003121, 10004001211, 10008003301, 10004003220, 10008003310, 10004003400]).sum = … -/ norm_num [tm] <;> ring
@[simp] lemma pv42 (p q w : ℝ) : ev p q w (poly 42) = (-4*p^3*q/3 + 4*p^3*w/3 - 4*p^2*q*w/3 + 4*p^2*w^2 + 4*p*q*w^2/3 + 4*p*w^3 + 4*q*w^3/3 + 4*w^4/3) := by
  rw [poly_ev 42 [9996003013, 10004003103, 9996003112, 10004001202, 10004003211, 10004001301, 10004003310, 10004003400] (by decide +kernel)]; /-> ⊢ (List.map (tm p q w) [9996003013, 10004003103, 9996003112, 10004001202, 10004003211, 10004001301, 10004003310, 10004003400]).sum = … -/ norm_num [tm] <;> ring
@[simp] lemma pv43 (p q w : ℝ) : ev p q w (poly 43) = (4*p^2*q^2/3 - 16*p^2*q*w/3 + 4*p^2*w^2/3 - 16*p*q^2*w/3 - 8*p*q*w^2/3 + 8*p*w^3/3 + 4*q^2*w^2/3 + 8*q*w^3/3 + 4*w^4/3) := …  -- left out, as it's much like another proof
@[simp] lemma pv44 (p q w : ℝ) : ev p q w (poly 44) = (-4*p^3*q/3 + 4*p^3*w/3 - 4*p^2*q*w/3 + 4*p^2*w^2 + 4*p*q*w^2/3 + 4*p*w^3 + 4*q*w^3/3 + 4*w^4/3) := …  -- left out, as it's much like another proof
@[simp] lemma pv45 (p q w : ℝ) : ev p q w (poly 45) = (4*p^4/3 + 16*p^3*w/3 + 8*p^2*w^2 + 16*p*w^3/3 + 4*w^4/3) := by
  rw [poly_ev 45 [10004003004, 10016003103, 10008001202, 10016003301, 10004003400] (by decide +kernel)]; /-> ⊢ (List.map (tm p q w) [10004003004, 10016003103, 10008001202, 10016003301, 10004003400]).sum = … -/ norm_num [tm] <;> ring
@[simp] lemma pv50 (p q w : ℝ) : ev p q w (poly 50) = (1) := by
  rw [poly_ev 50 [10001001000] (by decide +kernel)]; norm_num [tm] <;> ring
@[simp] lemma pv53 (p q w : ℝ) : ev p q w (poly 53) = (-q - w + 2) := by
  rw [poly_ev 53 [9999001010, 9999001100, 10002001000] (by decide +kernel)]; /-> ⊢ (List.map (tm p q w) [9999001010, 9999001100, 10002001000]).sum = -q - w + 2 -/ norm_num [tm] <;> ring
@[simp] lemma pv56 (p q w : ℝ) : ev p q w (poly 56) = (-p*q + p*w + q*w + w^2) := …  -- left out, as it's much like another proof
@[simp] lemma pv62 (p q w : ℝ) : ev p q w (poly 62) = (-p*q + p*w + q*w + w^2) := …  -- left out, as it's much like another proof
@[simp] lemma pv63 (p q w : ℝ) : ev p q w (poly 63) = (p^2 + 2*p*w + w^2) := …  -- left out, as it's much like another proof
@[simp] lemma pv65 (p q w : ℝ) : ev p q w (poly 65) = (p*q^2 - 2*p*q - p*w^2 + 2*p*w - q^2*w - 2*q*w^2 + 2*q*w - w^3 + 2*w^2) := by
  rw [poly_ev 65 [10001001021, 9998001011, 9999001201, 10002001101, 9999001120, 9998001210, 10002001110, 9999001300, 10002001200] (by decide +kernel)]; /-> ⊢ (List.map (tm p q w) [10001001021, 9998001011, 9999001201, 10002001101, 9999001120, 9998001210, 10002001110, 9999001300, 10002001200]).sum = … -/ norm_num [tm] <;> ring
@[simp] lemma pv66 (p q w : ℝ) : ev p q w (poly 66) = (-p^2*q - p^2*w + 2*p^2 - 2*p*q*w - 2*p*w^2 + 4*p*w - q*w^2 - w^3 + 2*w^2) := by
  rw [poly_ev 66 [9999001012, 9999001102, 10002001002, 9998001111, 9998001201, 10004001101, 9999001210, 9999001300, 10002001200] (by decide +kernel)]; /-> ⊢ (List.map (tm p q w) [9999001012, 9999001102, 10002001002, 9998001111, 9998001201, 10004001101, 9999001210, 9999001300, 10002001200]).sum = … -/ norm_num [tm] <;> ring
@[simp] lemma pv68 (p q w : ℝ) : ev p q w (poly 68) = (q^2/3 + 2*q*w/3 + w^2/3) := by
  rw [poly_ev 68 [10001003020, 10002003110, 10001003200] (by decide +kernel)]; /-> ⊢ (List.map (tm p q w) [10001003020, 10002003110, 10001003200]).sum = q ^ 2 / 3 + 2 * q * w / 3 + w ^ 2 / 3 -/ norm_num [tm] <;> ring
@[simp] lemma pv69 (p q w : ℝ) : ev p q w (poly 69) = (-p*q/3 + p*w/3 + q*w/3 + w^2/3) := by
  rw [poly_ev 69 [9999003011, 10001003101, 10001003110, 10001003200] (by decide +kernel)]; /-> ⊢ (List.map (tm p q w) [9999003011, 10001003101, 10001003110, 10001003200]).sum = … -/ norm_num [tm] <;> ring
@[simp] lemma pv71 (p q w : ℝ) : ev p q w (poly 71) = (p^2*q^2 - 4*p^2*q*w + p^2*w^2 - 4*p*q^2*w - 2*p*q*w^2 + 2*p*w^3 + q^2*w^2 + 2*q*w^3 + w^4) := by
  rw [poly_ev 71 [10001001022, 9996001112, 10001001202, 9996001121, 9998001211, 10002001301, 10001001220, 10002001310, 10001001400] (by decide +kernel)]; /-> ⊢ (List.map (tm p q w) [10001001022, 9996001112, 10001001202, 9996001121, 9998001211, 10002001301, 10001001220, 10002001310, 10001001400]).sum = … -/ norm_num [tm] <;> ring
@[simp] lemma pv72 (p q w : ℝ) : ev p q w (poly 72) = (-p^3*q + p^3*w - p^2*q*w + 3*p^2*w^2 + p*q*w^2 + 3*p*w^3 + q*w^3 + w^4) := by
  rw [poly_ev 72 [9999001013, 10001001103, 9999001112, 10003001202, 10001001211, 10003001301, 10001001310, 10001001400] (by decide +kernel)]; /-> ⊢ (List.map (tm p q w) [9999001013, 10001001103, 9999001112, 10003001202, 10001001211, 10003001301, 10001001310, 10001001400]).sum = … -/ norm_num [tm] <;> ring
@[simp] lemma pv74 (p q w : ℝ) : ev p q w (poly 74) = (2*p^2*q*w + 2*p*q^2*w + 2*p*q*w^2) := …  -- left out, as it's much like another proof
@[simp] lemma pv86 (p q w : ℝ) : ev p q w (poly 86) = (p^2*q^2 - 4*p^2*q*w + p^2*w^2 - 4*p*q^2*w - 2*p*q*w^2 + 2*p*w^3 + q^2*w^2 + 2*q*w^3 + w^4) := …  -- left out, as it's much like another proof
@[simp] lemma pv87 (p q w : ℝ) : ev p q w (poly 87) = (-p^3*q + p^3*w - p^2*q*w + 3*p^2*w^2 + p*q*w^2 + 3*p*w^3 + q*w^3 + w^4) := …  -- left out, as it's much like another proof
@[simp] lemma pv88 (p q w : ℝ) : ev p q w (poly 88) = (p^4 + 4*p^3*w + 6*p^2*w^2 + 4*p*w^3 + w^4) := by
  rw [poly_ev 88 [10001001004, 10004001103, 10006001202, 10004001301, 10001001400] (by decide +kernel)]; /-> ⊢ (List.map (tm p q w) [10001001004, 10004001103, 10006001202, 10004001301, 10001001400]).sum = … -/ norm_num [tm] <;> ring
@[simp] lemma pv89 (p q w : ℝ) : ev p q w (poly 89) = (-p^2*q^3 + 3*p^2*q^2*w + 2*p^2*q^2 + 3*p^2*q*w^2 - 8*p^2*q*w - p^2*w^3 + 2*p^2*w^2 + 4*p*q^3*w + 6*p*q^2*w^2 - 8*p*q^2*w - 4*p*q*w^2 - 2*p*w^4 + 4*p*w^3 - q^3*w^2 - 3*q^2*w^3 + 2*q^2*w^2 - 3*q*w^4 + 4*q*w^3 - w^5 + 2*w^4) := by
  rw [poly_ev 89 [9999001032, 10003001122, 10002001022, 10003001212, 9992001112, 9999001302, 10002001202, 10004001131, 10006001221, 9992001121, 9996001211, 9998001401, 10004001301, 9999001230, 9997001320, 10002001220, 9997001410, 10004001310, 9999001500, 10002001400] (by decide +kernel)]; /-> ⊢ (List.map (tm p q w) [9999001032, 10003001122, 10002001022, 10003001212, 9992001112, 9999001302, 10002001202, 10004001131, 10006001221, 9992001121, 9996001211, 9998001401, 10004001301, 9999001230, 9997001320, 10002001220, 9997001410, 10004001310, 9999001500, 10002001400]).sum = … -/ norm_num [tm] <;> ring
@[simp] lemma pv90 (p q w : ℝ) : ev p q w (poly 90) = (p^3*q^2 - 2*p^3*q - p^3*w^2 + 2*p^3*w + p^2*q^2*w - 2*p^2*q*w^2 - 2*p^2*q*w - 3*p^2*w^3 + 6*p^2*w^2 - p*q^2*w^2 - 4*p*q*w^3 + 2*p*q*w^2 - 3*p*w^4 + 6*p*w^3 - q^2*w^3 - 2*q*w^4 + 2*q*w^3 - w^5 + 2*w^4) := by
  rw [poly_ev 90 [10001001023, 9998001013, 9999001203, 10002001103, 10001001122, 9998001212, 9998001112, 9997001302, 10006001202, 9999001221, 9996001311, 10002001211, 9997001401, 10006001301, 9999001320, 9998001410, 10002001310, 9999001500, 10002001400] (by decide +kernel)]; /-> ⊢ (List.map (tm p q w) [10001001023, 9998001013, 9999001203, 10002001103, 10001001122, 9998001212, 9998001112, 9997001302, 10006001202, 9999001221, 9996001311, 10002001211, 9997001401, 10006001301, 9999001320, 9998001410, 10002001310, 9999001500, 10002001400]).sum = … -/ norm_num [tm] <;> ring
@[simp] lemma pv91 (p q w : ℝ) : ev p q w (poly 91) = (-p^4*q - p^4*w + 2*p^4 - 4*p^3*q*w - 4*p^3*w^2 + 8*p^3*w - 6*p^2*q*w^2 - 6*p^2*w^3 + 12*p^2*w^2 - 4*p*q*w^3 - 4*p*w^4 + 8*p*w^3 - q*w^4 - w^5 + 2*w^4) := by
  rw [poly_ev 91 [9999001014, 9999001104, 10002001004, 9996001113, 9996001203, 10008001103, 9994001212, 9994001302, 10012001202, 9996001311, 9996001401, 10008001301, 9999001410, 9999001500, 10002001400] (by decide +kernel)]; /-> ⊢ (List.map (tm p q w) [9999001014, 9999001104, 10002001004, 9996001113, 9996001203, 10008001103, 9994001212, 9994001302, 10012001202, 9996001311, 9996001401, 10008001301, 9999001410, 9999001500, 10002001400]).sum = … -/ norm_num [tm] <;> ring
@[simp] lemma pv92 (p q w : ℝ) : ev p q w (poly 92) = (-p*q^3/5 - p*q^2*w/5 + p*q*w^2/5 + p*w^3/5 + q^3*w/5 + 3*q^2*w^2/5 + 3*q*w^3/5 + w^4/5) := by
  rw [poly_ev 92 [9999005031, 9999005121, 10001005211, 10001005301, 10001005130, 10003005220, 10003005310, 10001005400] (by decide +kernel)]; /-> ⊢ (List.map (tm p q w) [9999005031, 9999005121, 10001005211, 10001005301, 10001005130, 10003005220, 10003005310, 10001005400]).sum = … -/ norm_num [tm] <;> ring
@[simp] lemma pv93 (p q w : ℝ) : ev p q w (poly 93) = (p^2*q^2/5 + p^2*q*w/5 + p^2*w^2/5 + p*q^2*w/5 + 3*p*q*w^2/5 + 2*p*w^3/5 + q^2*w^2/5 + 2*q*w^3/5 + w^4/5) := by
  rw [poly_ev 93 [10001005022, 10001005112, 10001005202, 10001005121, 10003005211, 10002005301, 10001005220, 10002005310, 10001005400] (by decide +kernel)]; /-> ⊢ (List.map (tm p q w) [10001005022, 10001005112, 10001005202, 10001005121, 10003005211, 10002005301, 10001005220, 10002005310, 10001005400]).sum = … -/ norm_num [tm] <;> ring
@[simp] lemma pv94 (p q w : ℝ) : ev p q w (poly 94) = (-p^3*q/5 + p^3*w/5 - p^2*q*w/5 + 3*p^2*w^2/5 + p*q*w^2/5 + 3*p*w^3/5 + q*w^3/5 + w^4/5) := by
  rw [poly_ev 94 [9999005013, 10001005103, 9999005112, 10003005202, 10001005211, 10003005301, 10001005310, 10001005400] (by decide +kernel)]; /-> ⊢ (List.map (tm p q w) [9999005013, 10001005103, 9999005112, 10003005202, 10001005211, 10003005301, 10001005310, 10001005400]).sum = … -/ norm_num [tm] <;> ring
@[simp] lemma pv95 (p q w : ℝ) : ev p q w (poly 95) = (-p^3*q^3 + 9*p^3*q^2*w - 9*p^3*q*w^2 + p^3*w^3 + 9*p^2*q^3*w - 9*p^2*q^2*w^2 - 15*p^2*q*w^3 + 3*p^2*w^4 - 9*p*q^3*w^2 - 15*p*q^2*w^3 - 3*p*q*w^4 + 3*p*w^5 + q^3*w^3 + 3*q^2*w^4 + 3*q*w^5 + w^6) := by
  rw [poly_ev 95 [9999001033, 10009001123, 9991001213, 10001001303, 10009001132, 9991001222, 9985001312, 10003001402, 9991001231, 9985001321, 9997001411, 10003001501, 10001001330, 10003001420, 10003001510, 10001001600] (by decide +kernel)]; /-> ⊢ (List.map (tm p q w) [9999001033, 10009001123, 9991001213, 10001001303, 10009001132, 9991001222, 9985001312, 10003001402, 9991001231, 9985001321, 9997001411, 10003001501, 10001001330, 10003001420, 10003001510, 10001001600]).sum = … -/ norm_num [tm] <;> ring
@[simp] lemma pv96 (p q w : ℝ) : ev p q w (poly 96) = (p^4*q^2 - 4*p^4*q*w + p^4*w^2 - 2*p^3*q^2*w - 10*p^3*q*w^2 + 4*p^3*w^3 - 6*p^2*q^2*w^2 - 6*p^2*q*w^3 + 6*p^2*w^4 - 2*p*q^2*w^3 + 2*p*q*w^4 + 4*p*w^5 + q^2*w^4 + 2*q*w^5 + w^6) := by
  rw [poly_ev 96 [10001001024, 9996001114, 10001001204, 9998001123, 9990001213, 10004001303, 9994001222, 9994001312, 10006001402, 9998001321, 10002001411, 10004001501, 10001001420, 10002001510, 10001001600] (by decide +kernel)]; /-> ⊢ (List.map (tm p q w) [10001001024, 9996001114, 10001001204, 9998001123, 9990001213, 10004001303, 9994001222, 9994001312, 10006001402, 9998001321, 10002001411, 10004001501, 10001001420, 10002001510, 10001001600]).sum = … -/ norm_num [tm] <;> ring
@[simp] lemma pv97 (p q w : ℝ) : ev p q w (poly 97) = (-p^5*q + p^5*w - 3*p^4*q*w + 5*p^4*w^2 - 2*p^3*q*w^2 + 10*p^3*w^3 + 2*p^2*q*w^3 + 10*p^2*w^4 + 3*p*q*w^4 + 5*p*w^5 + q*w^5 + w^6) := by
  rw [poly_ev 97 [9999001015, 10001001105, 9997001114, 10005001204, 9998001213, 10010001303, 10002001312, 10010001402, 10003001411, 10005001501, 10001001510, 10001001600] (by decide +kernel)]; /-> ⊢ (List.map (tm p q w) [9999001015, 10001001105, 9997001114, 10005001204, 9998001213, 10010001303, 10002001312, 10010001402, 10003001411, 10005001501, 10001001510, 10001001600]).sum = … -/ norm_num [tm] <;> ring
@[simp] lemma pv100 (p q w : ℝ) : ev p q w (poly 100) = (0) := by
  rw [poly_ev 100 [] (by decide +kernel)]; /-> ⊢ (List.map (tm p q w) []).sum = 0 -/ rfl
@[simp] lemma pv103 (p q w : ℝ) : ev p q w (poly 103) = (0) := by
  rw [poly_ev 103 [] (by decide +kernel)]; rfl
@[simp] lemma pv106 (p q w : ℝ) : ev p q w (poly 106) = (0) := by
  rw [poly_ev 106 [] (by decide +kernel)]; rfl
@[simp] lemma pv109 (p q w : ℝ) : ev p q w (poly 109) = (1) := by
  rw [poly_ev 109 [10001001000] (by decide +kernel)]; norm_num [tm] <;> ring
@[simp] lemma pv112 (p q w : ℝ) : ev p q w (poly 112) = (0) := by
  rw [poly_ev 112 [] (by decide +kernel)]; rfl
@[simp] lemma pv115 (p q w : ℝ) : ev p q w (poly 115) = (-p - w + 2) := by
  rw [poly_ev 115 [9999001001, 9999001100, 10002001000] (by decide +kernel)]; /-> ⊢ (List.map (tm p q w) [9999001001, 9999001100, 10002001000]).sum = -p - w + 2 -/ norm_num [tm] <;> ring
@[simp] lemma pv118 (p q w : ℝ) : ev p q w (poly 118) = (-q - w + 2) := …  -- left out, as it's much like another proof
@[simp] lemma pv121 (p q w : ℝ) : ev p q w (poly 121) = (0) := by
  rw [poly_ev 121 [] (by decide +kernel)]; rfl
@[simp] lemma pv124 (p q w : ℝ) : ev p q w (poly 124) = (0) := by
  rw [poly_ev 124 [] (by decide +kernel)]; rfl
@[simp] lemma pv127 (p q w : ℝ) : ev p q w (poly 127) = (0) := by
  rw [poly_ev 127 [] (by decide +kernel)]; rfl
@[simp] lemma pv130 (p q w : ℝ) : ev p q w (poly 130) = (-p - w + 2) := …  -- left out, as it's much like another proof
@[simp] lemma pv133 (p q w : ℝ) : ev p q w (poly 133) = (q + w - 2) := by
  rw [poly_ev 133 [10001001010, 10001001100, 9998001000] (by decide +kernel)]; /-> ⊢ (List.map (tm p q w) [10001001010, 10001001100, 9998001000]).sum = q + w - 2 -/ norm_num [tm] <;> ring
@[simp] lemma pv136 (p q w : ℝ) : ev p q w (poly 136) = (0) := by
  rw [poly_ev 136 [] (by decide +kernel)]; rfl
@[simp] lemma pv139 (p q w : ℝ) : ev p q w (poly 139) = (0) := by
  rw [poly_ev 139 [] (by decide +kernel)]; rfl
@[simp] lemma pv142 (p q w : ℝ) : ev p q w (poly 142) = (0) := by
  rw [poly_ev 142 [] (by decide +kernel)]; rfl
@[simp] lemma pv145 (p q w : ℝ) : ev p q w (poly 145) = (0) := by
  rw [poly_ev 145 [] (by decide +kernel)]; rfl
@[simp] lemma pv148 (p q w : ℝ) : ev p q w (poly 148) = (0) := by
  rw [poly_ev 148 [] (by decide +kernel)]; rfl
@[simp] lemma pv151 (p q w : ℝ) : ev p q w (poly 151) = (p*q + p*w - 2*p + q*w - 2*q + w^2 - 4*w + 4) := by
  rw [poly_ev 151 [10001001011, 10001001101, 9998001001, 10001001110, 9998001010, 10001001200, 9996001100, 10004001000] (by decide +kernel)]; /-> ⊢ (List.map (tm p q w) [10001001011, 10001001101, 9998001001, 10001001110, 9998001010, 10001001200, 9996001100, 10004001000]).sum = … -/ norm_num [tm] <;> ring

-- Left out here: 18 repetitive declarations (pv154, pv157, pv160, …, pv190).
@[simp] lemma pv191 (p q w : ℝ) : ev p q w (poly 191) = (-1) := by
  rw [poly_ev 191 [9999001000] (by decide +kernel)]; /-> ⊢ (List.map (tm p q w) [9999001000]).sum = -1 -/ norm_num [tm] <;> ring

-- Left out here: 48 repetitive declarations (pv193, pv194, pv196, …, pv264).
@[simp] lemma pv300 (p q w : ℝ) : ev p q w (poly 300) = (2*p*q + 2*p*w + 2*q*w + 2*w^2) := by
  rw [poly_ev 300 [10002001011, 10002001101, 10002001110, 10002001200] (by decide +kernel)]; /-> ⊢ (List.map (tm p q w) [10002001011, 10002001101, 10002001110, 10002001200]).sum = … -/ norm_num [tm] <;> ring
@[simp] lemma pv301 (p q w : ℝ) : ev p q w (poly 301) = (p*q^3/8 + 3*p*q^2*w/8 - p*q^2/4 + 3*p*q*w^2/8 - p*q*w/2 + p*q/4 + p*w^3/8 - p*w^2/4 + p*w/4 + q^3*w/8 + 3*q^2*w^2/8 - q^2*w/4 + 3*q*w^3/8 - q*w^2/2 + q*w/4 + w^4/8 - w^3/4 + w^2/4) := by
  rw [poly_ev 301 [10001008031, 10003008121, 9999004021, 10003008211, 9999002111, 10001004011, 10001008301, 9999004201, 10001004101, 10001008130, 10003008220, 9999004120, 10003008310, 9999002210, 10001004110, 10001008400, 9999004300, 10001004200] (by decide +kernel)]; /-> ⊢ (List.map (tm p q w) [10001008031, 10003008121, 9999004021, 10003008211, 9999002111, 10001004011, 10001008301, 9999004201, 10001004101, 10001008130, 10003008220, 9999004120, 10003008310, 9999002210, 10001004110, 10001008400, 9999004300, 10001004200]).sum = … -/ norm_num [tm] <;> ring
@[simp] lemma pv302 (p q w : ℝ) : ev p q w (poly 302) = (-p*q - p*w - q*w - w^2) := by
  rw [poly_ev 302 [9999001011, 9999001101, 9999001110, 9999001200] (by decide +kernel)]; /-> ⊢ (List.map (tm p q w) [9999001011, 9999001101, 9999001110, 9999001200]).sum = -p * q - p * w - q * w - w ^ 2 -/ norm_num [tm] <;> ring
@[simp] lemma pv303 (p q w : ℝ) : ev p q w (poly 303) = (-p^2*q*w/16 + p^2*q/16 - p^2*w^2/16 + p^2*w/16 - p*q^2*w/16 + p*q^2/16 - 3*p*q*w^2/16 + p*q*w/4 - p*q/8 - p*w^3/8 + 3*p*w^2/16 - p*w/8 - q^2*w^2/16 + q^2*w/16 - q*w^3/8 + 3*q*w^2/16 - q*w/8 - w^4/16 + w^3/8 - w^2/8) := by
  rw [poly_ev 303 [9999016112, 10001016012, 9999016202, 10001016102, 9999016121, 10001016021, 9997016211, 10001004111, 9999008011, 9999008301, 10003016201, 9999008101, 9999016220, 10001016120, 9999008310, 10003016210, 9999008110, 9999016400, 10001008300, 9999008200] (by decide +kernel)]; /-> ⊢ (List.map (tm p q w) [9999016112, 10001016012, 9999016202, 10001016102, 9999016121, 10001016021, 9997016211, 10001004111, 9999008011, 9999008301, 10003016201, 9999008101, 9999016220, 10001016120, 9999008310, 10003016210, 9999008110, 9999016400, 10001008300, 9999008200]).sum = … -/ norm_num [tm] <;> ring
@[simp] lemma pv304 (p q w : ℝ) : ev p q w (poly 304) = (-2*p^2*q - 2*p^2*w - 4*p*q*w + 4*p*q - 4*p*w^2 + 4*p*w - 2*q*w^2 + 4*q*w - 2*w^3 + 4*w^2) := by
  rw [poly_ev 304 [9998001012, 9998001102, 9996001111, 10004001011, 9996001201, 10004001101, 9998001210, 10004001110, 9998001300, 10004001200] (by decide +kernel)]; /-> ⊢ (List.map (tm p q w) [9998001012, 9998001102, 9996001111, 10004001011, 9996001201, 10004001101, 9998001210, 10004001110, 9998001300, 10004001200]).sum = … -/ norm_num [tm] <;> ring
@[simp] lemma pv305 (p q w : ℝ) : ev p q w (poly 305) = (-p^2*q^3/8 - 3*p^2*q^2*w/8 + p^2*q^2/4 - 3*p^2*q*w^2/8 + p^2*q*w/2 - p^2*q/4 - p^2*w^3/8 + p^2*w^2/4 - p^2*w/4 - p*q^3*w/4 + p*q^3/4 - 3*p*q^2*w^2/4 + 5*p*q^2*w/4 - p*q^2/2 - 3*p*q*w^3/4 + 7*p*q*w^2/4 - 3*p*q*w/2 + p*q/2 - p*w^4/4 + 3*p*w^3/4 - p*w^2 + p*w/2 - q^3*w^2/8 + q^3*w/4 - 3*q^2*w^3/8 + q^2*w^2 - q^2*w/2 - 3*q*w^4/8 + 5*q*w^3/4 - 5*q*w^2/4 + q*w/2 - w^5/8 + w^4/2 - 3*w^3/4 + w^2/2) := by
  rw [poly_ev 305 [9999008032, 9997008122, 10001004022, 9997008212, 10001002112, 9999004012, 9999008302, 10001004202, 9999004102, 9999004131, 10001004031, 9997004221, 10005004121, 9999002021, 9997004311, 10007004211, 9997002111, 10001002011, 9999004401, 10003004301, 9999001201, 10001002101, 9999008230, 10001004130, 9997008320, 10001001220, 9999002120, 9997008410, 10005004310, 9995004210, 10001002110, 9999008500, 10001002400, 9997004300, 10001002200] (by decide +kernel)]; norm_num [tm] <;> ring
@[simp] lemma pv306 (p q w : ℝ) : ev p q w (poly 306) = (p*q^2 + 2*p*q*w - 2*p*q + p*w^2 - 2*p*w + q^2*w + 2*q*w^2 - 2*q*w + w^3 - 2*w^2) := by
  rw [poly_ev 306 [10001001021, 10002001111, 9998001011, 10001001201, 9998001101, 10001001120, 10002001210, 9998001110, 10001001300, 9998001200] (by decide +kernel)]; /-> ⊢ (List.map (tm p q w) [10001001021, 10002001111, 9998001011, 10001001201, 9998001101, 10001001120, 10002001210, 9998001110, 10001001300, 9998001200]).sum = … -/ norm_num [tm] <;> ring
@[simp] lemma pv307 (p q w : ℝ) : ev p q w (poly 307) = (p^2*q^2*w/16 - p^2*q^2/16 + p^2*q*w^2/8 - p^2*q*w/4 + p^2*q/8 + p^2*w^3/16 - 3*p^2*w^2/16 + p^2*w/8 + p*q^3*w/16 - p*q^3/16 + p*q^2*w^2/4 - 7*p*q^2*w/16 + p*q^2/4 + 5*p*q*w^3/16 - 13*p*q*w^2/16 + 3*p*q*w/4 - p*q/4 + p*w^4/8 - 7*p*w^3/16 + p*w^2/2 - p*w/4 + q^3*w^2/16 - q^3*w/16 + 3*q^2*w^3/16 - 3*q^2*w^2/8 + q^2*w/4 + 3*q*w^4/16 - 9*q*w^3/16 + 5*q*w^2/8 - q*w/4 + w^5/16 - w^4/4 + 3*w^3/8 - w^2/4) := by
  rw [poly_ev 307 [10001016122, 9999016022, 10001008212, 9999004112, 10001008012, 10001016302, 9997016202, 10001008102, 10001016131, 9999016031, 10001004221, 9993016121, 10001004021, 10005016311, 9987016211, 10003004111, 9999004011, 10001008401, 9993016301, 10001002201, 9999004101, 10001016230, 9999016130, 10003016320, 9997008220, 10001004120, 10003016410, 9991016310, 10005008210, 9999004110, 10001016500, 9999004400, 10003008300, 9999004200] (by decide +kernel)]; norm_num [tm] <;> ring
@[simp] lemma pv308 (p q w : ℝ) : ev p q w (poly 308) = (2*p^3*q + 2*p^3*w + 6*p^2*q*w + 6*p^2*w^2 + 6*p*q*w^2 + 6*p*w^3 + 2*q*w^3 + 2*w^4) := by
  rw [poly_ev 308 [10002001013, 10002001103, 10006001112, 10006001202, 10006001211, 10006001301, 10002001310, 10002001400] (by decide +kernel)]; /-> ⊢ (List.map (tm p q w) [10002001013, 10002001103, 10006001112, 10006001202, 10006001211, 10006001301, 10002001310, 10002001400]).sum = … -/ norm_num [tm] <;> ring
@[simp] lemma pv309 (p q w : ℝ) : ev p q w (poly 309) = (p^3*q^3/8 + 3*p^3*q^2*w/8 - p^3*q^2/4 + 3*p^3*q*w^2/8 - p^3*q*w/2 + p^3*q/4 + p^3*w^3/8 - p^3*w^2/4 + p^3*w/4 + 3*p^2*q^3*w/8 + 9*p^2*q^2*w^2/8 - 3*p^2*q^2*w/4 + 9*p^2*q*w^3/8 - 3*p^2*q*w^2/2 + 3*p^2*q*w/4 + 3*p^2*w^4/8 - 3*p^2*w^3/4 + 3*p^2*w^2/4 + 3*p*q^3*w^2/8 + 9*p*q^2*w^3/8 - 3*p*q^2*w^2/4 + 9*p*q*w^4/8 - 3*p*q*w^3/2 + 3*p*q*w^2/4 + 3*p*w^5/8 - 3*p*w^4/4 + 3*p*w^3/4 + q^3*w^3/8 + 3*q^2*w^4/8 - q^2*w^3/4 + 3*q*w^5/8 - q*w^4/2 + q*w^3/4 + w^6/8 - w^5/4 + w^4/4) := by
  rw [poly_ev 309 [10001008033, 10003008123, 9999004023, 10003008213, 9999002113, 10001004013, 10001008303, 9999004203, 10001004103, 10003008132, 10009008222, 9997004122, 10009008312, 9997002212, 10003004112, 10003008402, 9997004302, 10003004202, 10003008231, 10009008321, 9997004221, 10009008411, 9997002311, 10003004211, 10003008501, 9997004401, 10003004301, 10001008330, 10003008420, 9999004320, 10003008510, 9999002410, 10001004310, 10001008600, 9999004500, 10001004400] (by decide +kernel)]; norm_num [tm] <;> ring
@[simp] lemma pv310 (p q w : ℝ) : ev p q w (poly 310) = (p^2*q^2 - p^2*w^2 - 2*p*q*w^2 - 2*p*w^3 - q^2*w^2 - 2*q*w^3 - w^4) := by
  rw [poly_ev 310 [10001001022, 9999001202, 9998001211, 9998001301, 9999001220, 9998001310, 9999001400] (by decide +kernel)]; /-> ⊢ (List.map (tm p q w) [10001001022, 9999001202, 9998001211, 9998001301, 9999001220, 9998001310, 9999001400]).sum = … -/ norm_num [tm] <;> ring
@[simp] lemma pv311 (p q w : ℝ) : ev p q w (poly 311) = (p^3*q^2*w/16 - p^3*q^2/16 - p^3*w^3/16 + p^3*w^2/16 + p^2*q^3*w/16 - p^2*q^3/16 + p^2*q^2*w^2/16 - p^2*q^2*w/8 + p^2*q^2/8 - 3*p^2*q*w^3/16 + 3*p^2*q*w^2/16 - 3*p^2*w^4/16 + p^2*w^3/4 - p^2*w^2/8 - 3*p*q^2*w^3/16 + 3*p*q^2*w^2/16 - 3*p*q*w^4/8 + p*q*w^3/2 - p*q*w^2/4 - 3*p*w^5/16 + 5*p*w^4/16 - p*w^3/4 - q^3*w^3/16 + q^3*w^2/16 - 3*q^2*w^4/16 + q^2*w^3/4 - q^2*w^2/8 - 3*q*w^5/16 + 5*q*w^4/16 - q*w^3/4 - w^6/16 + w^5/8 - w^4/8) := by
  rw [poly_ev 311 [10001016123, 9999016023, 9999016303, 10001016203, 10001016132, 9999016032, 10001016222, 9999008122, 10001008022, 9997016312, 10003016212, 9997016402, 10001004302, 9999008202, 9997016321, 10003016221, 9997008411, 10001002311, 9999004211, 9997016501, 10005016401, 9999004301, 9999016330, 10001016230, 9997016420, 10001004320, 9999008220, 9997016510, 10005016410, 9999004310, 9999016600, 10001008500, 9999008400] (by decide +kernel)]; norm_num [tm] <;> ring
@[simp] lemma pv400 (p q w : ℝ) : ev p q w (poly 400) = (-p^2 - 2*p*q - 2*p*w - q^2 - 2*q*w) := by
  rw [poly_ev 400 [9999001002, 9998001011, 9998001101, 9999001020, 9998001110] (by decide +kernel)]; /-> ⊢ (List.map (tm p q w) [9999001002, 9998001011, 9998001101, 9999001020, 9998001110]).sum = … -/ norm_num [tm] <;> ring
@[simp] lemma pv404 (p q w : ℝ) : ev p q w (poly 404) = (p^2/2 - p*q - p*w - q^2/2 - q*w - w^2) := by
  rw [poly_ev 404 [10001002002, 9999001011, 9999001101, 9999002020, 9999001110, 9999001200] (by decide +kernel)]; /-> ⊢ (List.map (tm p q w) [10001002002, 9999001011, 9999001101, 9999002020, 9999001110, 9999001200]).sum = … -/ norm_num [tm] <;> ring
@[simp] lemma pv405 (p q w : ℝ) : ev p q w (poly 405) = (-p^2*q/2 - p^2*w - p*q^2/2 - p*q*w - p*w^2) := by
  rw [poly_ev 405 [9999002012, 9999001102, 9999002021, 9999001111, 9999001201] (by decide +kernel)]; /-> ⊢ (List.map (tm p q w) [9999002012, 9999001102, 9999002021, 9999001111, 9999001201]).sum = … -/ norm_num [tm] <;> ring
@[simp] lemma pv408 (p q w : ℝ) : ev p q w (poly 408) = (-p^2/2 - p*q - p*w + q^2/2 - q*w - w^2) := by
  rw [poly_ev 408 [9999002002, 9999001011, 9999001101, 10001002020, 9999001110, 9999001200] (by decide +kernel)]; /-> ⊢ (List.map (tm p q w) [9999002002, 9999001011, 9999001101, 10001002020, 9999001110, 9999001200]).sum = … -/ norm_num [tm] <;> ring
@[simp] lemma pv409 (p q w : ℝ) : ev p q w (poly 409) = (0) := by
  rw [poly_ev 409 [] (by decide +kernel)]; rfl
@[simp] lemma pv410 (p q w : ℝ) : ev p q w (poly 410) = (-p^2*q/2 - p*q^2/2 - p*q*w - q^2*w - q*w^2) := by
  rw [poly_ev 410 [9999002012, 9999002021, 9999001111, 9999001120, 9999001210] (by decide +kernel)]; /-> ⊢ (List.map (tm p q w) [9999002012, 9999002021, 9999001111, 9999001120, 9999001210]).sum = … -/ norm_num [tm] <;> ring
@[simp] lemma pv412 (p q w : ℝ) : ev p q w (poly 412) = (-p^2/2 - q^2/2 + w^2) := by
  rw [poly_ev 412 [9999002002, 9999002020, 10001001200] (by decide +kernel)]; /-> ⊢ (List.map (tm p q w) [9999002002, 9999002020, 10001001200]).sum = -p ^ 2 / 2 - q ^ 2 / 2 + w ^ 2 -/ norm_num [tm] <;> ring
@[simp] lemma pv413 (p q w : ℝ) : ev p q w (poly 413) = (p^2*w + p*w^2) := by
  rw [poly_ev 413 [10001001102, 10001001201] (by decide +kernel)]; /-> ⊢ (List.map (tm p q w) [10001001102, 10001001201]).sum = p ^ 2 * w + p * w ^ 2 -/ norm_num [tm] <;> ring
@[simp] lemma pv414 (p q w : ℝ) : ev p q w (poly 414) = (q^2*w + q*w^2) := by
  rw [poly_ev 414 [10001001120, 10001001210] (by decide +kernel)]; /-> ⊢ (List.map (tm p q w) [10001001120, 10001001210]).sum = q ^ 2 * w + q * w ^ 2 -/ norm_num [tm] <;> ring
@[simp] lemma pv415 (p q w : ℝ) : ev p q w (poly 415) = (-p^2*w/2 - p*w^2/2 - q^2*w/2 - q*w^2/2) := by
  rw [poly_ev 415 [9999002102, 9999002201, 9999002120, 9999002210] (by decide +kernel)]; /-> ⊢ (List.map (tm p q w) [9999002102, 9999002201, 9999002120, 9999002210]).sum = … -/ norm_num [tm] <;> ring
@[simp] lemma pv544 (p q w : ℝ) : ev p q w (poly 544) = (-p^2 - 2*p*q - 2*p*w - q^2 - 2*q*w) := …  -- left out, as it's much like another proof
@[simp] lemma pv548 (p q w : ℝ) : ev p q w (poly 548) = (p^2 - p*q - p*w - q^2/2 - q*w - 3*w^2/2) := by
  rw [poly_ev 548 [10001001002, 9999001011, 9999001101, 9999002020, 9999001110, 9997002200] (by decide +kernel)]; /-> ⊢ (List.map (tm p q w) [10001001002, 9999001011, 9999001101, 9999002020, 9999001110, 9997002200]).sum = … -/ norm_num [tm] <;> ring
@[simp] lemma pv549 (p q w : ℝ) : ev p q w (poly 549) = (-p^2*q/2 - p^2*w - p*q^2/2 - p*q*w - p*w^2) := …  -- left out, as it's much like another proof
@[simp] lemma pv552 (p q w : ℝ) : ev p q w (poly 552) = (-p^2 - 2*p*q - 2*p*w + q^2/2 - 2*q*w - 3*w^2/2) := by
  rw [poly_ev 552 [9999001002, 9998001011, 9998001101, 10001002020, 9998001110, 9997002200] (by decide +kernel)]; /-> ⊢ (List.map (tm p q w) [9999001002, 9998001011, 9998001101, 10001002020, 9998001110, 9997002200]).sum = … -/ norm_num [tm] <;> ring
@[simp] lemma pv553 (p q w : ℝ) : ev p q w (poly 553) = (0) := by
  rw [poly_ev 553 [] (by decide +kernel)]; rfl
@[simp] lemma pv554 (p q w : ℝ) : ev p q w (poly 554) = (-p^2*q/2 - p*q^2/2 - p*q*w - q^2*w - q*w^2) := …  -- left out, as it's much like another proof
@[simp] lemma pv556 (p q w : ℝ) : ev p q w (poly 556) = (-p^2 - q^2/2 + 3*w^2/2) := by
  rw [poly_ev 556 [9999001002, 9999002020, 10003002200] (by decide +kernel)]; /-> ⊢ (List.map (tm p q w) [9999001002, 9999002020, 10003002200]).sum = -p ^ 2 - q ^ 2 / 2 + 3 * w ^ 2 / 2 -/ norm_num [tm] <;> ring
@[simp] lemma pv557 (p q w : ℝ) : ev p q w (poly 557) = (p^2*w + p*w^2) := by
  rw [poly_ev 557 [10001001102, 10001001201] (by decide +kernel)]; norm_num [tm] <;> ring
@[simp] lemma pv558 (p q w : ℝ) : ev p q w (poly 558) = (q^2*w + q*w^2) := by
  rw [poly_ev 558 [10001001120, 10001001210] (by decide +kernel)]; norm_num [tm] <;> ring
@[simp] lemma pv559 (p q w : ℝ) : ev p q w (poly 559) = (-p^2*w/2 - p*w^2/2 - q^2*w/2 - q*w^2/2) := …  -- left out, as it's much like another proof
@[simp] lemma pv560 (p q w : ℝ) : ev p q w (poly 560) = (0) := by
  rw [poly_ev 560 [] (by decide +kernel)]; rfl
@[simp] lemma pv564 (p q w : ℝ) : ev p q w (poly 564) = (p*q/2 + p*w/2 + q*w/2 + w^2/2) := …  -- left out, as it's much like another proof
@[simp] lemma pv565 (p q w : ℝ) : ev p q w (poly 565) = (0) := by
  rw [poly_ev 565 [] (by decide +kernel)]; rfl
@[simp] lemma pv568 (p q w : ℝ) : ev p q w (poly 568) = (p*q/2 + p*w/2 + q*w/2 + w^2/2) := …  -- left out, as it's much like another proof
@[simp] lemma pv569 (p q w : ℝ) : ev p q w (poly 569) = (0) := by
  rw [poly_ev 569 [] (by decide +kernel)]; rfl
@[simp] lemma pv570 (p q w : ℝ) : ev p q w (poly 570) = (0) := by
  rw [poly_ev 570 [] (by decide +kernel)]; rfl
@[simp] lemma pv572 (p q w : ℝ) : ev p q w (poly 572) = (-p*q/2 - p*w/2 - q*w/2 - w^2/2) := by
  rw [poly_ev 572 [9999002011, 9999002101, 9999002110, 9999002200] (by decide +kernel)]; /-> ⊢ (List.map (tm p q w) [9999002011, 9999002101, 9999002110, 9999002200]).sum = … -/ norm_num [tm] <;> ring

-- Left out here: 14 repetitive declarations (pv573, pv574, pv575, …, pv608).
@[simp] lemma pv612 (p q w : ℝ) : ev p q w (poly 612) = (p^2/2 - 2*p*q - 2*p*w - q^2 - 2*q*w - 3*w^2/2) := by
  rw [poly_ev 612 [10001002002, 9998001011, 9998001101, 9999001020, 9998001110, 9997002200] (by decide +kernel)]; /-> ⊢ (List.map (tm p q w) [10001002002, 9998001011, 9998001101, 9999001020, 9998001110, 9997002200]).sum = … -/ norm_num [tm] <;> ring
@[simp] lemma pv613 (p q w : ℝ) : ev p q w (poly 613) = (-p^2*q/2 - p^2*w - p*q^2/2 - p*q*w - p*w^2) := …  -- left out, as it's much like another proof
@[simp] lemma pv616 (p q w : ℝ) : ev p q w (poly 616) = (-p^2/2 - p*q - p*w + q^2 - q*w - 3*w^2/2) := …  -- left out, as it's much like another proof
@[simp] lemma pv617 (p q w : ℝ) : ev p q w (poly 617) = (0) := by
  rw [poly_ev 617 [] (by decide +kernel)]; rfl
@[simp] lemma pv618 (p q w : ℝ) : ev p q w (poly 618) = (-p^2*q/2 - p*q^2/2 - p*q*w - q^2*w - q*w^2) := …  -- left out, as it's much like another proof
@[simp] lemma pv620 (p q w : ℝ) : ev p q w (poly 620) = (-p^2/2 - q^2 + 3*w^2/2) := by
  rw [poly_ev 620 [9999002002, 9999001020, 10003002200] (by decide +kernel)]; /-> ⊢ (List.map (tm p q w) [9999002002, 9999001020, 10003002200]).sum = -p ^ 2 / 2 - q ^ 2 + 3 * w ^ 2 / 2 -/ norm_num [tm] <;> ring
@[simp] lemma pv621 (p q w : ℝ) : ev p q w (poly 621) = (p^2*w + p*w^2) := by
  rw [poly_ev 621 [10001001102, 10001001201] (by decide +kernel)]; norm_num [tm] <;> ring
@[simp] lemma pv622 (p q w : ℝ) : ev p q w (poly 622) = (q^2*w + q*w^2) := by
  rw [poly_ev 622 [10001001120, 10001001210] (by decide +kernel)]; norm_num [tm] <;> ring
@[simp] lemma pv623 (p q w : ℝ) : ev p q w (poly 623) = (-p^2*w/2 - p*w^2/2 - q^2*w/2 - q*w^2/2) := …  -- left out, as it's much like another proof
@[simp] lemma pv688 (p q w : ℝ) : ev p q w (poly 688) = (-p^2 - 2*p*q - 2*p*w - q^2 - 2*q*w) := …  -- left out, as it's much like another proof
@[simp] lemma pv692 (p q w : ℝ) : ev p q w (poly 692) = (p^2 - 2*p*q - 2*p*w - q^2 - 2*q*w - 2*w^2) := by
  rw [poly_ev 692 [10001001002, 9998001011, 9998001101, 9999001020, 9998001110, 9998001200] (by decide +kernel)]; /-> ⊢ (List.map (tm p q w) [10001001002, 9998001011, 9998001101, 9999001020, 9998001110, 9998001200]).sum = … -/ norm_num [tm] <;> ring
@[simp] lemma pv693 (p q w : ℝ) : ev p q w (poly 693) = (-p^2*q/2 - p^2*w - p*q^2/2 - p*q*w - p*w^2) := …  -- left out, as it's much like another proof
@[simp] lemma pv696 (p q w : ℝ) : ev p q w (poly 696) = (-p^2 - 2*p*q - 2*p*w + q^2 - 2*q*w - 2*w^2) := …  -- left out, as it's much like another proof
@[simp] lemma pv697 (p q w : ℝ) : ev p q w (poly 697) = (0) := by
  rw [poly_ev 697 [] (by decide +kernel)]; rfl
@[simp] lemma pv698 (p q w : ℝ) : ev p q w (poly 698) = (-p^2*q/2 - p*q^2/2 - p*q*w - q^2*w - q*w^2) := …  -- left out, as it's much like another proof
@[simp] lemma pv700 (p q w : ℝ) : ev p q w (poly 700) = (-p^2 - q^2 + 2*w^2) := by
  rw [poly_ev 700 [9999001002, 9999001020, 10002001200] (by decide +kernel)]; /-> ⊢ (List.map (tm p q w) [9999001002, 9999001020, 10002001200]).sum = -p ^ 2 - q ^ 2 + 2 * w ^ 2 -/ norm_num [tm] <;> ring
@[simp] lemma pv701 (p q w : ℝ) : ev p q w (poly 701) = (p^2*w + p*w^2) := by
  rw [poly_ev 701 [10001001102, 10001001201] (by decide +kernel)]; norm_num [tm] <;> ring
@[simp] lemma pv702 (p q w : ℝ) : ev p q w (poly 702) = (q^2*w + q*w^2) := by
  rw [poly_ev 702 [10001001120, 10001001210] (by decide +kernel)]; norm_num [tm] <;> ring
@[simp] lemma pv703 (p q w : ℝ) : ev p q w (poly 703) = (-p^2*w/2 - p*w^2/2 - q^2*w/2 - q*w^2/2) := …  -- left out, as it's much like another proof
@[simp] lemma pv832 (p q w : ℝ) : ev p q w (poly 832) = (-p^2 - 2*p*q - 2*p*w - q^2 - 2*q*w) := …  -- left out, as it's much like another proof
@[simp] lemma pv836 (p q w : ℝ) : ev p q w (poly 836) = (3*p^2/2 - p*q - p*w - q^2/2 - q*w - 2*w^2) := by
  rw [poly_ev 836 [10003002002, 9999001011, 9999001101, 9999002020, 9999001110, 9998001200] (by decide +kernel)]; /-> ⊢ (List.map (tm p q w) [10003002002, 9999001011, 9999001101, 9999002020, 9999001110, 9998001200]).sum = … -/ norm_num [tm] <;> ring
@[simp] lemma pv837 (p q w : ℝ) : ev p q w (poly 837) = (-p^2*q/2 - p^2*w - p*q^2/2 - p*q*w - p*w^2) := …  -- left out, as it's much like another proof
@[simp] lemma pv840 (p q w : ℝ) : ev p q w (poly 840) = (-3*p^2/2 - 3*p*q - 3*p*w + q^2/2 - 3*q*w - 2*w^2) := …  -- left out, as it's much like another proof
@[simp] lemma pv841 (p q w : ℝ) : ev p q w (poly 841) = (0) := by
  rw [poly_ev 841 [] (by decide +kernel)]; rfl
@[simp] lemma pv842 (p q w : ℝ) : ev p q w (poly 842) = (-p^2*q/2 - p*q^2/2 - p*q*w - q^2*w - q*w^2) := …  -- left out, as it's much like another proof
@[simp] lemma pv844 (p q w : ℝ) : ev p q w (poly 844) = (-3*p^2/2 - q^2/2 + 2*w^2) := by
  rw [poly_ev 844 [9997002002, 9999002020, 10002001200] (by decide +kernel)]; /-> ⊢ (List.map (tm p q w) [9997002002, 9999002020, 10002001200]).sum = -3 * p ^ 2 / 2 - q ^ 2 / 2 + 2 * w ^ 2 -/ norm_num [tm] <;> ring

-- Left out here: 74 repetitive declarations (pv845, pv846, pv847, …, pv960).
@[simp] lemma pv964 (p q w : ℝ) : ev p q w (poly 964) = (p^2/2 - 3*p*q - 3*p*w - 3*q^2/2 - 3*q*w - 2*w^2) := by
  rw [poly_ev 964 [10001002002, 9997001011, 9997001101, 9997002020, 9997001110, 9998001200] (by decide +kernel)]; /-> ⊢ (List.map (tm p q w) [10001002002, 9997001011, 9997001101, 9997002020, 9997001110, 9998001200]).sum = … -/ norm_num [tm] <;> ring
@[simp] lemma pv965 (p q w : ℝ) : ev p q w (poly 965) = (-p^2*q/2 - p^2*w - p*q^2/2 - p*q*w - p*w^2) := …  -- left out, as it's much like another proof
@[simp] lemma pv968 (p q w : ℝ) : ev p q w (poly 968) = (-p^2/2 - p*q - p*w + 3*q^2/2 - q*w - 2*w^2) := …  -- left out, as it's much like another proof
@[simp] lemma pv969 (p q w : ℝ) : ev p q w (poly 969) = (0) := by
  rw [poly_ev 969 [] (by decide +kernel)]; rfl
@[simp] lemma pv970 (p q w : ℝ) : ev p q w (poly 970) = (-p^2*q/2 - p*q^2/2 - p*q*w - q^2*w - q*w^2) := …  -- left out, as it's much like another proof
@[simp] lemma pv972 (p q w : ℝ) : ev p q w (poly 972) = (-p^2/2 - 3*q^2/2 + 2*w^2) := by
  rw [poly_ev 972 [9999002002, 9997002020, 10002001200] (by decide +kernel)]; /-> ⊢ (List.map (tm p q w) [9999002002, 9997002020, 10002001200]).sum = -p ^ 2 / 2 - 3 * q ^ 2 / 2 + 2 * w ^ 2 -/ norm_num [tm] <;> ring
@[simp] lemma pv973 (p q w : ℝ) : ev p q w (poly 973) = (p^2*w + p*w^2) := by
  rw [poly_ev 973 [10001001102, 10001001201] (by decide +kernel)]; norm_num [tm] <;> ring
@[simp] lemma pv974 (p q w : ℝ) : ev p q w (poly 974) = (q^2*w + q*w^2) := by
  rw [poly_ev 974 [10001001120, 10001001210] (by decide +kernel)]; norm_num [tm] <;> ring
@[simp] lemma pv975 (p q w : ℝ) : ev p q w (poly 975) = (-p^2*w/2 - p*w^2/2 - q^2*w/2 - q*w^2/2) := …  -- left out, as it's much like another proof
def nI (y : ℕ) : ℕ := (if y = 0 then 1 else if y = 1 then 3 else if y = 2 then 3 else 7)
def TT (t I m : ℕ) (x y : Space) : ℝ := (if t = 0 then (((1))) else if t = 1 then (if I = 0 then (if m = 0 then (x 0) else (y 0)) else if I = 1 then (if m = 0 then (x 1) else (y 1)) else (if m = 0 then (x 2) else (y 2))) else if t = 2 then (if I = 0 then ((x 1*y 2 - x 2*y 1)) else if I = 1 then ((-x 0*y 2 + x 2*y 0)) else ((x 0*y 1 - x 1*y 0))) else (if I = 0 then (if m = 0 then (2*x 0*x 1) else if m = 1 then (x 0*y 1 + x 1*y 0) else (2*y 0*y 1)) else if I = 1 then (if m = 0 then (2*x 0*x 2) else if m = 1 then (x 0*y 2 + x 2*y 0) else (2*y 0*y 2)) else if I = 2 then (if m = 0 then (2*x 1*x 2) else if m = 1 then (x 1*y 2 + x 2*y 1) else (2*y 1*y 2)) else if I = 3 then (if m = 0 then (x 0^2 - x 1^2) else if m = 1 then (x 0*y 0 - x 1*y 1) else (y 0^2 - y 1^2)) else if I = 4 then (if m = 0 then (x 0^2/3 + x 1^2/3 - 2*x 2^2/3) else if m = 1 then (x 0*y 0/3 + x 1*y 1/3 - 2*x 2*y 2/3) else (y 0^2/3 + y 1^2/3 - 2*y 2^2/3)) else if I = 5 then (if m = 0 then (x 0^2/3 + x 1^2/3 - 2*x 2^2/3) else if m = 1 then (x 0*y 0/3 + x 1*y 1/3 - 2*x 2*y 2/3) else (y 0^2/3 + y 1^2/3 - 2*y 2^2/3)) else (if m = 0 then (x 0^2/3 + x 1^2/3 - 2*x 2^2/3) else if m = 1 then (x 0*y 0/3 + x 1*y 1/3 - 2*x 2*y 2/3) else (y 0^2/3 + y 1^2/3 - 2*y 2^2/3))))
def YY (t v I c : ℕ) (n : Space) : ℝ := (if t = 0 then (if v = 0 then ((if c = 0 then (1) else if c = 1 then (0) else if c = 2 then (0) else if c = 3 then (0) else (0))) else if v = 1 then ((if c = 0 then (0) else if c = 1 then (1) else if c = 2 then (0) else if c = 3 then (0) else (0))) else ((if c = 0 then (0) else if c = 1 then (0) else if c = 2 then (n 0) else if c = 3 then (n 1) else (n 2)))) else if t = 1 then (if v = 0 then (if I = 0 then (if c = 0 then (n 0) else if c = 1 then (0) else if c = 2 then (0) else if c = 3 then (0) else (0)) else if I = 1 then (if c = 0 then (n 1) else if c  … (5917 more characters)
def WZ (t v m : ℕ) (a z r : ℝ) : ℝ := (if t = 0 then (if v = 0 then ((1)) else if v = 1 then ((1)) else ((z))) else if t = 1 then (if v = 0 then (if m = 0 then (z) else (r)) else if v = 1 then (if m = 0 then (z) else (r)) else if v = 2 then (if m = 0 then (a/3) else (r*z/3)) else (if m = 0 then (-a/2 + 3*z^2/2) else (r*z))) else if t = 2 then (((a*r/2 - r*z^2/2))) else (if v = 0 then (if m = 0 then (-a/2 + 3*z^2/2) else if m = 1 then (r*z) else (r^2)) else if v = 1 then (if m = 0 then (-a/2 + 3*z^2/2) else if m = 1 then (r*z) else (r^2)) else if v = 2 then (if m = 0 then (a*z/5) else if m = 1 then (3*a*r/20 + r*z^2/20) else (r^2*z/5)) else (if m = 0 then (-3*a*z/2 + 5*z^3/2) else if m = 1 then (-a*r/2 + 3*r*z^2/2) else (r^2*z))))
def GM (t m n : ℕ) (r1 r2 u : ℝ) : ℝ := (if t = 0 then (((1))) else if t = 1 then (if m = 0 then (if n = 0 then (r1^2) else (r1^2/2 + r2^2/2 - u^2/2)) else (if n = 0 then (r1^2/2 + r2^2/2 - u^2/2) else (r2^2))) else if t = 2 then (((-r1^4/4 + r1^2*r2^2/2 + r1^2*u^2/2 - r2^4/4 + r2^2*u^2/2 - u^4/4))) else (if m = 0 then (if n = 0 then (4*r1^4/3) else if n = 1 then (2*r1^4/3 + 2*r1^2*r2^2/3 - 2*r1^2*u^2/3) else (r1^4/2 + r1^2*r2^2/3 - r1^2*u^2 + r2^4/2 - r2^2*u^2 + u^4/2)) else if m = 1 then (if n = 0 then (2*r1^4/3 + 2*r1^2*r2^2/3 - 2*r1^2*u^2/3) else if n = 1 then (r1^4/12 + 7*r1^2*r2^2/6 - r1^2*u^2/6 + r2^4/12 - r2^2*u^2/6 + u^4/12) else (2*r1^2*r2^2/3 + 2*r2^4/3 - 2*r2^2*u^2/3)) else (if n = 0 then (r1^4/2 + r1^2*r2^2/3 - r1^2*u^2 + r2^4/2 - r2^2*u^2 + u^4/2) else if n = 1 then (2*r1^2*r2^2/3 + 2*r2^4/3 - 2*r2^2*u^2/3) else (4*r2^4/3))))
def ll0 (t m : ℕ) : ℝ := (if t = 0 then (0) else if t = 1 then (if m = 0 then 1 else 0) else if t = 2 then (1) else (if m = 0 then 2 else if m = 1 then 1 else 0))
def ll1 (t m : ℕ) : ℝ := (if t = 0 then (0) else if t = 1 then (if m = 0 then 0 else 1) else if t = 2 then (1) else (if m = 0 then 0 else if m = 1 then 1 else 2))
def CP (t m n : ℕ) : ℝ := (if t = 0 then (((0))) else if t = 1 then (if m = 0 then (if n = 0 then (1) else (-1)) else (if n = 0 then (-1) else (1))) else if t = 2 then (((2))) else (if m = 0 then (if n = 0 then (2) else if n = 1 then (-1) else (0)) else if m = 1 then (if n = 0 then (-2) else if n = 1 then (2) else (-2)) else (if n = 0 then (0) else if n = 1 then (-1) else (2))))
def PL0 (c I i : ℕ) : ℝ := (if c = 0 then ((if i = 0 then (1) else if i = 1 then (0) else (0))) else if c = 1 then ((if i = 0 then (1) else if i = 1 then (1) else (0))) else if c = 2 then ((if i = 0 then (1) else if i = 1 then (-1) else (0))) else if c = 3 then ((if i = 0 then (1) else if i = 1 then (0) else (0))) else if c = 4 then ((if i = 0 then (1) else if i = 1 then (1) else (1))) else if c = 5 then (if I = 0 then (if i = 0 then (1) else if i = 1 then (1) else (0)) else if I = 1 then (if i = 0 then (1) else if i = 1 then (1) else (0)) else (if i = 0 then (1) else if i = 1 then (1) else (0))) else if c = 6 then (if I = 0 then (if i = 0 then (1) else if i = 1 then (-1) else (0)) else if I = 1 then (if i = 0 then (1) else if i = 1 then (-1) else (0)) else (if i = 0 then (1) else if i = 1 then (-1) else (0))) else if c = 7 then (if I = 0 then (if i = 0 then (1) else if i = 1 then (1) else (0)) else if I = 1 then (if i = 0 then (1) else if i = 1 then (1) else (0)) else (if i = 0 then (1) else if i = 1 then (1) else (0))) else if c = 8 then (if I = 0 then (if i = 0 then (1) else if i = 1 then (-1) else (0)) else if I = 1 then (if i = 0 then (1) else if i = 1 then (-1) else (0)) else (if i = 0 then (1) else if i = 1 then (-1) else (0))) else if c = 9 then (if I = 0 then (if i = 0 then (1) else if i = 1 then (-1) else (0)) else if I = 1 then (if i = 0 then (-1) else if i = 1 then (1) else (0)) else (if i = 0 then (1) else if i = 1 then (-1) else (0))) else (if I = 0 then (if i = 0 then (1) else if i = 1 then (1) else (0)) else if I = 1 then (if i = 0 then (1) else if i = 1 then (1) else (0)) else if I = 2 then (if i = 0 then (1) else if i = 1 then (1) else (0)) else if I = 3 then (if i = 0 then (1) else if i = 1 then (-1) else (0)) else if I = 4 then (if i = 0 then (1/3) else if i = 1 then (1/3) else (-2/3)) else if I = 5 then (if i = 0 then (1/3) else if i = 1 then (1/3) else (-2/3)) else (if i = 0 then (1/3) else if i = 1 then (1/3) else (-2/3))))
def PL1 (c I i : ℕ) : ℕ := (if c = 0 then ((if i = 0 then (0) else if i = 1 then (0) else (0))) else if c = 1 then ((if i = 0 then (0) else if i = 1 then (1) else (0))) else if c = 2 then ((if i = 0 then (0) else if i = 1 then (1) else (0))) else if c = 3 then ((if i = 0 then (1) else if i = 1 then (0) else (0))) else if c = 4 then ((if i = 0 then (2) else if i = 1 then (3) else (4))) else if c = 5 then (if I = 0 then (if i = 0 then (2) else if i = 1 then (0) else (0)) else if I = 1 then (if i = 0 then (3) else if i = 1 then (0) else (0)) else (if i = 0 then (4) else if i = 1 then (0) else (0))) else if c = 6 then (if I = 0 then (if i = 0 then (2) else if i = 1 then (0) else (0)) else if I = 1 then (if i = 0 then (3) else if i = 1 then (0) else (0)) else (if i = 0 then (4) else if i = 1 then (0) else (0))) else if c = 7 then (if I = 0 then (if i = 0 then (2) else if i = 1 then (1) else (0)) else if I = 1 then (if i = 0 then (3) else if i = 1 then (1) else (0)) else (if i = 0 then (4) else if i = 1 then (1) else (0))) else if c = 8 then (if I = 0 then (if i = 0 then (2) else if i = 1 then (1) else (0)) else if I = 1 then (if i = 0 then (3) else if i = 1 then (1) else (0)) else (if i = 0 then (4) else if i = 1 then (1) else (0))) else if c = 9 then (if I = 0 then (if i = 0 then (3) else if i = 1 then (4) else (0)) else if I = 1 then (if i = 0 then (2) else if i = 1 then (4) else (0)) else (if i = 0 then (2) else if i = 1 then (3) else (0))) else (if I = 0 then (if i = 0 then (2) else if i = 1 then (3) else (0)) else if I = 1 then (if i = 0 then (2) else if i = 1 then (4) else (0)) else if I = 2 then (if i = 0 then (3) else if i = 1 then (4) else (0)) else if I = 3 then (if i = 0 then (2) else if i = 1 then (3) else (0)) else if I = 4 then (if i = 0 then (2) else if i = 1 then (3) else (4)) else if I = 5 then (if i = 0 then (2) else if i = 1 then (3) else (4)) else (if i = 0 then (2) else if i = 1 then (3) else (4))))
def PL2 (c I i : ℕ) : ℕ := (if c = 0 then ((if i = 0 then (0) else if i = 1 then (0) else (0))) else if c = 1 then ((if i = 0 then (1) else if i = 1 then (0) else (0))) else if c = 2 then ((if i = 0 then (1) else if i = 1 then (0) else (0))) else if c = 3 then ((if i = 0 then (1) else if i = 1 then (0) else (0))) else if c = 4 then ((if i = 0 then (2) else if i = 1 then (3) else (4))) else if c = 5 then (if I = 0 then (if i = 0 then (0) else if i = 1 then (2) else (0)) else if I = 1 then (if i = 0 then (0) else if i = 1 then (3) else (0)) else (if i = 0 then (0) else if i = 1 then (4) else (0))) else if c = 6 then (if I = 0 then (if i = 0 then (0) else if i = 1 then (2) else (0)) else if I = 1 then (if i = 0 then (0) else if i = 1 then (3) else (0)) else (if i = 0 then (0) else if i = 1 then (4) else (0))) else if c = 7 then (if I = 0 then (if i = 0 then (1) else if i = 1 then (2) else (0)) else if I = 1 then (if i = 0 then (1) else if i = 1 then (3) else (0)) else (if i = 0 then (1) else if i = 1 then (4) else (0))) else if c = 8 then (if I = 0 then (if i = 0 then (1) else if i = 1 then (2) else (0)) else if I = 1 then (if i = 0 then (1) else if i = 1 then (3) else (0)) else (if i = 0 then (1) else if i = 1 then (4) else (0))) else if c = 9 then (if I = 0 then (if i = 0 then (4) else if i = 1 then (3) else (0)) else if I = 1 then (if i = 0 then (4) else if i = 1 then (2) else (0)) else (if i = 0 then (3) else if i = 1 then (2) else (0))) else (if I = 0 then (if i = 0 then (3) else if i = 1 then (2) else (0)) else if I = 1 then (if i = 0 then (4) else if i = 1 then (2) else (0)) else if I = 2 then (if i = 0 then (4) else if i = 1 then (3) else (0)) else if I = 3 then (if i = 0 then (2) else if i = 1 then (3) else (0)) else if I = 4 then (if i = 0 then (2) else if i = 1 then (3) else (4)) else if I = 5 then (if i = 0 then (2) else if i = 1 then (3) else (4)) else (if i = 0 then (2) else if i = 1 then (3) else (4))))
end

/-! ## Angular identities -/
section
def Avg (t m I c : ℕ) : Prop := ∀ (n x : Space) (r : ℝ), n 0^2+n 1^2+n 2^2 = 1 → av n (fun x => Ac c x * TT t I m x (r • n)) x = ∑ v ∈ range (Numerics.nv t), YY t v I c n * WZ t v m (x 0^2+x 1^2+x 2^2) (inner ℝ x n) r
macro "red_s" "[" ls:Lean.Parser.Tactic.simpLemma,* "]" : tactic => `(tactic| simp only [$ls,*, ↓reduceIte, Nat.reduceEqDiff, Nat.reduceLT, Nat.reduceLeDiff, Nat.reduceAdd, Nat.reduceMul, Nat.reduceSub, sum_range_succ, sum_range_zero, Matrix.cons_val, OfNat.ofNat_ne_zero, OfNat.ofNat_ne_one, one_ne_zero, zero_ne_one, min_def])
macro "avg_s" : tactic => `(tactic| red_s [av, Ac, TT, YY, WZ, Numerics.nv, rot_ap, inn, PiLp.smul_apply, smul_eq_mul])
def Addn (t v s : ℕ) : Prop := ∀ n y : Space, n 0^2+n 1^2+n 2^2 = 1 → y 0^2+y 1^2+y 2^2 = 1 → ∑ I ∈ range (nI t), ∑ c ∈ range 5, Numerics.sn (min c 2) * (YY t v I c n * YY t s I c y) = if v = s then Numerics.kap t v * Leg (Numerics.vl t v) (inner ℝ n y) else 0
macro "add_s" : tactic => `(tactic| red_s [nI, Numerics.sn, YY, Numerics.kap, Numerics.vl, Leg, inn])
def LTT (t I m : ℕ) : Prop := ∃ g, Lap (fun x : X2 => TT t I m (x 0) (x 1)) g (fun _ => 0) ∧ ∀ x : X2, ∑ a, x 0 a * g (0,a) x = ll0 t m * TT t I m (x 0) (x 1) ∧ ∑ a, x 1 a * g (1,a) x = ll1 t m * TT t I m (x 0) (x 1) ∧
  ∑ a, (x 0 a - x 1 a) * (g (0,a) x - g (1,a) x) = ∑ n ∈ range (Numerics.nm t), CP t n m * TT t I n (x 0) (x 1)
macro "lt_s" : tactic => `(tactic| (simp [TT, ll0, ll1, CP, Numerics.nm, sum_range_succ, Fintype.sum_prod_type, Fin.sum_univ_three, ee_ap] <;> ring))
lemma avg_0_0_0_0 : Avg 0 0 0 0 := by
  intro n x r h; /-> n x : Space;  r : ℝ;  h : n.ofLp 0 ^ 2 + n.ofLp 1 ^ 2 + n.ofLp 2 ^ 2 = 1  ⊢ av n (fun x => Ac 0 x * TT 0 0 0 x (r • n)) x = ∑ v ∈ range (Numerics.nv 0), YY 0 v 0 0 n * WZ 0 v 0 (x.ofLp 0 ^ 2 + x.ofLp 1 ^ 2 + x.ofLp 2 ^ 2) (inner ℝ x n) r -/ avg_s <;> linear_combination (0) * h
lemma avg_0_0_0_1 : Avg 0 0 0 1 := by
  intro n x r h; avg_s <;> linear_combination (0) * h
lemma avg_0_0_0_2 : Avg 0 0 0 2 := by
  intro n x r h; avg_s <;> linear_combination (0) * h
lemma avg_0_0_0_3 : Avg 0 0 0 3 := by
  intro n x r h; avg_s <;> linear_combination (0) * h
lemma avg_0_0_0_4 : Avg 0 0 0 4 := by
  intro n x r h; avg_s <;> linear_combination (0) * h
lemma avg_0 : ∀ m < 1, ∀ I < 1, ∀ c < 5, Avg 0 m I c := by
  simp only [Nat.forall_lt_succ_right, Nat.not_lt_zero, false_imp_iff, implies_true, and_true, avg_0_0_0_0, avg_0_0_0_1, avg_0_0_0_2, avg_0_0_0_3, avg_0_0_0_4]
lemma avg_1_0_0_0 : Avg 1 0 0 0 := by
  intro n x r h; avg_s <;> linear_combination (0) * h
lemma avg_1_0_0_1 : Avg 1 0 0 1 := by
  intro n x r h; avg_s <;> linear_combination (0) * h
lemma avg_1_0_0_2 : Avg 1 0 0 2 := by
  intro n x r h; /-> n x : Space;  r : ℝ;  h : n.ofLp 0 ^ 2 + n.ofLp 1 ^ 2 + n.ofLp 2 ^ 2 = 1  ⊢ av n (fun x => Ac 2 x * TT 1 0 0 x (r • n)) x = ∑ v ∈ range (Numerics.nv 1), YY 1 v 0 2 n * WZ 1 v 0 (x.ofLp 0 ^ 2 + x.ofLp 1 ^ 2 + x.ofLp 2 ^ 2) (inner ℝ x n) r -/ avg_s <;> linear_combination (x 1^2/2 + x 2^2/2) * h
lemma avg_1_0_0_3 : Avg 1 0 0 3 := by
  intro n x r h; /-> n x : Space;  r : ℝ;  h : n.ofLp 0 ^ 2 + n.ofLp 1 ^ 2 + n.ofLp 2 ^ 2 = 1  ⊢ av n (fun x => Ac 3 x * TT 1 0 0 x (r • n)) x = ∑ v ∈ range (Numerics.nv 1), YY 1 v 0 3 n * WZ 1 v 0 (x.ofLp 0 ^ 2 + x.ofLp 1 ^ 2 + x.ofLp 2 ^ 2) (inner ℝ x n) r -/ avg_s <;> linear_combination (-x 0*x 1/2) * h

-- Left out here: 29 repetitive declarations (avg_1_0_0_4, avg_1_0_1_0, avg_1_0_1_1, …, avg_2_0_0_1).
lemma avg_2_0_0_2 : Avg 2 0 0 2 := by
  intro n x r h; /-> n x : Space;  r : ℝ;  h : n.ofLp 0 ^ 2 + n.ofLp 1 ^ 2 + n.ofLp 2 ^ 2 = 1  ⊢ av n (fun x => Ac 2 x * TT 2 0 0 x (r • n)) x = ∑ v ∈ range (Numerics.nv 2), YY 2 v 0 2 n * WZ 2 v 0 (x.ofLp 0 ^ 2 + x.ofLp 1 ^ 2 + x.ofLp 2 ^ 2) (inner ℝ x n) r -/ avg_s <;> linear_combination (n 1*r*x 0*x 2/2 - n 2*r*x 0*x 1/2) * h
lemma avg_2_0_0_3 : Avg 2 0 0 3 := by
  intro n x r h; /-> n x : Space;  r : ℝ;  h : n.ofLp 0 ^ 2 + n.ofLp 1 ^ 2 + n.ofLp 2 ^ 2 = 1  ⊢ av n (fun x => Ac 3 x * TT 2 0 0 x (r • n)) x = ∑ v ∈ range (Numerics.nv 2), YY 2 v 0 3 n * WZ 2 v 0 (x.ofLp 0 ^ 2 + x.ofLp 1 ^ 2 + x.ofLp 2 ^ 2) (inner ℝ x n) r -/ avg_s <;> linear_combination (n 1*r*x 1*x 2/2 + n 2*r*x 0^2/2 + n 2*r*x 2^2/2) * h
lemma avg_2_0_0_4 : Avg 2 0 0 4 := by
  intro n x r h; /-> n x : Space;  r : ℝ;  h : n.ofLp 0 ^ 2 + n.ofLp 1 ^ 2 + n.ofLp 2 ^ 2 = 1  ⊢ av n (fun x => Ac 4 x * TT 2 0 0 x (r • n)) x = ∑ v ∈ range (Numerics.nv 2), YY 2 v 0 4 n * WZ 2 v 0 (x.ofLp 0 ^ 2 + x.ofLp 1 ^ 2 + x.ofLp 2 ^ 2) (inner ℝ x n) r -/ avg_s <;> linear_combination (-n 1*r*x 0^2/2 - n 1*r*x 1^2/2 - n 2*r*x 1*x 2/2) * h
lemma avg_2_0_1_0 : Avg 2 0 1 0 := by
  intro n x r h; avg_s <;> linear_combination (0) * h
lemma avg_2_0_1_1 : Avg 2 0 1 1 := by
  intro n x r h; avg_s <;> linear_combination (0) * h
lemma avg_2_0_1_2 : Avg 2 0 1 2 := by
  intro n x r h; /-> n x : Space;  r : ℝ;  h : n.ofLp 0 ^ 2 + n.ofLp 1 ^ 2 + n.ofLp 2 ^ 2 = 1  ⊢ av n (fun x => Ac 2 x * TT 2 1 0 x (r • n)) x = ∑ v ∈ range (Numerics.nv 2), YY 2 v 1 2 n * WZ 2 v 0 (x.ofLp 0 ^ 2 + x.ofLp 1 ^ 2 + x.ofLp 2 ^ 2) (inner ℝ x n) r -/ avg_s <;> linear_combination (-n 0*r*x 0*x 2/2 - n 2*r*x 1^2/2 - n 2*r*x 2^2/2) * h
lemma avg_2_0_1_3 : Avg 2 0 1 3 := by
  intro n x r h; /-> n x : Space;  r : ℝ;  h : n.ofLp 0 ^ 2 + n.ofLp 1 ^ 2 + n.ofLp 2 ^ 2 = 1  ⊢ av n (fun x => Ac 3 x * TT 2 1 0 x (r • n)) x = ∑ v ∈ range (Numerics.nv 2), YY 2 v 1 3 n * WZ 2 v 0 (x.ofLp 0 ^ 2 + x.ofLp 1 ^ 2 + x.ofLp 2 ^ 2) (inner ℝ x n) r -/ avg_s <;> linear_combination (-n 0*r*x 1*x 2/2 + n 2*r*x 0*x 1/2) * h
lemma avg_2_0_1_4 : Avg 2 0 1 4 := by
  intro n x r h; /-> n x : Space;  r : ℝ;  h : n.ofLp 0 ^ 2 + n.ofLp 1 ^ 2 + n.ofLp 2 ^ 2 = 1  ⊢ av n (fun x => Ac 4 x * TT 2 1 0 x (r • n)) x = ∑ v ∈ range (Numerics.nv 2), YY 2 v 1 4 n * WZ 2 v 0 (x.ofLp 0 ^ 2 + x.ofLp 1 ^ 2 + x.ofLp 2 ^ 2) (inner ℝ x n) r -/ avg_s <;> linear_combination (n 0*r*x 0^2/2 + n 0*r*x 1^2/2 + n 2*r*x 0*x 2/2) * h
lemma avg_2_0_2_0 : Avg 2 0 2 0 := by
  intro n x r h; avg_s <;> linear_combination (0) * h
lemma avg_2_0_2_1 : Avg 2 0 2 1 := by
  intro n x r h; avg_s <;> linear_combination (0) * h
lemma avg_2_0_2_2 : Avg 2 0 2 2 := …  -- left out, as it's much like another proof
lemma avg_2_0_2_3 : Avg 2 0 2 3 := …  -- left out, as it's much like another proof
lemma avg_2_0_2_4 : Avg 2 0 2 4 := by
  intro n x r h; avg_s <;> linear_combination (n 0*r*x 1*x 2/2 - n 1*r*x 0*x 2/2) * h
lemma avg_2 : ∀ m < 1, ∀ I < 3, ∀ c < 5, Avg 2 m I c := …  -- left out, as it's much like another proof
lemma avg_3_0_0_0 : Avg 3 0 0 0 := by
  intro n x r h; /-> n x : Space;  r : ℝ;  h : n.ofLp 0 ^ 2 + n.ofLp 1 ^ 2 + n.ofLp 2 ^ 2 = 1  ⊢ av n (fun x => Ac 0 x * TT 3 0 0 x (r • n)) x = ∑ v ∈ range (Numerics.nv 3), YY 3 v 0 0 n * WZ 3 v 0 (x.ofLp 0 ^ 2 + x.ofLp 1 ^ 2 + x.ofLp 2 ^ 2) (inner ℝ x n) r -/ avg_s <;> linear_combination (-x 0*x 1) * h
lemma avg_3_0_0_1 : Avg 3 0 0 1 := by
  intro n x r h; avg_s <;> linear_combination (-x 0*x 1) * h
lemma avg_3_0_0_2 : Avg 3 0 0 2 := by
  intro n x r h; /-> n x : Space;  r : ℝ;  h : n.ofLp 0 ^ 2 + n.ofLp 1 ^ 2 + n.ofLp 2 ^ 2 = 1  ⊢ av n (fun x => Ac 2 x * TT 3 0 0 x (r • n)) x = ∑ v ∈ range (Numerics.nv 3), YY 3 v 0 2 n * WZ 3 v 0 (x.ofLp 0 ^ 2 + x.ofLp 1 ^ 2 + x.ofLp 2 ^ 2) (inner ℝ x n) r -/ avg_s <;> linear_combination (-2*n 0^2*x 0^2*x 1 - n 0*n 1*x 0*x 1^2 + n 0*n 1*x 0*x 2^2 - 2*n 0*n 2*x 0*x 1*x 2 + n 1^2*x 1^3 + n 1^2*x 1*x 2^2 + n 1*n 2*x 1^2*x 2 + n 1*n 2*x 2^3) * h
lemma avg_3_0_0_3 : Avg 3 0 0 3 := by
  intro n x r h; /-> n x : Space;  r : ℝ;  h : n.ofLp 0 ^ 2 + n.ofLp 1 ^ 2 + n.ofLp 2 ^ 2 = 1  ⊢ av n (fun x => Ac 3 x * TT 3 0 0 x (r • n)) x = ∑ v ∈ range (Numerics.nv 3), YY 3 v 0 3 n * WZ 3 v 0 (x.ofLp 0 ^ 2 + x.ofLp 1 ^ 2 + x.ofLp 2 ^ 2) (inner ℝ x n) r -/ avg_s <;> linear_combination (n 0^2*x 0^3 + n 0^2*x 0*x 2^2 - n 0*n 1*x 0^2*x 1 + n 0*n 1*x 1*x 2^2 + n 0*n 2*x 0^2*x 2 + n 0*n 2*x 2^3 - 2*n 1^2*x 0*x 1^2 - 2*n 1*n 2*x 0*x 1*x 2) * h
lemma avg_3_0_0_4 : Avg 3 0 0 4 := by
  intro n x r h; /-> n x : Space;  r : ℝ;  h : n.ofLp 0 ^ 2 + n.ofLp 1 ^ 2 + n.ofLp 2 ^ 2 = 1  ⊢ av n (fun x => Ac 4 x * TT 3 0 0 x (r • n)) x = ∑ v ∈ range (Numerics.nv 3), YY 3 v 0 4 n * WZ 3 v 0 (x.ofLp 0 ^ 2 + x.ofLp 1 ^ 2 + x.ofLp 2 ^ 2) (inner ℝ x n) r -/ avg_s <;> linear_combination (-n 0^2*x 0*x 1*x 2 - n 0*n 1*x 0^2*x 2 - n 0*n 1*x 1^2*x 2 - n 0*n 2*x 0^2*x 1 - n 0*n 2*x 1*x 2^2 - n 1^2*x 0*x 1*x 2 - n 1*n 2*x 0*x 1^2 - n 1*n 2*x 0*x 2^2 - n 2^2*x 0*x 1*x 2) * h
lemma avg_3_0_1_0 : Avg 3 0 1 0 := by
  intro n x r h; avg_s <;> linear_combination (-x 0*x 2) * h
lemma avg_3_0_1_1 : Avg 3 0 1 1 := by
  intro n x r h; avg_s <;> linear_combination (-x 0*x 2) * h
lemma avg_3_0_1_2 : Avg 3 0 1 2 := by
  intro n x r h; /-> n x : Space;  r : ℝ;  h : n.ofLp 0 ^ 2 + n.ofLp 1 ^ 2 + n.ofLp 2 ^ 2 = 1  ⊢ av n (fun x => Ac 2 x * TT 3 1 0 x (r • n)) x = ∑ v ∈ range (Numerics.nv 3), YY 3 v 1 2 n * WZ 3 v 0 (x.ofLp 0 ^ 2 + x.ofLp 1 ^ 2 + x.ofLp 2 ^ 2) (inner ℝ x n) r -/ avg_s <;> linear_combination (-2*n 0^2*x 0^2*x 2 - 2*n 0*n 1*x 0*x 1*x 2 + n 0*n 2*x 0*x 1^2 - n 0*n 2*x 0*x 2^2 + n 1*n 2*x 1^3 + n 1*n 2*x 1*x 2^2 + n 2^2*x 1^2*x 2 + n 2^2*x 2^3) * h
lemma avg_3_0_1_3 : Avg 3 0 1 3 := …  -- left out, as it's much like another proof
lemma avg_3_0_1_4 : Avg 3 0 1 4 := by
  intro n x r h; /-> n x : Space;  r : ℝ;  h : n.ofLp 0 ^ 2 + n.ofLp 1 ^ 2 + n.ofLp 2 ^ 2 = 1  ⊢ av n (fun x => Ac 4 x * TT 3 1 0 x (r • n)) x = ∑ v ∈ range (Numerics.nv 3), YY 3 v 1 4 n * WZ 3 v 0 (x.ofLp 0 ^ 2 + x.ofLp 1 ^ 2 + x.ofLp 2 ^ 2) (inner ℝ x n) r -/ avg_s <;> linear_combination (n 0^2*x 0^3 + n 0^2*x 0*x 1^2 + n 0*n 1*x 0^2*x 1 + n 0*n 1*x 1^3 - n 0*n 2*x 0^2*x 2 + n 0*n 2*x 1^2*x 2 - 2*n 1*n 2*x 0*x 1*x 2 - 2*n 2^2*x 0*x 2^2) * h
lemma avg_3_0_2_0 : Avg 3 0 2 0 := by
  intro n x r h; avg_s <;> linear_combination (-x 1*x 2) * h
lemma avg_3_0_2_1 : Avg 3 0 2 1 := by
  intro n x r h; avg_s <;> linear_combination (-x 1*x 2) * h
lemma avg_3_0_2_2 : Avg 3 0 2 2 := …  -- left out, as it's much like another proof
lemma avg_3_0_2_3 : Avg 3 0 2 3 := by
  intro n x r h; /-> n x : Space;  r : ℝ;  h : n.ofLp 0 ^ 2 + n.ofLp 1 ^ 2 + n.ofLp 2 ^ 2 = 1  ⊢ av n (fun x => Ac 3 x * TT 3 2 0 x (r • n)) x = ∑ v ∈ range (Numerics.nv 3), YY 3 v 2 3 n * WZ 3 v 0 (x.ofLp 0 ^ 2 + x.ofLp 1 ^ 2 + x.ofLp 2 ^ 2) (inner ℝ x n) r -/ avg_s <;> linear_combination (-2*n 0*n 1*x 0*x 1*x 2 + n 0*n 2*x 0^3 + n 0*n 2*x 0*x 2^2 - 2*n 1^2*x 1^2*x 2 + n 1*n 2*x 0^2*x 1 - n 1*n 2*x 1*x 2^2 + n 2^2*x 0^2*x 2 + n 2^2*x 2^3) * h
lemma avg_3_0_2_4 : Avg 3 0 2 4 := by
  intro n x r h; /-> n x : Space;  r : ℝ;  h : n.ofLp 0 ^ 2 + n.ofLp 1 ^ 2 + n.ofLp 2 ^ 2 = 1  ⊢ av n (fun x => Ac 4 x * TT 3 2 0 x (r • n)) x = ∑ v ∈ range (Numerics.nv 3), YY 3 v 2 4 n * WZ 3 v 0 (x.ofLp 0 ^ 2 + x.ofLp 1 ^ 2 + x.ofLp 2 ^ 2) (inner ℝ x n) r -/ avg_s <;> linear_combination (n 0*n 1*x 0^3 + n 0*n 1*x 0*x 1^2 - 2*n 0*n 2*x 0*x 1*x 2 + n 1^2*x 0^2*x 1 + n 1^2*x 1^3 + n 1*n 2*x 0^2*x 2 - n 1*n 2*x 1^2*x 2 - 2*n 2^2*x 1*x 2^2) * h
lemma avg_3_0_3_0 : Avg 3 0 3 0 := by
  intro n x r h; /-> n x : Space;  r : ℝ;  h : n.ofLp 0 ^ 2 + n.ofLp 1 ^ 2 + n.ofLp 2 ^ 2 = 1  ⊢ av n (fun x => Ac 0 x * TT 3 3 0 x (r • n)) x = ∑ v ∈ range (Numerics.nv 3), YY 3 v 3 0 n * WZ 3 v 0 (x.ofLp 0 ^ 2 + x.ofLp 1 ^ 2 + x.ofLp 2 ^ 2) (inner ℝ x n) r -/ avg_s <;> linear_combination (-x 0^2/2 + x 1^2/2) * h
lemma avg_3_0_3_1 : Avg 3 0 3 1 := by
  intro n x r h; avg_s <;> linear_combination (-x 0^2/2 + x 1^2/2) * h
lemma avg_3_0_3_2 : Avg 3 0 3 2 := by
  intro n x r h; /-> n x : Space;  r : ℝ;  h : n.ofLp 0 ^ 2 + n.ofLp 1 ^ 2 + n.ofLp 2 ^ 2 = 1  ⊢ av n (fun x => Ac 2 x * TT 3 3 0 x (r • n)) x = ∑ v ∈ range (Numerics.nv 3), YY 3 v 3 2 n * WZ 3 v 0 (x.ofLp 0 ^ 2 + x.ofLp 1 ^ 2 + x.ofLp 2 ^ 2) (inner ℝ x n) r -/ avg_s <;> linear_combination (-n 0^2*x 0^3/2 + 3*n 0^2*x 0*x 1^2/2 + n 0^2*x 0*x 2^2 + n 0*n 1*x 0^2*x 1/2 + 3*n 0*n 1*x 1^3/2 + n 0*n 1*x 1*x 2^2 - n 0*n 2*x 0^2*x 2/2 + 3*n 0*n 2*x 1^2*x 2/2 + n 0*n 2*x 2^3 + n 1^2*x 0*x 1^2 + n 1*n 2*x 0*x 1*x 2) * h
lemma avg_3_0_3_3 : Avg 3 0 3 3 := by
  intro n x r h; /-> n x : Space;  r : ℝ;  h : n.ofLp 0 ^ 2 + n.ofLp 1 ^ 2 + n.ofLp 2 ^ 2 = 1  ⊢ av n (fun x => Ac 3 x * TT 3 3 0 x (r • n)) x = ∑ v ∈ range (Numerics.nv 3), YY 3 v 3 3 n * WZ 3 v 0 (x.ofLp 0 ^ 2 + x.ofLp 1 ^ 2 + x.ofLp 2 ^ 2) (inner ℝ x n) r -/ avg_s <;> linear_combination (-n 0^2*x 0^2*x 1 - 3*n 0*n 1*x 0^3/2 - n 0*n 1*x 0*x 1^2/2 - n 0*n 1*x 0*x 2^2 - n 0*n 2*x 0*x 1*x 2 - 3*n 1^2*x 0^2*x 1/2 + n 1^2*x 1^3/2 - n 1^2*x 1*x 2^2 - 3*n 1*n 2*x 0^2*x 2/2 + n 1*n 2*x 1^2*x 2/2 - n 1*n 2*x 2^3) * h
lemma avg_3_0_3_4 : Avg 3 0 3 4 := by
  intro n x r h; /-> n x : Space;  r : ℝ;  h : n.ofLp 0 ^ 2 + n.ofLp 1 ^ 2 + n.ofLp 2 ^ 2 = 1  ⊢ av n (fun x => Ac 4 x * TT 3 3 0 x (r • n)) x = ∑ v ∈ range (Numerics.nv 3), YY 3 v 3 4 n * WZ 3 v 0 (x.ofLp 0 ^ 2 + x.ofLp 1 ^ 2 + x.ofLp 2 ^ 2) (inner ℝ x n) r -/ avg_s <;> linear_combination (-n 0^2*x 0^2*x 2 - n 0*n 2*x 0^3/2 + n 0*n 2*x 0*x 1^2/2 - n 0*n 2*x 0*x 2^2 + n 1^2*x 1^2*x 2 - n 1*n 2*x 0^2*x 1/2 + n 1*n 2*x 1^3/2 + n 1*n 2*x 1*x 2^2 - n 2^2*x 0^2*x 2/2 + n 2^2*x 1^2*x 2/2) * h
lemma avg_3_0_4_0 : Avg 3 0 4 0 := by
  intro n x r h; /-> n x : Space;  r : ℝ;  h : n.ofLp 0 ^ 2 + n.ofLp 1 ^ 2 + n.ofLp 2 ^ 2 = 1  ⊢ av n (fun x => Ac 0 x * TT 3 4 0 x (r • n)) x = ∑ v ∈ range (Numerics.nv 3), YY 3 v 4 0 n * WZ 3 v 0 (x.ofLp 0 ^ 2 + x.ofLp 1 ^ 2 + x.ofLp 2 ^ 2) (inner ℝ x n) r -/ avg_s <;> linear_combination (-x 0^2/6 - x 1^2/6 + x 2^2/3) * h
lemma avg_3_0_4_1 : Avg 3 0 4 1 := by
  intro n x r h; avg_s <;> linear_combination (-x 0^2/6 - x 1^2/6 + x 2^2/3) * h
lemma avg_3_0_4_2 : Avg 3 0 4 2 := by
  intro n x r h; /-> n x : Space;  r : ℝ;  h : n.ofLp 0 ^ 2 + n.ofLp 1 ^ 2 + n.ofLp 2 ^ 2 = 1  ⊢ av n (fun x => Ac 2 x * TT 3 4 0 x (r • n)) x = ∑ v ∈ range (Numerics.nv 3), YY 3 v 4 2 n * WZ 3 v 0 (x.ofLp 0 ^ 2 + x.ofLp 1 ^ 2 + x.ofLp 2 ^ 2) (inner ℝ x n) r -/ avg_s <;> linear_combination (-n 0^2*x 0^3/6 + n 0^2*x 0*x 1^2/6 + 2*n 0^2*x 0*x 2^2/3 - n 0*n 1*x 0^2*x 1/2 + n 0*n 1*x 1^3/6 + 2*n 0*n 1*x 1*x 2^2/3 + n 0*n 2*x 0^2*x 2/2 + n 0*n 2*x 1^2*x 2/6 + 2*n 0*n 2*x 2^3/3 - n 1^2*x 0*x 1^2/3 + n 1*n 2*x 0*x 1*x 2/3 + 2*n 2^2*x 0*x 2^2/3) * h
lemma avg_3_0_4_3 : Avg 3 0 4 3 := by
  intro n x r h; /-> n x : Space;  r : ℝ;  h : n.ofLp 0 ^ 2 + n.ofLp 1 ^ 2 + n.ofLp 2 ^ 2 = 1  ⊢ av n (fun x => Ac 3 x * TT 3 4 0 x (r • n)) x = ∑ v ∈ range (Numerics.nv 3), YY 3 v 4 3 n * WZ 3 v 0 (x.ofLp 0 ^ 2 + x.ofLp 1 ^ 2 + x.ofLp 2 ^ 2) (inner ℝ x n) r -/ avg_s <;> linear_combination (-n 0^2*x 0^2*x 1/3 + n 0*n 1*x 0^3/6 - n 0*n 1*x 0*x 1^2/2 + 2*n 0*n 1*x 0*x 2^2/3 + n 0*n 2*x 0*x 1*x 2/3 + n 1^2*x 0^2*x 1/6 - n 1^2*x 1^3/6 + 2*n 1^2*x 1*x 2^2/3 + n 1*n 2*x 0^2*x 2/6 + n 1*n 2*x 1^2*x 2/2 + 2*n 1*n 2*x 2^3/3 + 2*n 2^2*x 1*x 2^2/3) * h
lemma avg_3_0_4_4 : Avg 3 0 4 4 := by
  intro n x r h; /-> n x : Space;  r : ℝ;  h : n.ofLp 0 ^ 2 + n.ofLp 1 ^ 2 + n.ofLp 2 ^ 2 = 1  ⊢ av n (fun x => Ac 4 x * TT 3 4 0 x (r • n)) x = ∑ v ∈ range (Numerics.nv 3), YY 3 v 4 4 n * WZ 3 v 0 (x.ofLp 0 ^ 2 + x.ofLp 1 ^ 2 + x.ofLp 2 ^ 2) (inner ℝ x n) r -/ avg_s <;> linear_combination (-n 0^2*x 0^2*x 2/3 - 2*n 0*n 1*x 0*x 1*x 2/3 - 5*n 0*n 2*x 0^3/6 - 5*n 0*n 2*x 0*x 1^2/6 - n 1^2*x 1^2*x 2/3 - 5*n 1*n 2*x 0^2*x 1/6 - 5*n 1*n 2*x 1^3/6 - 5*n 2^2*x 0^2*x 2/6 - 5*n 2^2*x 1^2*x 2/6 + n 2^2*x 2^3/3) * h
lemma avg_3_0_5_0 : Avg 3 0 5 0 := by
  exact avg_3_0_4_0
lemma avg_3_0_5_1 : Avg 3 0 5 1 := by
  exact avg_3_0_4_1
lemma avg_3_0_5_2 : Avg 3 0 5 2 := by
  exact avg_3_0_4_2
lemma avg_3_0_5_3 : Avg 3 0 5 3 := by
  exact avg_3_0_4_3
lemma avg_3_0_5_4 : Avg 3 0 5 4 := by
  exact avg_3_0_4_4
lemma avg_3_0_6_0 : Avg 3 0 6 0 := by
  exact avg_3_0_4_0
lemma avg_3_0_6_1 : Avg 3 0 6 1 := by
  exact avg_3_0_4_1
lemma avg_3_0_6_2 : Avg 3 0 6 2 := by
  exact avg_3_0_4_2
lemma avg_3_0_6_3 : Avg 3 0 6 3 := by
  exact avg_3_0_4_3
lemma avg_3_0_6_4 : Avg 3 0 6 4 := by
  exact avg_3_0_4_4
lemma avg_3_1_0_0 : Avg 3 1 0 0 := by
  intro n x r h; avg_s <;> linear_combination (0) * h
lemma avg_3_1_0_1 : Avg 3 1 0 1 := by
  intro n x r h; avg_s <;> linear_combination (0) * h
lemma avg_3_1_0_2 : Avg 3 1 0 2 := by
  intro n x r h; /-> n x : Space;  r : ℝ;  h : n.ofLp 0 ^ 2 + n.ofLp 1 ^ 2 + n.ofLp 2 ^ 2 = 1  ⊢ av n (fun x => Ac 2 x * TT 3 0 1 x (r • n)) x = ∑ v ∈ range (Numerics.nv 3), YY 3 v 0 2 n * WZ 3 v 1 (x.ofLp 0 ^ 2 + x.ofLp 1 ^ 2 + x.ofLp 2 ^ 2) (inner ℝ x n) r -/ avg_s <;> linear_combination (-n 0*r*x 0*x 1/2 + n 1*r*x 1^2/2 + n 1*r*x 2^2/2) * h
lemma avg_3_1_0_3 : Avg 3 1 0 3 := by
  intro n x r h; /-> n x : Space;  r : ℝ;  h : n.ofLp 0 ^ 2 + n.ofLp 1 ^ 2 + n.ofLp 2 ^ 2 = 1  ⊢ av n (fun x => Ac 3 x * TT 3 0 1 x (r • n)) x = ∑ v ∈ range (Numerics.nv 3), YY 3 v 0 3 n * WZ 3 v 1 (x.ofLp 0 ^ 2 + x.ofLp 1 ^ 2 + x.ofLp 2 ^ 2) (inner ℝ x n) r -/ avg_s <;> linear_combination (n 0*r*x 0^2/2 + n 0*r*x 2^2/2 - n 1*r*x 0*x 1/2) * h
lemma avg_3_1_0_4 : Avg 3 1 0 4 := by
  intro n x r h; /-> n x : Space;  r : ℝ;  h : n.ofLp 0 ^ 2 + n.ofLp 1 ^ 2 + n.ofLp 2 ^ 2 = 1  ⊢ av n (fun x => Ac 4 x * TT 3 0 1 x (r • n)) x = ∑ v ∈ range (Numerics.nv 3), YY 3 v 0 4 n * WZ 3 v 1 (x.ofLp 0 ^ 2 + x.ofLp 1 ^ 2 + x.ofLp 2 ^ 2) (inner ℝ x n) r -/ avg_s <;> linear_combination (-n 0*r*x 1*x 2/2 - n 1*r*x 0*x 2/2) * h

-- Left out here: 66 repetitive declarations (avg_3_1_1_0, avg_3_1_1_1, avg_3_1_1_2, …, avg_3).
lemma avg_all {t} (h : t < 4) : ∀ m < Numerics.nm t, ∀ I < nI t, ∀ c < 5, Avg t m I c := by interval_cases t; /-> h : 0 < 4  ⊢ ∀ m < Numerics.nm 0, ∀ I < nI 0, ∀ c < 5, Avg 0 m I c -/ exacts [avg_0, avg_1, avg_2, avg_3]
lemma add_0_0_0 : Addn 0 0 0 := by
  intro n y h k; /-> n y : Space;  h : n.ofLp 0 ^ 2 + n.ofLp 1 ^ 2 + n.ofLp 2 ^ 2 = 1;  k : y.ofLp 0 ^ 2 + y.ofLp 1 ^ 2 + y.ofLp 2 ^ 2 = 1  ⊢ ∑ I ∈ range (nI 0), ∑ c ∈ range 5, Numerics.sn (min c 2) * (YY 0 0 I c n * YY 0 0 I c y) = if 0 = 0 then Numerics.kap 0 0 * Leg (Numerics.vl 0 0) (inner ℝ n y) else 0 -/ add_s <;> linear_combination (0) * h + (0) * k

-- Left out here: 19 repetitive declarations (add_0_0_1, add_0_0_2, add_0_1_0, …, add_1_2_2).
lemma add_1_2_3 : Addn 1 2 3 := by
  intro n y h k; /-> n y : Space;  h : n.ofLp 0 ^ 2 + n.ofLp 1 ^ 2 + n.ofLp 2 ^ 2 = 1;  k : y.ofLp 0 ^ 2 + y.ofLp 1 ^ 2 + y.ofLp 2 ^ 2 = 1  ⊢ ∑ I ∈ range (nI 1), ∑ c ∈ range 5, Numerics.sn (min c 2) * (YY 1 2 I c n * YY 1 3 I c y) = if 2 = 3 then Numerics.kap 1 2 * Leg (Numerics.vl 1 2) (inner ℝ n y) else 0 -/ add_s <;> linear_combination (0) * h + (1/32) * k
lemma add_1_3_0 : Addn 1 3 0 := by
  intro n y h k; add_s <;> linear_combination (0) * h + (0) * k
lemma add_1_3_1 : Addn 1 3 1 := by
  intro n y h k; add_s <;> linear_combination (0) * h + (0) * k
lemma add_1_3_2 : Addn 1 3 2 := by
  intro n y h k; /-> n y : Space;  h : n.ofLp 0 ^ 2 + n.ofLp 1 ^ 2 + n.ofLp 2 ^ 2 = 1;  k : y.ofLp 0 ^ 2 + y.ofLp 1 ^ 2 + y.ofLp 2 ^ 2 = 1  ⊢ ∑ I ∈ range (nI 1), ∑ c ∈ range 5, Numerics.sn (min c 2) * (YY 1 3 I c n * YY 1 2 I c y) = if 3 = 2 then Numerics.kap 1 3 * Leg (Numerics.vl 1 3) (inner ℝ n y) else 0 -/ add_s <;> linear_combination (1/32) * h + (0) * k
lemma add_1_3_3 : Addn 1 3 3 := by
  intro n y h k; /-> n y : Space;  h : n.ofLp 0 ^ 2 + n.ofLp 1 ^ 2 + n.ofLp 2 ^ 2 = 1;  k : y.ofLp 0 ^ 2 + y.ofLp 1 ^ 2 + y.ofLp 2 ^ 2 = 1  ⊢ ∑ I ∈ range (nI 1), ∑ c ∈ range 5, Numerics.sn (min c 2) * (YY 1 3 I c n * YY 1 3 I c y) = if 3 = 3 then Numerics.kap 1 3 * Leg (Numerics.vl 1 3) (inner ℝ n y) else 0 -/ add_s <;> linear_combination (-1/96) * h + (-1/96) * k
lemma add_2_0_0 : Addn 2 0 0 := by
  intro n y h k; add_s <;> linear_combination (0) * h + (0) * k
lemma add_3_0_0 : Addn 3 0 0 := by
  intro n y h k; /-> n y : Space;  h : n.ofLp 0 ^ 2 + n.ofLp 1 ^ 2 + n.ofLp 2 ^ 2 = 1;  k : y.ofLp 0 ^ 2 + y.ofLp 1 ^ 2 + y.ofLp 2 ^ 2 = 1  ⊢ ∑ I ∈ range (nI 3), ∑ c ∈ range 5, Numerics.sn (min c 2) * (YY 3 0 I c n * YY 3 0 I c y) = if 0 = 0 then Numerics.kap 3 0 * Leg (Numerics.vl 3 0) (inner ℝ n y) else 0 -/ add_s <;> linear_combination (-2*y 0^2/3 - 2*y 1^2/3 - 2*y 2^2/3) * h + (-2/3) * k
lemma add_3_0_1 : Addn 3 0 1 := by
  intro n y h k; add_s <;> linear_combination (0) * h + (0) * k
lemma add_3_0_2 : Addn 3 0 2 := by
  intro n y h k; add_s <;> linear_combination (0) * h + (0) * k
lemma add_3_0_3 : Addn 3 0 3 := by
  intro n y h k; add_s <;> linear_combination (0) * h + (0) * k
lemma add_3_1_0 : Addn 3 1 0 := by
  intro n y h k; add_s <;> linear_combination (0) * h + (0) * k
lemma add_3_1_1 : Addn 3 1 1 := by
  intro n y h k; /-> n y : Space;  h : n.ofLp 0 ^ 2 + n.ofLp 1 ^ 2 + n.ofLp 2 ^ 2 = 1;  k : y.ofLp 0 ^ 2 + y.ofLp 1 ^ 2 + y.ofLp 2 ^ 2 = 1  ⊢ ∑ I ∈ range (nI 3), ∑ c ∈ range 5, Numerics.sn (min c 2) * (YY 3 1 I c n * YY 3 1 I c y) = if 1 = 1 then Numerics.kap 3 1 * Leg (Numerics.vl 3 1) (inner ℝ n y) else 0 -/ add_s <;> linear_combination (-y 0^2/48 - y 1^2/48 - y 2^2/48) * h + (-1/48) * k
lemma add_3_1_2 : Addn 3 1 2 := by
  intro n y h k; add_s <;> linear_combination (0) * h + (0) * k
lemma add_3_1_3 : Addn 3 1 3 := by
  intro n y h k; add_s <;> linear_combination (0) * h + (0) * k
lemma add_3_2_0 : Addn 3 2 0 := by
  intro n y h k; add_s <;> linear_combination (0) * h + (0) * k
lemma add_3_2_1 : Addn 3 2 1 := by
  intro n y h k; add_s <;> linear_combination (0) * h + (0) * k
lemma add_3_2_2 : Addn 3 2 2 := by
  intro n y h k; add_s <;> linear_combination (0) * h + (0) * k
lemma add_3_2_3 : Addn 3 2 3 := by
  intro n y h k; /-> n y : Space;  h : n.ofLp 0 ^ 2 + n.ofLp 1 ^ 2 + n.ofLp 2 ^ 2 = 1;  k : y.ofLp 0 ^ 2 + y.ofLp 1 ^ 2 + y.ofLp 2 ^ 2 = 1  ⊢ ∑ I ∈ range (nI 3), ∑ c ∈ range 5, Numerics.sn (min c 2) * (YY 3 2 I c n * YY 3 3 I c y) = if 2 = 3 then Numerics.kap 3 2 * Leg (Numerics.vl 3 2) (inner ℝ n y) else 0 -/ add_s <;> linear_combination (0) * h + (n 0*y 0/12 + n 1*y 1/12 + n 2*y 2/12) * k
lemma add_3_3_0 : Addn 3 3 0 := by
  intro n y h k; add_s <;> linear_combination (0) * h + (0) * k
lemma add_3_3_1 : Addn 3 3 1 := by
  intro n y h k; add_s <;> linear_combination (0) * h + (0) * k
lemma add_3_3_2 : Addn 3 3 2 := by
  intro n y h k; /-> n y : Space;  h : n.ofLp 0 ^ 2 + n.ofLp 1 ^ 2 + n.ofLp 2 ^ 2 = 1;  k : y.ofLp 0 ^ 2 + y.ofLp 1 ^ 2 + y.ofLp 2 ^ 2 = 1  ⊢ ∑ I ∈ range (nI 3), ∑ c ∈ range 5, Numerics.sn (min c 2) * (YY 3 3 I c n * YY 3 2 I c y) = if 3 = 2 then Numerics.kap 3 3 * Leg (Numerics.vl 3 3) (inner ℝ n y) else 0 -/ add_s <;> linear_combination (n 0*y 0/12 + n 1*y 1/12 + n 2*y 2/12) * h + (0) * k
lemma add_3_3_3 : Addn 3 3 3 := by
  intro n y h k; /-> n y : Space;  h : n.ofLp 0 ^ 2 + n.ofLp 1 ^ 2 + n.ofLp 2 ^ 2 = 1;  k : y.ofLp 0 ^ 2 + y.ofLp 1 ^ 2 + y.ofLp 2 ^ 2 = 1  ⊢ ∑ I ∈ range (nI 3), ∑ c ∈ range 5, Numerics.sn (min c 2) * (YY 3 3 I c n * YY 3 3 I c y) = if 3 = 3 then Numerics.kap 3 3 * Leg (Numerics.vl 3 3) (inner ℝ n y) else 0 -/ add_s <;> linear_combination (-n 0*y 0^3/48 - n 0*y 0*y 1^2/48 - n 0*y 0*y 2^2/48 - n 0*y 0/60 - n 1*y 0^2*y 1/48 - n 1*y 1^3/48 - n 1*y 1*y 2^2/48 - n 1*y 1/60 - n 2*y 0^2*y 2/48 - n 2*y 1^2*y 2/48 - n 2*y 2^3/48 - n 2*y 2/60) * h + (-3*n 0*y 0/80 - 3*n 1*y 1/80 - 3*n 2*y 2/80) * k
lemma add_all : ∀ t < 4, ∀ v < Numerics.nv t, ∀ s < Numerics.nv t, Addn t v s := by
  simp [-Order.lt_two_iff, Nat.forall_lt_succ_right, Numerics.nv, add_0_0_0, add_0_0_1, add_0_0_2, add_0_1_0, add_0_1_1, add_0_1_2, add_0_2_0, add_0_2_1, add_0_2_2, add_1_0_0, add_1_0_1, add_1_0_2, add_1_0_3, add_1_1_0, add_1_1_1, add_1_1_2, add_1_1_3, add_1_2_0, add_1_2_1, add_1_2_2, add_1_2_3, add_1_3_0, add_1_3_1, add_1_3_2, add_1_3_3, add_2_0_0, add_3_0_0, add_3_0_1, add_3_0_2, add_3_0_3, add_3_1_0, add_3_1_1, add_3_1_2, add_3_1_3, add_3_2_0, add_3_2_1, add_3_2_2, add_3_2_3, add_3_3_0, add_3_3_1, add_3_3_2, add_3_3_3]
lemma lt_0_0_0 : LTT 0 0 0 := by
  refine ⟨_, (Lap.const (X := X2) 1).cg (fun x => ?_) (fun _ _ => rfl) (fun x _ => ?_), fun x => ⟨?_,?_,?_⟩⟩ <;> lt_s
lemma lt_1_0_0 : LTT 1 0 0 := by
  refine ⟨_, (Lap.co (pj (0 : Fin 2)) 0).cg (fun x => ?_) (fun _ _ => rfl) (fun x _ => ?_), fun x => ⟨?_,?_,?_⟩⟩ <;> lt_s
lemma lt_1_0_1 : LTT 1 0 1 := …  -- left out, as it's much like another proof
lemma lt_1_1_0 : LTT 1 1 0 := …  -- left out, as it's much like another proof
lemma lt_1_1_1 : LTT 1 1 1 := …  -- left out, as it's much like another proof
lemma lt_1_2_0 : LTT 1 2 0 := …  -- left out, as it's much like another proof
lemma lt_1_2_1 : LTT 1 2 1 := …  -- left out, as it's much like another proof
lemma lt_2_0_0 : LTT 2 0 0 := by
  refine ⟨_, ((((Lap.co (pj (0 : Fin 2)) 1).mul (Lap.co (pj (1 : Fin 2)) 2)).smul (1)).add (((Lap.co (pj (0 : Fin 2)) 2).mul (Lap.co (pj (1 : Fin 2)) 1)).smul (-1))).cg (fun x => ?_) (fun _ _ => rfl) (fun x _ => ?_), fun x => ⟨?_,?_,?_⟩⟩ <;> lt_s
lemma lt_2_1_0 : LTT 2 1 0 := …  -- left out, as it's much like another proof
lemma lt_2_2_0 : LTT 2 2 0 := …  -- left out, as it's much like another proof
lemma lt_3_0_0 : LTT 3 0 0 := by
  refine ⟨_, (((Lap.co (pj (0 : Fin 2)) 0).mul (Lap.co (pj (0 : Fin 2)) 1)).smul (2)).cg (fun x => ?_) (fun _ _ => rfl) (fun x _ => ?_), fun x => ⟨?_,?_,?_⟩⟩ <;> lt_s
lemma lt_3_0_1 : LTT 3 0 1 := …  -- left out, as it's much like another proof
lemma lt_3_0_2 : LTT 3 0 2 := …  -- left out, as it's much like another proof
lemma lt_3_1_0 : LTT 3 1 0 := …  -- left out, as it's much like another proof
lemma lt_3_1_1 : LTT 3 1 1 := …  -- left out, as it's much like another proof
lemma lt_3_1_2 : LTT 3 1 2 := …  -- left out, as it's much like another proof
lemma lt_3_2_0 : LTT 3 2 0 := …  -- left out, as it's much like another proof
lemma lt_3_2_1 : LTT 3 2 1 := …  -- left out, as it's much like another proof
lemma lt_3_2_2 : LTT 3 2 2 := …  -- left out, as it's much like another proof
lemma lt_3_3_0 : LTT 3 3 0 := …  -- left out, as it's much like another proof
lemma lt_3_3_1 : LTT 3 3 1 := …  -- left out, as it's much like another proof
lemma lt_3_3_2 : LTT 3 3 2 := …  -- left out, as it's much like another proof
lemma lt_3_4_0 : LTT 3 4 0 := by
  refine ⟨_, (((((Lap.co (pj (0 : Fin 2)) 0).mul (Lap.co (pj (0 : Fin 2)) 0)).smul (1/3)).add (((Lap.co (pj (0 : Fin 2)) 1).mul (Lap.co (pj (0 : Fin 2)) 1)).smul (1/3))).add (((Lap.co (pj (0 : Fin 2)) 2).mul (Lap.co (pj (0 : Fin 2)) 2)).smul (-2/3))).cg (fun x => ?_) (fun _ _ => rfl) (fun x _ => ?_), fun x => ⟨?_,?_,?_⟩⟩ <;> lt_s
lemma lt_3_4_1 : LTT 3 4 1 := …  -- left out, as it's much like another proof
lemma lt_3_4_2 : LTT 3 4 2 := …  -- left out, as it's much like another proof
lemma lt_3_5_0 : LTT 3 5 0 := …  -- left out, as it's much like another proof
lemma lt_3_5_1 : LTT 3 5 1 := …  -- left out, as it's much like another proof
lemma lt_3_5_2 : LTT 3 5 2 := …  -- left out, as it's much like another proof
lemma lt_3_6_0 : LTT 3 6 0 := …  -- left out, as it's much like another proof
lemma lt_3_6_1 : LTT 3 6 1 := …  -- left out, as it's much like another proof
lemma lt_3_6_2 : LTT 3 6 2 := …  -- left out, as it's much like another proof
lemma lt_all : ∀ t < 4, ∀ I < nI t, ∀ m < Numerics.nm t, LTT t I m := by
  simp [-Order.lt_two_iff, Nat.forall_lt_succ_right, Numerics.nm, nI, lt_0_0_0, lt_1_0_0, lt_1_0_1, lt_1_1_0, lt_1_1_1, lt_1_2_0, lt_1_2_1, lt_2_0_0, lt_2_1_0, lt_2_2_0, lt_3_0_0, lt_3_0_1, lt_3_0_2, lt_3_1_0, lt_3_1_1, lt_3_1_2, lt_3_2_0, lt_3_2_1, lt_3_2_2, lt_3_3_0, lt_3_3_1, lt_3_3_2, lt_3_4_0, lt_3_4_1, lt_3_4_2, lt_3_5_0, lt_3_5_1, lt_3_5_2, lt_3_6_0, lt_3_6_1, lt_3_6_2]
end

/-! ## Orbitals and single excitations -/
section
open Numerics (nm nv vs vl kap sb sn sl se sr ea eb dg cty cen cwt aux gd tau xa xb kc th pf)
section
open Real
def Rad (s : ℕ) (r : ℝ) : ℝ := (sr s + Numerics.sq s * r) * exp (-sb s * r)
def orb (c : ℕ) (x : Space) : ℝ := Ac c x * Rad (min c 2) ‖x‖
lemma sb_pos (s) : 0 < sb s := by unfold sb; positivity
lemma sn_pos (s) : 0 < sn s := by unfold sn; /-> ⊢ 0 < if s = 0 then 1 else 1 / 32 -/ positivity
lemma Ac_hom {c} (h : c < 5) : ∃ g, Hom (sl (min c 2)) (Ac c) g fun _ => 0 := by
  unfold Ac; /-> ⊢ ∃ g, Hom (↑(sl (min c 2))) (fun x => if c < 2 then 1 else if c = 2 then x.ofLp 0 else if c = 3 then x.ofLp 1 else x.ofLp 2) g fun x => 0 -/ interval_cases c <;> simp [sl] <;> first | exact ⟨_, Hom.one⟩ | exact ⟨_, homx _⟩
lemma orb_wk {c} (h : c < 5) : Wk h1 (orb c) fun x => se (min c 2) * orb c x := by
  obtain ⟨g,a⟩ := Ac_hom h
  --> g : Fin 3 → Space → ℝ;  a : Hom (↑(sl (min c 2))) (Ac c) g fun x => 0
  refine (((wk_mono a 0 (sb_pos (min c 2))).smul (sr (min c 2))).add ((wk_mono a 1 (sb_pos (min c 2))).smul (Numerics.sq (min c 2)))).cg (fun x => by unfold orb Rad; ring) fun x hx => ?_
  --> x : Space;  hx : x ∈ Geo.U  ⊢ (long)
  have : ‖x‖ ≠ 0 := norm_ne_zero_iff.2 hx
  unfold orb Rad; generalize exp _ = e; generalize ‖x‖ = r at *
  --> e r : ℝ;  this : r ≠ 0  ⊢ (long)
  interval_cases c <;> red_s [sl, se, sb, sr, Numerics.sq] <;> push_cast <;> field_simp <;> ring
lemma orb_h {c} (h : c < 5) : IsH (orb c) := let ⟨u,e,_⟩ := orb_wk h; e ▸ u.h
lemma orb_l2 {c} (h : c < 5) : L2 (orb c) := (orb_h h).2.1
lemma hasIp {X} [MeasureSpace X] {f g : X → ℝ} (a : L2 f) (b : L2 g) : HasI volume (fun x => f x * g x) (ip f g) := ⟨imul a b, rfl⟩
lemma HasI.uq {X} [MeasurableSpace X] {μ : Measure X} {f a b} (h : HasI μ f a) (k : HasI μ f b) : a = b := h.2.symm.trans k.2
def ovl (h n : ℕ) (b : ℝ) := sr h * mu n (b + sb h) + Numerics.sq h * mu (n+1) (b + sb h)
lemma ovl_int (h n) {b} (p : 0 < b) : HasI RP (fun r => Rad h r * (r^n * exp (-b*r))) (ovl h n b) :=
  (((gamN n (add_pos p (sb_pos h))).smul _).add ((gamN (n+1) (add_pos p (sb_pos h))).smul _)).cg (fun r => by simp only [Rad, neg_add, add_mul, exp_add]; ring) rfl
lemma orb_ip {a b} (ha : a < 5) (hb : b < 5) : ip (orb a) (orb b) = if a = b then π / sn (min a 2) else 0 := by
  wlog l : a ≤ b generalizing a b
  --> this : ∀ {a b : ℕ}, a < 5 → b < 5 → a ≤ b → ip (orb a) (orb b) = if a = b then π / sn (min a 2) else 0
  --> l : ¬a ≤ b
  · rw [ip_comm, this hb ha (by omega), if_neg (by omega), if_neg (by omega)]
  --> l : a ≤ b
  have Z (k : Fin 3) (l : ℕ) (e : ∀ x, Ac a x * Ac b x = x k ^ l) : ip (orb a) (orb b) = 2*π*(∫ z in (-1:ℝ)..1, z^l) * (sr (min b 2) * ovl (min a 2) (l+2) (sb (min b 2)) + Numerics.sq (min b 2) * ovl (min a 2) (l+3) (sb (min b 2))) := by
    refine (zonal (ee k) (nee k) (fun t => t.1^l * Rad (min a 2) t.1 * Rad (min b 2) t.1 * t.2^l) (by unfold Rad; fun_prop) ((hasIp (orb_l2 ha) (orb_l2 hb)).ae (aeU.mono fun x hx => ?_) rfl)).uq
      (((((ovl_int _ _ (sb_pos _)).smul _).add ((ovl_int _ _ (sb_pos _)).smul _)).smul _).cg (fun r => ?_) rfl)
    --> x : Space;  hx : x ∈ Geo.U
    --> ⊢ orb a x * orb b x = (‖x‖, inner ℝ x (ee k) / ‖x‖).1 ^ l * Rad (min a 2) (‖x‖, inner ℝ x (ee k) / ‖x‖).1 * Rad (min b 2) (‖x‖, inner ℝ x (ee k) / ‖x‖).1 * (‖x‖, inner ℝ x (ee k) / ‖x‖).2 ^ l
    · have : ‖x‖ ≠ 0 := norm_ne_zero_iff.2 hx
      simp only [div_pow, show inner ℝ x (ee k) = x k by simp [ee, EuclideanSpace.inner_single_right], ← e, orb]; /-> ⊢ Ac a x * Rad (min a 2) ‖x‖ * (Ac b x * Rad (min b 2) ‖x‖) = ‖x‖ ^ l * Rad (min a 2) ‖x‖ * Rad (min b 2) ‖x‖ * (Ac a x * Ac b x / ‖x‖ ^ l) -/ field_simp
    --> r : ℝ
    --> ⊢ (2 * π * ∫ (z : ℝ) in -1..1, z ^ l) * (sr (min b 2) * (Rad (min a 2) r * (r ^ (l + 2) * rexp (-sb (min b 2) * r))) + Numerics.sq (min b 2) * (Rad (min a 2) r * (r ^ (l + 3) * rexp (-sb (min b 2) * r)))) = 2 * π * r ^ 2 * ∫ (z : ℝ) in -1..1, (r, z).1 ^ l * Rad (min a 2) (r, z).1 * Rad (min b 2) (r, z).1 * (r, z).2 ^ l
    · simp only [intervalIntegral.integral_const_mul, Rad]; ring
  have N (k : Fin 3) (e : ∀ x, Ac a (rot (ee k) (-1) 0 x) * Ac b (rot (ee k) (-1) 0 x) = -(Ac a x * Ac b x)) : ip (orb a) (orb b) = 0 := by
    obtain ⟨R,r,-⟩ := rot_iso (nee k) (c := -1) (s := 0) (by simp)
    --> R : Space ≃ₗᵢ[ℝ] Space;  r : ⇑R = rot (ee k) (-1) 0
    have := R.measurePreserving.integral_comp R.toHomeomorph.measurableEmbedding fun x => orb a x * orb b x
    --> this : ∫ (x : Space), orb a (R x) * orb b (R x) ∂volume = ∫ (y : Space), orb a y * orb b y ∂volume
    have f x : orb a (R x) * orb b (R x) = -(orb a x * orb b x) := by simp only [orb, R.norm_map]; rw [mul_mul_mul_comm, r, e]; /-> ⊢ -(Ac a x * Ac b x) * (Rad (min a 2) ‖x‖ * Rad (min b 2) ‖x‖) = -(Ac a x * Rad (min a 2) ‖x‖ * (Ac b x * Rad (min b 2) ‖x‖)) -/ ring
    simp only [f, integral_neg] at this; unfold ip; /-> this : -∫ (a_1 : Space), orb a a_1 * orb b a_1 ∂volume = ∫ (a_1 : Space), orb a a_1 * orb b a_1 ∂volume  ⊢ ∫ (x : Space), orb a x * orb b x = 0 -/ linarith
  by_cases h : a = b ∨ b < 2
  --> h : a = b ∨ b < 2
  · rw [Z (if b = 2 then 0 else if b = 3 then 1 else 2) (if b < 2 then 0 else 2)] <;> clear Z N <;> interval_cases b <;> interval_cases a <;> first | omega | (norm_num [Ac, ovl, mu, sr, Numerics.sq, sb, sn, Nat.factorial] <;> intros <;> first | exact (sq _).symm | ring)
  --> h : ¬(a = b ∨ b < 2)
  · rw [if_neg (by omega)]; apply N (if b = 2 ∨ a = 3 then 1 else 0); clear Z N
    --> ⊢ ∀ (x : Space), Ac a (rot (ee (if b = 2 ∨ a = 3 then 1 else 0)) (-1) 0 x) * Ac b (rot (ee (if b = 2 ∨ a = 3 then 1 else 0)) (-1) 0 x) = -(Ac a x * Ac b x)
    intro x; /-> x : Space -/ interval_cases b <;> interval_cases a <;> first | omega | (simp [Ac, rot_ap, inn, ee_ap] <;> ring_nf <;> simp)
def nrm (c : ℕ) : ℝ := √(sn (min c 2) / π)
lemma nrm_sq (c) : nrm c ^ 2 = sn (min c 2) / π := sq_sqrt (div_pos (sn_pos _) pi_pos).le
lemma se_le (s) : se s ≤ -1/8 := by unfold se; /-> ⊢ (if s = 0 then -1 / 2 else -1 / 8) ≤ -1 / 8 -/ split <;> norm_num
def O : Orb where
  φ c := nrm c • ⟨orb c, orb_h c.2⟩
  ε c := se (min c.1 2)
  on a b := by
    --> ⊢ (nn (nrm ↑a • { f := orb ↑a, h := ⋯ })) (nrm ↑b • { f := orb ↑b, h := ⋯ }) = if a = b then 1 else 0
    simp only [map_smul, ContinuousLinearMap.smul_apply]; simp only [nn_eq, orb_ip a.2 b.2, Fin.val_inj, smul_eq_mul]
    --> ⊢ nrm ↑b * (nrm ↑a * if a = b then π / sn (min (↑a) 2) else 0) = if a = b then 1 else 0
    split_ifs with h; swap; /-> h : ¬a = b  ⊢ nrm ↑b * (nrm ↑a * 0) = 0 -/ simp
    --> h : a = b  ⊢ nrm ↑b * (nrm ↑a * (π / sn (min (↑a) 2))) = 1
    have := sn_pos (min b.1 2); rw [h, ← mul_assoc, ← sq, nrm_sq]; /-> this : 0 < sn (min (↑b) 2)  ⊢ sn (min (↑b) 2) / π * (π / sn (min (↑b) 2)) = 1 -/ field_simp
  eg x a := by
    --> ⊢ (h1 x) (nrm ↑a • { f := orb ↑a, h := ⋯ }) = se (min (↑a) 2) * (nn x) (nrm ↑a • { f := orb ↑a, h := ⋯ })
    obtain ⟨u,e,_,w⟩ := orb_wk a.2
    --> u : HH Space;  e : u.f = orb ↑a;  left✝ : L2 fun x => se (min (↑a) 2) * orb (↑a) x
    --> w : ∀ (a_1 : HH Space), (h1 a_1) u = ip a_1.f fun x => se (min (↑a) 2) * orb (↑a) x
    rw [show (⟨orb a, orb_h a.2⟩ : H) = u from HH.ext' (congrFun e.symm), map_smul, map_smul, w, ip_smul, nn_eq, e]; simp only [smul_eq_mul]; /-> ⊢ nrm ↑a * (se (min (↑a) 2) * ip x.f (orb ↑a)) = se (min (↑a) 2) * (nrm ↑a * ip x.f (orb ↑a)) -/ ring
  le _ := se_le _
lemma Oφ (c) : (O.φ c).f = fun x => nrm c * orb c x := rfl
lemma ip_smul' {X} [MeasureSpace X] (f g : X → ℝ) (c : ℝ) : ip (fun x => c * f x) g = c * ip f g := by rw [ip_comm, ip_smul, ip_comm]
def QJ (z : ℝ) (f g : Space → ℝ) := ip f g - z/4/π * ∑ c ∈ range 5, sn (min c 2) * ip (orb c) g * ip (orb c) f
lemma QI_eq (f g) : QI O f g = QJ 4 f g := by
  simp only [QI, QJ, sum_range, Oφ, ip_smul', mul_sum]; congr! 2; rw [mul_mul_mul_comm, ← sq, nrm_sq]; /-> x✝ : Fin 5;  a✝ : x✝ ∈ univ  ⊢ sn (min (↑x✝) 2) / π * (ip (orb ↑x✝) f * ip (orb ↑x✝) g) = 4 / 4 / π * (sn (min (↑x✝) 2) * ip (orb ↑x✝) g * ip (orb ↑x✝) f) -/ ring
lemma ip_ae {X} [MeasureSpace X] {f g f' g' : X → ℝ} (a : f =ᵐ[volume] f') (b : g =ᵐ[volume] g') : ip f g = ip f' g' := integral_congr_ae (a.mul b)
def un (y : Space) := ‖y‖⁻¹ • y
lemma un_n {y : Space} (h : y ≠ 0) : ‖un y‖ = 1 := norm_smul_inv_norm h
lemma un_s (y : Space) : ‖y‖ • un y = y := by by_cases h : y = 0 <;> simp [un, smul_smul, h]
lemma un_i (x y : Space) : inner ℝ x (un y) = inner ℝ x y / ‖y‖ := by rw [un, real_inner_smul_right]; /-> ⊢ ‖y‖⁻¹ * inner ℝ x y = inner ℝ x y / ‖y‖ -/ ring
lemma n1 {n : Space} (h : ‖n‖ = 1) : n 0^2+n 1^2+n 2^2 = 1 := by rw [← nsq, h, one_pow]
def ovv (nb : ℕ) (ln : ℕ → ℕ) (be : ℕ → ℝ) (A : ℕ → ℕ → ℝ) (h : ℕ) := ∑ e ∈ range nb, ∑ n ∈ range (ln e), A e n * ovl h n (be e)
def qiv (nb : ℕ) (ln : ℕ → ℕ) (be : ℕ → ℝ) (l : ℕ) (A B : ℕ → ℕ → ℝ) (z : ℝ) : ℝ :=
  ∑ e ∈ range nb, ∑ f ∈ range nb, ∑ n ∈ range (ln e), A e n * ∑ t ∈ range (ln f), B f t * fp (n+t) (2+2*l) (be e + be f) -
    z * ∑ h ∈ range 3, if sl h = l then sn h / (2*l+1) * ovv nb ln be A h * ovv nb ln be B h else 0
lemma leg_int (s l) (h : l < 4) : ∫ z in (-1:ℝ)..1, z^sl s * Leg l z = if sl s = l then 2/(2*l+1 : ℝ) else 0 := by
  unfold sl; split <;> interval_cases l <;> red_s [Leg] <;> ring_nf <;>
    (try rw [intervalIntegral.integral_add (Continuous.intervalIntegrable (by fun_prop) _ _) (Continuous.intervalIntegrable (by fun_prop) _ _)]) <;> (try simp only [intervalIntegral.integral_mul_const, integral_pow, integral_id]) <;> norm_num
lemma kern {ι} (J : Finset ι) (w : ι → ℝ) (V nb : ℕ) (κ : ℕ → ℝ) (l : ℕ → ℕ) (Y : ℕ → ι → Space → ℝ) {ln : ℕ → ℕ} {be : ℕ → ℕ → ℝ} {A B : ℕ → ℕ → ℕ → ℝ} {f g : ι → Space → ℝ}
    (bp : ∀ v e, 0 < be v e) (hl : ∀ v, l v < 4) (ad : ∀ v < V, ∀ s < V, ∀ n y, ‖n‖ = 1 → ‖y‖ = 1 → ∑ j ∈ J, w j * (Y v j n * Y s j y) = if v = s then κ v * Leg (l v) (inner ℝ n y) else 0)
    (hf : ∀ j ∈ J, L2 (f j) ∧ ∀ᵐ y, f j y = ∑ v ∈ range V, Y v j (un y) * (4*π/‖y‖^(2+l v) * R1 nb ln (be v) (A v) ‖y‖))
    (hg : ∀ j ∈ J, L2 (g j) ∧ ∀ᵐ y, g j y = ∑ v ∈ range V, Y v j (un y) * (4*π/‖y‖^(2+l v) * R1 nb ln (be v) (B v) ‖y‖)) (z : ℝ) :
    ∑ j ∈ J, w j * QJ z (f j) (g j) = 64*π^3 * ∑ v ∈ range V, κ v * qiv nb ln (be v) (l v) (A v) (B v) z := by
  let G (A : ℕ → ℕ → ℕ → ℝ) v r := 4*π/r^(2+l v) * R1 nb ln (be v) (A v) r
  have af := (Filter.eventually_all_finset J).2 fun j h => (hf j h).2
  --> af : ∀ᵐ (x : Space), ∀ i ∈ J, f i x = ∑ v ∈ range V, Y v i (un x) * (4 * π / ‖x‖ ^ (2 + l v) * R1 nb ln (be v) (A v) ‖x‖)
  have ag := (Filter.eventually_all_finset J).2 fun j h => (hg j h).2
  --> ag : ∀ᵐ (x : Space), ∀ i ∈ J, g i x = ∑ v ∈ range V, Y v i (un x) * (4 * π / ‖x‖ ^ (2 + l v) * R1 nb ln (be v) (B v) ‖x‖)
  have K {x y : Space} (hx : x ≠ 0) (hy : y ≠ 0) (a : ∀ j ∈ J, f j x = ∑ v ∈ range V, Y v j (un x) * G A v ‖x‖) (b : ∀ j ∈ J, g j y = ∑ v ∈ range V, Y v j (un y) * G B v ‖y‖) :
      ∑ j ∈ J, w j * (f j x * g j y) = ∑ v ∈ range V, κ v * Leg (l v) (inner ℝ (un x) (un y)) * (G A v ‖x‖ * G B v ‖y‖) := by
    trans ∑ v ∈ range V, ∑ s ∈ range V, (∑ j ∈ J, w j * (Y v j (un x) * Y s j (un y))) * (G A v ‖x‖ * G B s ‖y‖)
    --> ⊢ ∑ j ∈ J, w j * (f j x * g j y) = ∑ v ∈ range V, ∑ s ∈ range V, (∑ j ∈ J, w j * (Y v j (un x) * Y s j (un y))) * (G A v ‖x‖ * G B s ‖y‖)
    · simp only [sum_mul, sum_comm (t := J)]; refine sum_congr rfl fun j h => ?_
      --> j : ι;  h : j ∈ J
      --> ⊢ w j * (f j x * g j y) = ∑ x_1 ∈ range V, ∑ x_2 ∈ range V, w j * (Y x_1 j (un x) * Y x_2 j (un y)) * (G A x_1 ‖x‖ * G B x_2 ‖y‖)
      rw [a j h, b j h, sum_mul_sum]; simp only [mul_sum]; congr! 2; /-> a✝¹ : x✝¹ ∈ range V;  a✝ : x✝ ∈ range V  ⊢ w j * (Y x✝¹ j (un x) * G A x✝¹ ‖x‖ * (Y x✝ j (un y) * G B x✝ ‖y‖)) = w j * (Y x✝¹ j (un x) * Y x✝ j (un y)) * (G A x✝¹ ‖x‖ * G B x✝ ‖y‖) -/ ring
    --> ⊢ ∑ v ∈ range V, ∑ s ∈ range V, (∑ j ∈ J, w j * (Y v j (un x) * Y s j (un y))) * (G A v ‖x‖ * G B s ‖y‖) = …
    · refine sum_congr rfl fun v h => ?_
      --> v : ℕ;  h : v ∈ range V
      --> ⊢ ∑ s ∈ range V, (∑ j ∈ J, w j * (Y v j (un x) * Y s j (un y))) * (G A v ‖x‖ * G B s ‖y‖) = κ v * Leg (l v) (inner ℝ (un x) (un y)) * (G A v ‖x‖ * G B v ‖y‖)
      rw [sum_congr rfl fun s k => by rw [ad v (mem_range.1 h) s (mem_range.1 k) _ _ (un_n hx) (un_n hy)]]; /-> ⊢ ∑ s ∈ range V, (if v = s then … else 0) * (G A v ‖x‖ * G B s ‖y‖) = κ v * Leg (l v) (inner ℝ (un x) (un y)) * (G A v ‖x‖ * G B v ‖y‖) -/ simp [mem_range.1 h]
  have P1 := ((FP.sum (range V) fun v _ => (FP.sum (range nb) fun e _ => FP.sum (range nb) fun f _ => FP.sum (range (ln e)) fun n _ => (FP.sum (range (ln f)) fun t _ => (fp_all (n+t) (2+2*l v) (add_pos (bp v e) (bp v f))).smul (B v f t)).smul (A v e n)).smul (64*π^3*κ v))).uniq <|
    (radial (fun r => ∑ v ∈ range V, κ v * (G A v r * G B v r)) (by fun_prop) ((HasI.sum J fun j h => (hasIp (hf j h).1 (hg j h).1).smul (w j)).ae (by
      --> ⊢ ∀ᵐ (x : Space), ∑ i ∈ J, w i * (f i x * g i x) = ∑ v ∈ range V, κ v * (G A v ‖x‖ * G B v ‖x‖)
      filter_upwards [aeU (X := Space), af, ag] with x h a b
      --> x : Space;  h : x ∈ Geo.U
      --> a : ∀ i ∈ J, f i x = ∑ v ∈ range V, Y v i (un x) * (4 * π / ‖x‖ ^ (2 + l v) * R1 nb ln (be v) (A v) ‖x‖)
      --> b : ∀ i ∈ J, g i x = ∑ v ∈ range V, Y v i (un x) * (4 * π / ‖x‖ ^ (2 + l v) * R1 nb ln (be v) (B v) ‖x‖)
      rw [K h h a b]; norm_num [un_n h, Leg]) rfl)).on (fun r p => by
      --> r : ℝ;  p : 0 < r
      --> ⊢ 4 * π * r ^ 2 * ∑ v ∈ range V, κ v * (G A v r * G B v r) = ∑ i ∈ range V, 64 * π ^ 3 * κ i * ∑ i_1 ∈ range nb, ∑ i_2 ∈ range nb, ∑ i_3 ∈ range (ln i_1), A i i_1 i_3 * ∑ i_4 ∈ range (ln i_2), B i i_2 i_4 * (r ^ (i_3 + i_4) * rexp (-(be i i_1 + be i i_2) * r) / r ^ (2 + 2 * l i))
      rw [mul_sum]; refine sum_congr rfl fun v _ => ?_
      --> v : ℕ;  x✝ : v ∈ range V
      --> ⊢ 4 * π * r ^ 2 * (κ v * (G A v r * G B v r)) = 64 * π ^ 3 * κ v * ∑ i ∈ range nb, ∑ i_1 ∈ range nb, ∑ i_2 ∈ range (ln i), A v i i_2 * ∑ i_3 ∈ range (ln i_1), B v i_1 i_3 * (r ^ (i_2 + i_3) * rexp (-(be v i + be v i_1) * r) / r ^ (2 + 2 * l v))
      trans 64*π^3*κ v * (R1 nb ln (be v) (A v) r * R1 nb ln (be v) (B v) r / r^(2+2*l v))
      --> ⊢ … = 64 * π ^ 3 * κ v * (R1 nb ln (be v) (A v) r * R1 nb ln (be v) (B v) r / r ^ (2 + 2 * l v))
      · simp only [G]; field_simp; /-> ⊢ 4 ^ 3 * r ^ 2 * κ v * R1 nb ln (be v) (A v) r * R1 nb ln (be v) (B v) r * r ^ (2 + 2 * l v) = κ v * (r ^ (2 + l v)) ^ 2 * R1 nb ln (be v) (A v) r * R1 nb ln (be v) (B v) r * 64 -/ ring
      --> ⊢ 64 * π ^ 3 * κ v * (R1 nb ln (be v) (A v) r * R1 nb ln (be v) (B v) r / r ^ (2 + 2 * l v)) = …
      · congr 1; simp only [R1, sum_mul_sum]; simp only [sum_div, mul_sum, neg_add, add_mul, exp_add]; congr! 4; ring) rfl
  --> P1 : ∑ i ∈ J, w i * ip (f i) (g i) = ∑ i ∈ range V, 64 * π ^ 3 * κ i * ∑ i_1 ∈ range nb, ∑ i_2 ∈ range nb, ∑ i_3 ∈ range (ln i_1), A i i_1 i_3 * ∑ i_4 ∈ range (ln i_2), B i i_2 i_4 * fp (i_3 + i_4) (2 + 2 * l i) (be i i_1 + be i i_2)
  have OV (A : ℕ → ℕ → ℕ → ℝ) v s : HasI RP (fun r => r^(2+l v) * Rad s r * G A v r) (4*π*ovv nb ln (be v) (A v) s) :=
    ((HasI.sum _ fun e _ => HasI.sum _ fun n _ => (ovl_int s n (bp v e)).smul (A v e n)).smul (4*π)).on (fun r p => by simp only [G, R1, mul_sum]; congr! 2; field_simp) rfl
  let C v s : ℝ := if sl s = l v then sn s / (2*l v+1) * κ v else 0
  have P2 := (radial (fun r => ∑ v ∈ range V, ∑ s ∈ range 3, 4*π*C v s * r^l v * Rad s r * G A v r * (4*π*ovv nb ln (be v) (B v) s)) (by unfold Rad; /-> ⊢ Measurable fun r => ∑ v ∈ range V, ∑ s ∈ range 3, 4 * π * C v s * r ^ l v * ((sr s + Numerics.sq s * r) * rexp (-sb s * r)) * G A v r * (4 * π * ovv nb ln (be v) (B v) s) -/ fun_prop)
    ((HasI.sum J fun j h => (HasI.sum (range 5) fun c k => (hasIp (orb_l2 (mem_range.1 k)) (hf j h).1).smul (sn (min c 2) * ip (orb c) (g j))).smul (w j)).ae (by
      --> ⊢ ∀ᵐ (x : Space), ∑ i ∈ J, w i * ∑ i_1 ∈ range 5, sn (min i_1 2) * ip (orb i_1) (g i) * (orb i_1 x * f i x) = ∑ v ∈ range V, ∑ s ∈ range 3, 4 * π * C v s * ‖x‖ ^ l v * Rad s ‖x‖ * G A v ‖x‖ * (4 * π * ovv nb ln (be v) (B v) s)
      filter_upwards [aeU (X := Space), af] with x hx a
      --> x : Space;  hx : x ∈ Geo.U
      --> a : ∀ i ∈ J, f i x = ∑ v ∈ range V, Y v i (un x) * (4 * π / ‖x‖ ^ (2 + l v) * R1 nb ln (be v) (A v) ‖x‖)
      refine (zonal (un x) (un_n hx) (fun t => ∑ v ∈ range V, ∑ s ∈ range 3, sn s * κ v * (‖x‖*t.1)^sl s * Rad s ‖x‖ * Rad s t.1 * G A v ‖x‖ * G B v t.1 * (t.2^sl s * Leg (l v) t.2)) ?_
        ((HasI.sum J fun j h => (HasI.sum (range 5) fun c k => (hasIp (orb_l2 (mem_range.1 k)) (hg j h).1).smul (sn (min c 2) * orb c x * f j x)).smul (w j)).ae ?_ (by congr! 3; ring))).uq
        ((HasI.sum _ fun v _ => HasI.sum _ fun s _ => (OV B v s).smul _).cg (fun r => ?_) rfl)
      --> ⊢ Measurable fun t => ∑ v ∈ range V, ∑ s ∈ range 3, sn s * κ v * (‖x‖ * t.1) ^ sl s * Rad s ‖x‖ * Rad s t.1 * G A v ‖x‖ * G B v t.1 * (t.2 ^ sl s * Leg (l v) t.2)
      · refine Finset.measurable_sum _ fun v _ => ?_; unfold Leg Rad; /-> v : ℕ;  x✝ : v ∈ range V  ⊢ Measurable fun t => ∑ s ∈ range 3, sn s * κ v * (‖x‖ * t.1) ^ sl s * ((sr s + Numerics.sq s * ‖x‖) * rexp (-sb s * ‖x‖)) * ((sr s + Numerics.sq s * t.1) * rexp (-sb s * t.1)) * G A v ‖x‖ * G B v t.1 * (t.2 ^ sl s * if l v = 0 then 1 else if l v = 1 then t.2 else if l v = 2 then (3 * t.2 ^ 2 - 1) / 2 else (5 * t.2 ^ 3 - 3 * t.2) / 2) -/ split_ifs <;> fun_prop
      · filter_upwards [aeU (X := Space), ag] with y hy b
        --> y : Space;  hy : y ∈ Geo.U
        --> b : ∀ i ∈ J, g i y = ∑ v ∈ range V, Y v i (un y) * (4 * π / ‖y‖ ^ (2 + l v) * R1 nb ln (be v) (B v) ‖y‖)
        --> ⊢ ∑ i ∈ J, w i * ∑ i_1 ∈ range 5, sn (min i_1 2) * orb i_1 x * f i x * (orb i_1 y * g i y) = ∑ v ∈ range V, ∑ s ∈ range 3, sn s * κ v * (‖x‖ * ‖y‖) ^ sl s * Rad s ‖x‖ * Rad s ‖y‖ * G A v ‖x‖ * G B v ‖y‖ * ((inner ℝ y (un x) / ‖y‖) ^ sl s * Leg (l v) (inner ℝ y (un x) / ‖y‖))
        trans (∑ j ∈ J, w j * (f j x * g j y)) * ∑ s ∈ range 3, sn s * Rad s ‖x‖ * Rad s ‖y‖ * inner ℝ y x ^ sl s
        --> ⊢ … = (∑ j ∈ J, w j * (f j x * g j y)) * ∑ s ∈ range 3, sn s * Rad s ‖x‖ * Rad s ‖y‖ * inner ℝ y x ^ sl s
        · rw [sum_mul]; congr! 1; red_s [orb, Ac, inn, sl]; /-> x✝ : ι;  a✝ : x✝ ∈ J  ⊢ (long) -/ ring
        --> ⊢ (∑ j ∈ J, w j * (f j x * g j y)) * ∑ s ∈ range 3, sn s * Rad s ‖x‖ * Rad s ‖y‖ * inner ℝ y x ^ sl s = …
        · rw [K hx hy a b, sum_mul_sum, un_i, real_inner_comm, show inner ℝ y x = ‖x‖*‖y‖*(inner ℝ y (un x)/‖y‖) by
            have := norm_ne_zero_iff.2 hx; have := norm_ne_zero_iff.2 hy; rw [un_i]; /-> this✝ : ‖x‖ ≠ 0;  this : ‖y‖ ≠ 0  ⊢ inner ℝ y x = ‖x‖ * ‖y‖ * (inner ℝ y x / ‖x‖ / ‖y‖) -/ field_simp]
          --> ⊢ ∑ i ∈ range V, ∑ j ∈ range 3, κ i * Leg (l i) (inner ℝ y (un x) / ‖y‖) * (G A i ‖x‖ * G B i ‖y‖) * (sn j * Rad j ‖x‖ * Rad j ‖y‖ * (‖x‖ * ‖y‖ * (inner ℝ y (un x) / ‖y‖)) ^ sl j) = …
          congr! 2; /-> a✝¹ : x✝¹ ∈ range V;  a✝ : x✝ ∈ range 3  ⊢ κ x✝¹ * Leg (l x✝¹) (inner ℝ y (un x) / ‖y‖) * (G A x✝¹ ‖x‖ * G B x✝¹ ‖y‖) * (sn x✝ * Rad x✝ ‖x‖ * Rad x✝ ‖y‖ * … ^ sl x✝) = sn x✝ * κ x✝¹ * (‖x‖ * ‖y‖) ^ sl x✝ * Rad x✝ ‖x‖ * Rad x✝ ‖y‖ * G A x✝¹ ‖x‖ * G B x✝¹ ‖y‖ * ((inner ℝ y (un x) / ‖y‖) ^ sl x✝ * Leg (l x✝¹) (inner ℝ y (un x) / ‖y‖)) -/ ring
      --> r : ℝ
      --> ⊢ ∑ i ∈ range V, ∑ i_1 ∈ range 3, 4 * π * C i i_1 * ‖x‖ ^ l i * Rad i_1 ‖x‖ * G A i ‖x‖ * (r ^ (2 + l i) * Rad i_1 r * G B i r) = 2 * π * r ^ 2 * ∫ (z : ℝ) in -1..1, ∑ v ∈ range V, ∑ s ∈ range 3, sn s * κ v * (‖x‖ * (r, z).1) ^ sl s * Rad s ‖x‖ * Rad s (r, z).1 * G A v ‖x‖ * G B v (r, z).1 * ((r, z).2 ^ sl s * Leg (l v) (r, z).2)
      · have lc l : Continuous (Leg l) := by unfold Leg; /-> ⊢ Continuous fun z => if l = 0 then 1 else if l = 1 then z else if l = 2 then (3 * z ^ 2 - 1) / 2 else (5 * z ^ 3 - 3 * z) / 2 -/ split_ifs <;> fun_prop
        dsimp only
        --> ⊢ … = 2 * π * r ^ 2 * ∫ (z : ℝ) in -1..1, ∑ v ∈ range V, ∑ s ∈ range 3, sn s * κ v * (‖x‖ * r) ^ sl s * Rad s ‖x‖ * Rad s r * G A v ‖x‖ * G B v r * (z ^ sl s * Leg (l v) z)
        rw [intervalIntegral.integral_finsetSum fun _ _ => Continuous.intervalIntegrable (by fun_prop) _ _, mul_sum]; refine sum_congr rfl fun v _ => ?_
        --> v : ℕ;  x✝ : v ∈ range V
        --> ⊢ ∑ i ∈ range 3, 4 * π * C v i * ‖x‖ ^ l v * Rad i ‖x‖ * G A v ‖x‖ * (r ^ (2 + l v) * Rad i r * G B v r) = 2 * π * r ^ 2 * ∫ (x_1 : ℝ) in -1..1, ∑ s ∈ range 3, … * (x_1 ^ sl s * Leg (l v) x_1)
        rw [intervalIntegral.integral_finsetSum fun _ _ => Continuous.intervalIntegrable (by fun_prop) _ _, mul_sum]; refine sum_congr rfl fun s _ => ?_
        --> s : ℕ;  x✝ : s ∈ range 3
        --> ⊢ 4 * π * C v s * ‖x‖ ^ l v * Rad s ‖x‖ * G A v ‖x‖ * (r ^ (2 + l v) * Rad s r * G B v r) = 2 * π * r ^ 2 * ∫ (x_1 : ℝ) in -1..1, …
        rw [intervalIntegral.integral_const_mul, leg_int _ _ (hl v)]; simp only [C]; split_ifs with e; rw [e]; ring; simp) rfl)).uq
    ((HasI.sum (range V) fun v _ => HasI.sum (range 3) fun s _ => (OV A v s).smul (64*π^3*C v s * ovv nb ln (be v) (B v) s)).cg (fun r => by simp only [mul_sum]; congr! 2; ring) rfl)
  --> P2 : ∑ i ∈ J, w i * ∑ i_1 ∈ range 5, sn (min i_1 2) * ip (orb i_1) (g i) * ip (orb i_1) (f i) = ∑ i ∈ range V, ∑ i_1 ∈ range 3, 64 * π ^ 3 * C i i_1 * ovv nb ln (be i) (B i) i_1 * (4 * π * ovv nb ln (be i) (A i) i_1)
  simp only [QJ, mul_sub, sum_sub_distrib, mul_left_comm (w _) (z/4/π), ← mul_sum J, P1, P2, qiv]
  congr 1
  --> ⊢ ∑ i ∈ range V, 64 * π ^ 3 * κ i * ∑ i_1 ∈ range nb, ∑ i_2 ∈ range nb, ∑ i_3 ∈ range (ln i_1), A i i_1 i_3 * ∑ i_4 ∈ range (ln i_2), B i i_2 i_4 * fp (i_3 + i_4) (2 + 2 * l i) (be i i_1 + be i i_2) = 64 * π ^ 3 * ∑ x ∈ range V, κ x * ∑ e ∈ range nb, ∑ f ∈ range nb, ∑ n ∈ range (ln e), A x e n * ∑ t ∈ range (ln f), B x f t * fp (n + t) (2 + 2 * l x) (be x e + be x f)
  · rw [mul_sum]; /-> ⊢ … = ∑ i ∈ range V, 64 * π ^ 3 * (κ i * ∑ e ∈ range nb, ∑ f ∈ range nb, ∑ n ∈ range (ln e), A i e n * ∑ t ∈ range (ln f), B i f t * fp (n + t) (2 + 2 * l i) (be i e + be i f)) -/ simp only [mul_assoc]
  --> ⊢ z / 4 / π * ∑ i ∈ range V, ∑ i_1 ∈ range 3, 64 * π ^ 3 * C i i_1 * ovv nb ln (be i) (B i) i_1 * (4 * π * ovv nb ln (be i) (A i) i_1) = 64 * π ^ 3 * ∑ x ∈ range V, κ x * (z * ∑ h ∈ range 3, if sl h = l x then sn h / (2 * ↑(l x) + 1) * ovv nb ln (be x) (A x) h * ovv nb ln (be x) (B x) h else 0)
  · simp only [mul_sum, C]; congr! 2; split_ifs; field_simp; /-> a✝¹ : x✝¹ ∈ range V;  a✝ : x✝ ∈ range 3;  h✝ : ¬sl x✝ = l x✝¹  ⊢ z / 4 / π * (64 * π ^ 3 * 0 * ovv nb ln (be x✝¹) (B x✝¹) x✝ * (4 * π * ovv nb ln (be x✝¹) (A x✝¹) x✝)) = 64 * π ^ 3 * (κ x✝¹ * (z * 0)) -/ simp
def EW (a b c : ℝ) := ev ((b+c-a)/2) ((a+c-b)/2) ((a+b-c)/2)
lemma EV_eq (x y) : EV x y = EW ‖x‖ ‖y‖ ‖x-y‖ := rfl
lemma inn_n (x y : Space) : inner ℝ x y = (‖x‖^2+‖y‖^2-‖x-y‖^2)/2 := by rw [norm_sub_sq_real]; /-> ⊢ inner ℝ x y = (‖x‖ ^ 2 + ‖y‖ ^ 2 - (‖x‖ ^ 2 - 2 * inner ℝ x y + ‖y‖ ^ 2)) / 2 -/ ring
lemma cat_pos {K} {f g : ℕ → ℝ} (a : ∀ k, 0 < f k) (b : ∀ k, 0 < g k) (e) : 0 < cat K f g e := by unfold cat; split; apply a; /-> h✝ : ¬e < K  ⊢ 0 < g (e - K) -/ apply b

/-! single excitations -/
def hh2 (a b : H) := tens ![a,b]
def fs (a b : ℕ) (x : X2) : ℝ := orb a (x 0) * orb b (x 1) / ‖x 0 - x 1‖
lemma fs_l2 {a b} (ha : a < 5) (hb : b < 5) : L2 (fs a b) := by
  have := (hardy (cp 0 1 (by simp)) (tens ![⟨_, orb_h ha⟩, ⟨_, orb_h hb⟩])).1
  --> this : L2 fun x => (tens ![{ f := orb a, h := ⋯ }, { f := orb b, h := ⋯ }]).f x / ‖(cp 0 1 ⋯).L x‖
  rw [tens2] at this; /-> this : L2 fun x => tp (… 0).f (![{ f := orb a, h := ⋯ }, { f := orb b, h := ⋯ }] 1).f x / ‖(cp 0 1 ⋯).L x‖ -/ exact this
lemma ct_has {a A} (ha : L2 a) (hA : L2 A) : ∀ᵐ y, HasI volume (fun x => a x * A ![x,y]) (ct a A y) := (slice hA).mono fun _ h => hasIp ha h
def fk (a : ℕ) (y : Space) : ℝ := ∑ b : Fin 5, sn (min b.1 2) * (2 * ct (orb b) (fs b a) y + (-1) * ct (orb b) (fs a b) y)
lemma fk_l2 {a} (h : a < 5) : L2 (fk a) := l2sum _ fun b : Fin 5 => (l2add ((ct_l2 (orb_l2 b.2) (fs_l2 b.2 h)).const_mul 2) ((ct_l2 (orb_l2 b.2) (fs_l2 h b.2)).const_mul (-1))).const_mul _
lemma xa_pos (s k) : 0 < xa s k := by have := sb_pos s; unfold xa; /-> this : 0 < sb s  ⊢ 0 < if k = 0 then 2 else if k = 1 then 1 else if k = 2 then 1 + sb s else 1 / 2 + sb s -/ positivity
lemma xb_pos (s k) : 0 < xb s k := by have := sb_pos s; unfold xb; /-> this : 0 < sb s  ⊢ 0 < if k < 2 then sb s else if k = 2 then 1 else 1 / 2 -/ positivity
lemma dl_eq : Numerics.dl = co 1 := co_one.symm
def sH (s : ℕ) := HC 4 (xa s) (fun _ => 7) fun k => mulT (300+s*4+k) Numerics.dl
lemma Ac_un {c} (h : c < 5) (y : Space) : Ac c y = ‖y‖^sl (min c 2) * Ac c (un y) := by
  conv_lhs => rw [← un_s y]
  --> ⊢ Ac c (‖y‖ • un y) = ‖y‖ ^ sl (min c 2) * Ac c (un y)
  interval_cases c <;> simp [Ac, sl]
lemma fk_eq {a} (h : a < 5) : ∀ᵐ y, fk a y = Ac a (un y) / ‖y‖^sl (min a 2) * (4*π/‖y‖^2 * R1 (4+4) (cat 4 (fun _ => 7) fun _ => 7) (cat 4 (xb (min a 2)) fun k => xa (min a 2) k + xb (min a 2) k) (sH (min a 2)) ‖y‖) := by
  filter_upwards [aeU (X := Space), ae_all_iff.2 fun b : Fin 5 => ct_has (orb_l2 b.2) (fs_l2 b.2 h), ae_all_iff.2 fun b : Fin 5 => ct_has (orb_l2 b.2) (fs_l2 h b.2)] with y hy p q
  --> y : Space;  hy : y ∈ Geo.U
  --> p : ∀ (i : Fin 5), HasI volume (fun x => orb (↑i) x * fs (↑i) a ![x, y]) (ct (orb ↑i) (fs (↑i) a) y)
  --> q : ∀ (i : Fin 5), HasI volume (fun x => orb (↑i) x * fs a ↑i ![x, y]) (ct (orb ↑i) (fs a ↑i) y)
  have D : ∀ s < 3, ∀ k < 4, PD (300+s*4+k) 6 := by decide +kernel
  let ρ (r s t : ℝ) := ∑ h ∈ range 3, sn h * Rad h r * Rad h s * t^sl h
  simp only [sH, dl_eq, mulT_co]
  --> ⊢ fk a y = Ac a (un y) / ‖y‖ ^ sl (min a 2) * (4 * π / ‖y‖ ^ 2 * R1 (4 + 4) (cat 4 (fun x => 7) fun x => 7) … (HC 4 (xa (min a 2)) (fun x => 7) fun k => co (poly (300 + min a 2 * 4 + k) * 1)) ‖y‖)
  refine (azi (un_n hy) ‖y‖ 2 (fun m x => if m = 0 then Ac a y else Ac a x) (fun m x => (if m = 0 then 2 * ρ ‖x‖ ‖x‖ (‖x‖^2) * Rad (min a 2) ‖y‖ else -ρ ‖x‖ ‖y‖ (inner ℝ x y) * Rad (min a 2) ‖x‖) / ‖x-y‖)
    (fun m x z e f => by rw [un_s] at f; simp only [inn_n, e, f]) ((HasI.sum univ fun b _ => (((p b).smul 2).add ((q b).smul (-1))).smul (sn (min b.1 2))).cg (fun x => ?_) rfl)).uq
    (((proj_sum 4 (xb (min a 2)) (xa_pos (min a 2)) (fun k hk => Deg.one.mul (D (min a 2) (by omega) k hk)) hy).smul _).ae (aeU.mono fun x hx => ?_) rfl)
  --> x : Space
  --> ⊢ ∑ i, sn (min (↑i) 2) * (2 * (orb (↑i) x * fs (↑i) a ![x, y]) + -1 * (orb (↑i) x * fs a ↑i ![x, y])) = ∑ m ∈ range 2, (if m = 0 then Ac a y else Ac a x) * ((if m = 0 then 2 * ρ ‖x‖ ‖x‖ (‖x‖ ^ 2) * Rad (min a 2) ‖y‖ else -ρ ‖x‖ ‖y‖ (inner ℝ x y) * Rad (min a 2) ‖x‖) / ‖x - y‖)
  · rw [← sum_range fun b => sn (min b 2) * (2 * (orb b x * fs b a ![x,y]) + -1 * (orb b x * fs a b ![x,y]))]
    --> ⊢ ∑ i ∈ range 5, sn (min i 2) * (2 * (orb i x * fs i a ![x, y]) + -1 * (orb i x * fs a i ![x, y])) = …
    simp only [fs, Matrix.cons_val, orb]; generalize Ac a x = u, Ac a y = v, min a 2 = s
    --> u v : ℝ;  s : ℕ
    --> ⊢ ∑ i ∈ range 5, sn (min i 2) * (2 * (Ac i x * Rad (min i 2) ‖x‖ * (Ac i x * Rad (min i 2) ‖x‖ * (v * Rad s ‖y‖) / ‖x - y‖)) + -1 * (Ac i x * Rad (min i 2) ‖x‖ * (u * Rad s ‖x‖ * (Ac i y * Rad (min i 2) ‖y‖) / ‖x - y‖))) = ∑ m ∈ range 2, (if m = 0 then v else u) * ((if m = 0 then 2 * ρ ‖x‖ ‖x‖ (‖x‖ ^ 2) * Rad s ‖y‖ else -ρ ‖x‖ ‖y‖ (inner ℝ x y) * Rad s ‖x‖) / ‖x - y‖)
    red_s [Ac, ρ, nsq, inn, sl]; ring
  --> x : Space;  hx : x ∈ Geo.U
  --> ⊢ Ac a (un y) / ‖y‖ ^ sl (min a 2) * ∑ k ∈ range 4, ER (xa (min a 2) k) (xb (min a 2) k) (poly (300 + min a 2 * 4 + k) * 1) x y / (‖x‖ * ‖y‖ * ‖x - y‖) = ∑ m ∈ range 2, av (un y) (fun x => if m = 0 then Ac a y else Ac a x) x * ((if m = 0 then 2 * ρ ‖x‖ ‖x‖ (‖x‖ ^ 2) * Rad (min a 2) ‖y‖ else -ρ ‖x‖ ‖y‖ (inner ℝ x y) * Rad (min a 2) ‖x‖) / ‖x - y‖)
  · have e1 : av (un y) (fun x => Ac a x) x = inner ℝ x (un y) ^ sl (min a 2) * Ac a (un y) := by clear p q; interval_cases a <;> red_s [av, Ac, sl, rot_ap] <;> ring
    have e2 (t : ℝ) : av (un y) (fun _ => t) x = t := by unfold av; /-> ⊢ ((fun x => t) x + (fun x => t) (rot (un y) 0 1 x) + (fun x => t) (rot (un y) (-1) 0 x) + (fun x => t) (rot (un y) 0 (-1) x)) / 4 = t -/ ring
    --> e2 : ∀ (t : ℝ), av (un y) (fun x => t) x = t
    have s3 : min a 2 < 3 := by omega
    rw [sum_range_succ _ 1]
    --> ⊢ … = ∑ x_1 ∈ range 1, av (un y) (fun x => if x_1 = 0 then Ac a y else Ac a x) x * ((if x_1 = 0 then … else …) / ‖x - y‖) + av (un y) (fun x => if 1 = 0 then Ac a y else Ac a x) x * ((if 1 = 0 then 2 * ρ ‖x‖ ‖x‖ (‖x‖ ^ 2) * Rad (min a 2) ‖y‖ else -ρ ‖x‖ ‖y‖ (inner ℝ x y) * Rad (min a 2) ‖x‖) / ‖x - y‖)
    simp only [sum_range_one, one_ne_zero, ↓reduceIte, e1, e2, un_i, Ac_un h y]
    --> ⊢ … = ‖y‖ ^ sl (min a 2) * Ac a (un y) * (… / ‖x - y‖) + (inner ℝ x y / ‖y‖) ^ sl (min a 2) * Ac a (un y) * (… / ‖x - y‖)
    simp only [inn_n, ER, EV_eq, exp_add]
    --> ⊢ Ac a (un y) / ‖y‖ ^ sl (min a 2) * ∑ x_1 ∈ range 4, (EW ‖x‖ ‖y‖ ‖x - y‖) (poly (300 + min a 2 * 4 + x_1) * 1) * (rexp (-xa (min a 2) x_1 * ‖x‖) * rexp (-xb (min a 2) x_1 * ‖y‖)) / (‖x‖ * ‖y‖ * ‖x - y‖) = … + ((‖x‖ ^ 2 + ‖y‖ ^ 2 - ‖x - y‖ ^ 2) / 2 / ‖y‖) ^ sl (min a 2) * Ac a (un y) * (-ρ ‖x‖ ‖y‖ ((‖x‖ ^ 2 + ‖y‖ ^ 2 - ‖x - y‖ ^ 2) / 2) * Rad (min a 2) ‖x‖ / ‖x - y‖)
    have := norm_ne_zero_iff.2 hx; have := norm_ne_zero_iff.2 hy
    --> this✝ : ‖x‖ ≠ 0;  this : ‖y‖ ≠ 0
    clear e1 e2 p q D
    generalize min a 2 = s, Ac a (un y) = A, ‖x‖ = r, ‖y‖ = t, ‖x-y‖ = u at *
    --> s : ℕ;  A r t u : ℝ;  s3 : s < 3;  this✝ : r ≠ 0;  this : t ≠ 0
    --> ⊢ A / t ^ sl s * ∑ x ∈ range 4, (EW r t u) (poly (300 + s * 4 + x) * 1) * (rexp (-xa s x * r) * rexp (-xb s x * t)) / (r * t * u) = t ^ sl s * A * (2 * ρ r r (r ^ 2) * Rad s t / u) + ((r ^ 2 + t ^ 2 - u ^ 2) / 2 / t) ^ sl s * A * (-ρ r t ((r ^ 2 + t ^ 2 - u ^ 2) / 2) * Rad s r / u)
    have E (r : ℝ) : exp (-r) = exp (-(1/2*r))^2 ∧ exp (-(2*r)) = exp (-(1/2*r))^4 ∧ exp (-(3/2*r)) = exp (-(1/2*r))^3 := by simp only [← exp_nat_mul]; /-> ⊢ rexp (-r) = rexp (↑2 * -(1 / 2 * r)) ∧ rexp (-(2 * r)) = rexp (↑4 * -(1 / 2 * r)) ∧ rexp (-(3 / 2 * r)) = rexp (↑3 * -(1 / 2 * r)) -/ refine ⟨?_,?_,?_⟩ <;> congr 1 <;> push_cast <;> ring
    interval_cases s <;> red_s [ρ, Rad, EW, xa, xb, sb, sn, sl, sr, Numerics.sq] <;> norm_num [(E r).1, (E r).2, (E t).1] <;> generalize exp (-(1/2*r)) = e1, exp (-(1/2*t)) = e2 <;> field_simp <;> ring
def sC (s : ℕ) (a b : ℝ) (e n : ℕ) : ℝ := if 2*sl s+e ≤ n then ((if e = 2 then a else 0) + b * kc s e (n-(2*sl s+e))) * aux (36+s) (n-(2*sl s+e)) else 0
def sA (s : ℕ) (a b c : ℝ) := cat2 3 (sC s a b) fun e n => c * sH s e n
def sL (s : ℕ) := cat 3 (fun e => 2*sl s+e+112) (cat 4 (fun _ => 7) fun _ => 7)
def sB (s : ℕ) := cat 3 (fun _ => 1) (cat 4 (xb s) fun k => xa s k + xb s k)
lemma sing_eq (s a b c d e f) : Numerics.sing s a b c d e f = qiv (3+(4+4)) (sL s) (sB s) (sl s) (sA s a b c) (sA s d e f) 4 := rfl
lemma sing_enc {s} (h : s < 3) : Enc O (fun F => ∑ a ∈ (range 5).filter (min · 2 = s), F.S1 (se s) (fk a)) (64*π^3 * Numerics.sing s 1 0 0 0 1 2) (15 * (64*π^3 * Numerics.sing s 0 1 1 0 1 1)) := by
  set J := (range 5).filter (min · 2 = s)
  --> ⊢ Enc O (fun F => ∑ a ∈ J, F.S1 (se s) (fk a)) … …
  have m a (k : a ∈ J) : a < 5 ∧ min a 2 = s := by simpa [J] using k
  have W a (k : a ∈ J) : ∃ u g, Wk (h1 - se s • nn) u g ∧ ∀ α β y, y ≠ 0 → α * u y + β * g y = Ac a (un y) * (4*π/‖y‖^(2+sl s) * R1 3 (fun e => 2*sl s+e+112) (fun _ => 1) (sC s α β) ‖y‖) := by
    obtain ⟨g,H⟩ := Ac_hom (m a k).1
    --> g : Fin 3 → Space → ℝ;  H : Hom (↑(sl (min a 2))) (Ac a) g fun x => 0
    generalize 112 = N
    --> N : ℕ
    --> ⊢ ∃ u g, Wk (h1 - se s • nn) u g ∧ ∀ (α β : ℝ) (y : Space), y ≠ 0 → α * u y + β * g y = Ac a (un y) * (4 * π / ‖y‖ ^ (2 + sl s) * R1 3 (fun e => 2 * sl s + e + N) (fun x => 1) (sC s α β) ‖y‖)
    refine ⟨_,_, Wk.sum (range N) fun n _ => ((wk_mono H n one_pos).nn (se s)).smul (4*π*aux (36+s) n), fun α β y hy => ?_⟩
    --> α β : ℝ;  y : Space;  hy : y ≠ 0
    --> ⊢ α * ∑ i ∈ range N, 4 * π * aux (36 + s) i * (‖y‖ ^ i * Ac a y * rexp (-1 * ‖y‖)) + β * ∑ i ∈ range N, 4 * π * aux (36 + s) i * ((-(↑i * (↑i + 1 + 2 * ↑(sl (min a 2)))) / 2 / ‖y‖ ^ 2 + (1 * (↑(sl (min a 2)) + ↑i + 1) - 1) / ‖y‖ - 1 ^ 2 / 2) * (‖y‖ ^ i * Ac a y * rexp (-1 * ‖y‖)) + -se s * (‖y‖ ^ i * Ac a y * rexp (-1 * ‖y‖))) = …
    have e e : ∑ n ∈ range (2*sl s+e), sC s α β e n * ‖y‖^n * exp (-1*‖y‖) = 0 := sum_eq_zero fun n k => by simp [sC, (mem_range.1 k).not_ge]
    simp only [R1, sum_range_add _ _ N, e, zero_add]; rw [sum_comm]
    --> ⊢ … = Ac a (un y) * (4 * π / ‖y‖ ^ (2 + sl s) * ∑ y_1 ∈ range N, ∑ x ∈ range 3, sC s α β x (2 * sl s + x + y_1) * ‖y‖ ^ (2 * sl s + x + y_1) * rexp (-1 * ‖y‖))
    simp only [mul_sum (range N), ← sum_add_distrib, sC, Nat.le_add_right, if_true, Nat.add_sub_cancel_left, Ac_un (m a k).1 y, (m a k).2]
    refine sum_congr rfl fun n _ => ?_
    --> n : ℕ;  x✝ : n ∈ range N  ⊢ (long)
    have := norm_ne_zero_iff.2 hy
    --> this : ‖y‖ ≠ 0  ⊢ (long)
    red_s [kc]; field_simp; ring
  --> W : ∀ a ∈ J, ∃ u g, Wk (h1 - se s • nn) u g ∧ ∀ (α β : ℝ) (y : Space), y ≠ 0 → α * u y + β * g y = Ac a (un y) * (4 * π / ‖y‖ ^ (2 + sl s) * R1 3 (fun e => 2 * sl s + e + 112) (fun x => 1) (sC s α β) ‖y‖)
  choose! u g w e using W
  --> u g : ℕ → Space → ℝ;  w : ∀ a ∈ J, Wk (h1 - se s • nn) (u a) (g a)
  --> e : ∀ a ∈ J, ∀ (α β : ℝ) (y : Space), y ≠ 0 → α * u a y + β * g a y = Ac a (un y) * (4 * π / ‖y‖ ^ (2 + sl s) * R1 3 (fun e => 2 * sl s + e + 112) (fun x => 1) (sC s α β) ‖y‖)
  have R (α β γ : ℝ) a (k : a ∈ J) : L2 (fun y => α * u a y + β * g a y + γ * fk a y) ∧ ∀ᵐ y, α * u a y + β * g a y + γ * fk a y = ∑ _v ∈ range 1, Ac a (un y) * (4*π/‖y‖^(2+sl s) * R1 (3+(4+4)) (sL s) (sB s) (sA s α β γ) ‖y‖) := by
    obtain ⟨v,p,q,-⟩ := w a k
    --> v : HH Space;  p : v.f = u a;  q : L2 (g a)
    refine ⟨l2add (l2add (p ▸ v.l2.const_mul α) (q.const_mul β)) ((fk_l2 (m a k).1).const_mul γ), ?_⟩
    --> ⊢ ∀ᵐ (y : Space), α * u a y + β * g a y + γ * fk a y = ∑ _v ∈ range 1, Ac a (un y) * (4 * π / ‖y‖ ^ (2 + sl s) * R1 (3 + (4 + 4)) (sL s) (sB s) (sA s α β γ) ‖y‖)
    filter_upwards [aeU (X := Space), fk_eq (m a k).1] with y hy f
    --> y : Space;  hy : y ∈ Geo.U
    --> f : fk a y = Ac a (un y) / ‖y‖ ^ sl (min a 2) * (4 * π / ‖y‖ ^ 2 * R1 (4 + 4) (cat 4 (fun x => 7) fun x => 7) (cat 4 (xb (min a 2)) fun k => xa (min a 2) k + xb (min a 2) k) (sH (min a 2)) ‖y‖)
    have l nb ln be (A : ℕ → ℕ → ℝ) r : R1 nb ln be (fun e n => γ * A e n) r = γ * R1 nb ln be A r := by simp only [R1, mul_sum, mul_assoc]
    rw [sum_range_one, sL, sB, sA, R1_cat 3, e a k _ _ y hy, f, (m a k).2, l]; ring
  have K a b c d e f := kern J (fun _ => 1) 1 _ (fun _ => 1) (fun _ => sl s) (fun _ a => Ac a) (be := fun _ => sB s) (A := fun _ => sA s a b c) (B := fun _ => sA s d e f)
    (fun _ => cat_pos (fun _ => one_pos) (cat_pos (xb_pos s) fun k => add_pos (xa_pos s k) (xb_pos s k))) (fun _ => by unfold sl; /-> a b c d e f : ℝ  ⊢ (if s = 2 then 1 else 0) < 4 -/ split <;> omega)
    (fun v _ t _ n y _ _ => by rw [if_pos (by omega), sum_filter]; clear * - h; interval_cases s <;> red_s [Ac, Leg, sl, inn] <;> ring) (R a b c) (R d e f) 4
  --> K : ∀ (a b c d e f : ℝ), (∑ j ∈ J, 1 * QJ 4 (fun y => a * u j y + b * g j y + c * fk j y) fun y => d * u j y + e * g j y + f * fk j y) = 64 * π ^ 3 * ∑ v ∈ range 1, 1 * qiv (3 + (4 + 4)) (sL s) (sB s) (sl s) (sA s a b c) (sA s d e f) 4
  simp only [sum_range_one, one_mul, ← sing_eq, ← QI_eq] at K
  --> K : ∀ (a b c d e f : ℝ), (∑ x ∈ J, QI O (fun y => a * u x y + b * g x y + c * fk x y) fun y => d * u x y + e * g x y + f * fk x y) = 64 * π ^ 3 * Numerics.sing s a b c d e f
  refine (Enc.sum J fun a k => single (O := O) (se_le s) (w a k) (fk_l2 (m a k).1)).cg ?_ ?_ <;> rw [← K] <;> simp [mul_sum]
end
end

/-! ## The two-electron Hamiltonian on trial functions -/
section
open Numerics (nm nv vs vl kap sb sn sl se sr ea eb dg cty cen cwt aux gd tau xa xb kc th pf)
section
open MvPolynomial
lemma lap_poly {ρ l : Fin 3 → X2 → ℝ} {γ : Fin 3 → Fin 2 × Fin 3 → X2 → ℝ} (h : ∀ j, Lap (ρ j) (γ j) (l j)) (P : Pol) :
    Lap (fun x => eval (ρ · x) P) (fun k x => ∑ j, eval (ρ · x) (pderiv j P) * γ j k x)
      (fun x => ∑ j, eval (ρ · x) (pderiv j P) * l j x + ∑ j, ∑ i, eval (ρ · x) (pderiv j (pderiv i P)) * ∑ k, γ j k x * γ i k x) := by
  induction P using MvPolynomial.induction_on with
  --> a : ℝ
  --> ⊢ Lap (fun x => (eval fun x_1 => ρ x_1 x) (C a)) (fun k x => ∑ j, (eval fun x_1 => ρ x_1 x) ((pderiv j) (C a)) * γ j k x) fun x => ∑ j, (eval fun x_1 => ρ x_1 x) ((pderiv j) (C a)) * l j x + ∑ j, ∑ i, (eval fun x_1 => ρ x_1 x) ((pderiv j) ((pderiv i) (C a))) * ∑ k, γ j k x * γ i k x
  | C a => simpa using Lap.const (X := X2) a
  --> p q : MvPolynomial (Fin 3) ℝ
  --> a : Lap (fun x => (eval fun x_1 => ρ x_1 x) p) (fun k x => ∑ j, (eval fun x_1 => ρ x_1 x) ((pderiv j) p) * γ j k x) fun x => ∑ j, (eval fun x_1 => ρ x_1 x) ((pderiv j) p) * l j x + ∑ j, ∑ i, (eval fun x_1 => ρ x_1 x) ((pderiv j) ((pderiv i) p)) * ∑ k, γ j k x * γ i k x
  --> b : Lap (fun x => (eval fun x_1 => ρ x_1 x) q) (fun k x => ∑ j, (eval fun x_1 => ρ x_1 x) ((pderiv j) q) * γ j k x) fun x => ∑ j, (eval fun x_1 => ρ x_1 x) ((pderiv j) q) * l j x + ∑ j, ∑ i, (eval fun x_1 => ρ x_1 x) ((pderiv j) ((pderiv i) q)) * ∑ k, γ j k x * γ i k x
  --> ⊢ Lap (fun x => (eval fun x_1 => ρ x_1 x) (p + q)) (fun k x => ∑ j, (eval fun x_1 => ρ x_1 x) ((pderiv j) (p + q)) * γ j k x) fun x => ∑ j, (eval fun x_1 => ρ x_1 x) ((pderiv j) (p + q)) * l j x + ∑ j, ∑ i, (eval fun x_1 => ρ x_1 x) ((pderiv j) ((pderiv i) (p + q))) * ∑ k, γ j k x * γ i k x
  | add p q a b => exact (a.add b).cg (by simp) (by simp [add_mul, sum_add_distrib]) fun x _ => by simp only [map_add, add_mul, sum_add_distrib]; /-> x : X2;  x✝ : x ∈ Geo.U  ⊢ (long) -/ ring
  | mul_X p i a =>
    --> p : MvPolynomial (Fin 3) ℝ;  i : Fin 3
    --> a : Lap (fun x => (eval fun x_1 => ρ x_1 x) p) (fun k x => ∑ j, (eval fun x_1 => ρ x_1 x) ((pderiv j) p) * γ j k x) fun x => ∑ j, (eval fun x_1 => ρ x_1 x) ((pderiv j) p) * l j x + ∑ j, ∑ i, (eval fun x_1 => ρ x_1 x) ((pderiv j) ((pderiv i) p)) * ∑ k, γ j k x * γ i k x
    --> ⊢ Lap (fun x => (eval fun x_1 => ρ x_1 x) (p * X i)) (fun k x => ∑ j, (eval fun x_1 => ρ x_1 x) ((pderiv j) (p * X i)) * γ j k x) fun x => ∑ j, (eval fun x_1 => ρ x_1 x) ((pderiv j) (p * X i)) * l j x + ∑ j, ∑ i_1, (eval fun x_1 => ρ x_1 x) ((pderiv j) ((pderiv i_1) (p * X i))) * ∑ k, γ j k x * γ i_1 k x
    refine (a.mul (h i)).cg (by simp) (fun k x => ?_) fun x _ => ?_ <;> fin_cases i <;> simp [Fin.sum_univ_three, Fintype.sum_prod_type] <;> ring
def Dr (a b : ℝ) (i : Fin 3) (P : Pol) : Pol := ∑ j, (if i = j then -1/2 else 1/2 : ℝ) • Dp ![b,a,a+b] j P
lemma pd_comm (i j : Fin 3) (P : Pol) : pderiv i (pderiv j P) = pderiv j (pderiv i P) := by simpa [Dp] using Dp_comm (P := P) 0 i j
lemma wk_gen {r l : Fin 3 → X2 → ℝ} {γ : Fin 3 → Fin 2 × Fin 3 → X2 → ℝ} (h : ∀ j, Lap (r j) (γ j) (l j)) {T : X2 → ℝ} {g} (t : Lap T g fun _ => 0) (P : Pol) {a b : ℝ}
    (R : Rapid fun x => Real.exp (-a * r 0 x + -b * r 1 x)) (E : X2 → Pol →+* ℝ) (hE : ∀ x, E x = eval fun j => ∑ i, (if i = j then -1/2 else 1/2 : ℝ) * r i x) :
    Wk kin (fun x => T x * E x P * Real.exp (-a * r 0 x + -b * r 1 x)) fun x => -1/2 * ((∑ i, E x (Dr a b i P) * (T x * l i x + 2 * ∑ k, g k x * γ i k x) +
      T x * ∑ i, ∑ j, E x (Dr a b (min i j) (Dr a b (max i j) P)) * ∑ k, γ (min i j) k x * γ (max i j) k x) * Real.exp (-a * r 0 x + -b * r 1 x)) := by
  simp only [Fin.sum_univ_three] at hE
  --> hE : ∀ (x : X2), E x = eval fun j => (if 0 = j then -1 / 2 else 1 / 2) * r 0 x + (if 1 = j then -1 / 2 else 1 / 2) * r 1 x + (if 2 = j then -1 / 2 else 1 / 2) * r 2 x
  refine ((t.mul (lap_poly (fun j => (((h 0).smul (if 0 = j then -1/2 else 1/2)).add ((h 1).smul (if 1 = j then -1/2 else 1/2))).add ((h 2).smul (if 2 = j then -1/2 else 1/2))) P)).wk (((h 0).smul (-a)).add ((h 1).smul (-b))) R).cg (fun x => by rw [hE]) fun x _ => ?_
  --> x : X2;  x✝ : x ∈ Geo.U  ⊢ (long)
  congr 2
  have s (c : ℝ) Q : E x (c • Q) = c * E x Q := by rw [hE, smul_eval]
  simp only [← hE]; clear hE
  simp [Fin.sum_univ_three, Fintype.sum_prod_type, Dr, Dp, s, pd_comm 1 0, pd_comm 2 0, pd_comm 2 1]; ring
end
def cc : Fin 3 → Cen X2 := ![cn 0, cn 1, cp 0 1 (by simp)]
lemma rap2 {a b : ℝ} (ha : 0 < a) (hb : 0 < b) : Rapid fun x : X2 => Real.exp (-a*‖x 0‖ + -b*‖x 1‖) := ⟨by fun_prop, 1, min a b, lt_min ha hb, fun x => by
  --> ⊢ |(fun x => Real.exp (-a * ‖x 0‖ + -b * ‖x 1‖)) x| ≤ 1 * Real.exp (-min a b * ‖x‖)
  have : ‖x‖ ≤ ‖x 0‖+‖x 1‖ := (pi_norm_le_iff_of_nonneg (by positivity)).2 (by simp [Fin.forall_fin_two])
  rw [Real.abs_exp, one_mul, Real.exp_le_exp]; /-> ⊢ -a * ‖x 0‖ + -b * ‖x 1‖ ≤ -min a b * ‖x‖ -/ nlinarith [min_le_left a b, min_le_right a b, lt_min ha hb, norm_nonneg (x 0), norm_nonneg (x 1)]⟩
def opP (t m n : ℕ) (a b : ℝ) (P : Pol) : Pol := ∑ e ∈ range 4, ∑ f ∈ range (e+1), poly (400+(((t*3+m)*3+n)*4+e)*4+f) * DD a b e (DD a b f P)
def opD (E : Pol → ℝ) (a b r s u l0 l1 : ℝ) (P : Pol) : ℝ := -(r+s)*u*E P - (r*s*u*(E (Dr a b 0 (Dr a b 0 P)) + E (Dr a b 1 (Dr a b 1 P)) + 2*E (Dr a b 2 (Dr a b 2 P))) + s*(r^2-s^2+u^2)*E (Dr a b 0 (Dr a b 2 P)) + r*(s^2-r^2+u^2)*E (Dr a b 1 (Dr a b 2 P)))/2
  - (1+l0)*s*u*E (Dr a b 0 P) - (1+l1)*r*u*E (Dr a b 1 P) - 2*r*s*E (Dr a b 2 P)
lemma op_spec {t m n} (ht : t < 4) (hm : m < nm t) (hn : n < nm t) (a b p q w P) : ev p q w (opP t m n a b P) = (if m = n then opD (ev p q w) a b (q+w) (p+w) (p+q) (ll0 t n) (ll1 t n) P else 0) - (q+w)*(p+w) * ev p q w (Dr a b 2 P) * CP t m n := by
  have A A k P Q : Dp A k (P+Q) = Dp A k P + Dp A k Q := by simp [Dp]; /-> ⊢ (MvPolynomial.pderiv k) P + (MvPolynomial.pderiv k) Q - (A k • P + A k • Q) = (MvPolynomial.pderiv k) P - A k • P + ((MvPolynomial.pderiv k) Q - A k • Q) -/ ring
  have B A k (c : ℝ) P : Dp A k (c • P) = c • Dp A k P := by simp [Dp]; /-> ⊢ c • (MvPolynomial.pderiv k) P - A k • c • P = c • ((MvPolynomial.pderiv k) P - A k • P) -/ module
  red_s [opP, DD, opD, Dr, Fin.sum_univ_three, A, B, map_add, map_mul, map_zero, ev_smul, Fin.reduceEq, Dp_comm _ 1 0, Dp_comm _ 2 0, Dp_comm _ 2 1]
  clear A B
  interval_cases t <;> simp only [nm] at hm hn <;> norm_num only [if_true, if_false] at hm hn <;> interval_cases m <;> interval_cases n <;> simp [ll0, ll1, CP] <;> ring
lemma wk_one {t I n} (ht : t < 4) (hI : I < nI t) (hn : n < nm t) {a b} (ha : 0 < a) (hb : 0 < b) (P) :
    Wk hN (fun x : X2 => TT t I n (x 0) (x 1) * ER a b P (x 0) (x 1)) fun x => (∑ m ∈ range (nm t), TT t I m (x 0) (x 1) * ER a b (opP t m n a b P) (x 0) (x 1)) / ms x := by
  obtain ⟨g,L,G⟩ := lt_all t ht I hI n hn
  --> g : Fin 2 × Fin 3 → X2 → ℝ;  L : Lap (fun x => TT t I n (x 0) (x 1)) g fun x => 0
  --> G : ∀ (x : X2), ∑ a, (x 0).ofLp a * g (0, a) x = ll0 t n * TT t I n (x 0) (x 1) ∧ ∑ a, (x 1).ofLp a * g (1, a) x = ll1 t n * TT t I n (x 0) (x 1) ∧ ∑ a, ((x 0).ofLp a - (x 1).ofLp a) * (g (0, a) x - g (1, a) x) = ∑ n_1 ∈ range (nm t), CP t n_1 n * TT t I n_1 (x 0) (x 1)
  rw [show (hN : Form (HH X2)) = kin - cou (cn 0) - cou (cn 1) by ext a b; /-> ha : 0 < a✝;  hb : 0 < b✝;  a b : HH (XX 2)  ⊢ (hN a) b = ((kin - cou (cn 0) - cou (cn 1)) a) b -/ simp [hN_eq, sub_sub]]
  --> ⊢ Wk (kin - cou (cn 0) - cou (cn 1)) … …
  refine (((wk_gen (fun j => Lap.nrm (cc j)) L P (rap2 ha hb) (fun x => EV (x 0) (x 1)) fun x => ?_).cou _).cou _).cg (fun x => (mul_assoc _ _ _).symm) fun x hx => ?_
  --> x : X2
  --> ⊢ EV (x 0) (x 1) = MvPolynomial.eval fun j => ∑ i, (if i = j then -1 / 2 else 1 / 2) * ‖(cc i).L x‖
  · unfold EV ev; congr 1; ext j; /-> j : Fin (Nat.succ 2)  ⊢ ![pP (x 0) (x 1), pQ (x 0) (x 1), pW (x 0) (x 1)] j = ∑ i, (if i = j then -1 / 2 else 1 / 2) * ‖(cc i).L x‖ -/ fin_cases j <;> simp [Fin.sum_univ_three, cc, pP, pQ, pW] <;> ring
  --> x : X2;  hx : x ∈ Geo.U  ⊢ (long)
  obtain ⟨p,q,s⟩ := U2 hx
  --> p : 0 < ‖x 0‖;  q : 0 < ‖x 1‖;  s : 0 < ‖x 0 - x 1‖  ⊢ (long)
  obtain ⟨g0,g1,g2⟩ := G x
  --> g0 : ∑ a, (x 0).ofLp a * g (0, a) x = ll0 t n * TT t I n (x 0) (x 1)
  --> g1 : ∑ a, (x 1).ofLp a * g (1, a) x = ll1 t n * TT t I n (x 0) (x 1)
  --> g2 : ∑ a, ((x 0).ofLp a - (x 1).ofLp a) * (g (0, a) x - g (1, a) x) = ∑ n_1 ∈ range (nm t), CP t n_1 n * TT t I n_1 (x 0) (x 1)
  --> ⊢ (long)
  have e : ∑ m ∈ range (nm t), TT t I m (x 0) (x 1) * EV (x 0) (x 1) (opP t m n a b P) = TT t I n (x 0) (x 1) * opD (EV (x 0) (x 1)) a b ‖x 0‖ ‖x 1‖ ‖x 0-x 1‖ (ll0 t n) (ll1 t n) P - ‖x 0‖*‖x 1‖*EV (x 0) (x 1) (Dr a b 2 P) * ∑ m ∈ range (nm t), CP t m n * TT t I m (x 0) (x 1) := by
    rw [sum_congr rfl fun m h => by rw [EV, op_spec ht (mem_range.1 h) hn]]
    --> ⊢ ∑ m ∈ range (nm t), TT t I m (x 0) (x 1) * ((if m = n then opD (⇑(ev (pP (x 0) (x 1)) (pQ (x 0) (x 1)) (pW (x 0) (x 1)))) a b (pQ (x 0) (x 1) + pW (x 0) (x 1)) (pP (x 0) (x 1) + pW (x 0) (x 1)) (pP (x 0) (x 1) + pQ (x 0) (x 1)) (ll0 t n) (ll1 t n) P else 0) - (pQ (x 0) (x 1) + pW (x 0) (x 1)) * (pP (x 0) (x 1) + pW (x 0) (x 1)) * (ev (pP (x 0) (x 1)) (pQ (x 0) (x 1)) (pW (x 0) (x 1))) (Dr a b 2 P) * CP t m n) = …
    have A x y : pQ x y + pW x y = ‖x‖ ∧ pP x y + pW x y = ‖y‖ ∧ pP x y + pQ x y = ‖x-y‖ := by unfold pP pQ pW; /-> ⊢ (‖x‖ + ‖x - y‖ - ‖y‖) / 2 + (‖x‖ + ‖y‖ - ‖x - y‖) / 2 = ‖x‖ ∧ (‖y‖ + ‖x - y‖ - ‖x‖) / 2 + (‖x‖ + ‖y‖ - ‖x - y‖) / 2 = ‖y‖ ∧ (‖y‖ + ‖x - y‖ - ‖x‖) / 2 + (‖x‖ + ‖x - y‖ - ‖y‖) / 2 = ‖x - y‖ -/ refine ⟨?_,?_,?_⟩ <;> ring
    simp only [A, mul_sub, sum_sub_distrib, mul_sum, EV]; congr 1; simp [hn]; congr! 1; /-> a✝ : x✝ ∈ range (nm t)  ⊢ TT t I x✝ (x 0) (x 1) * (‖x 0‖ * ‖x 1‖ * … * CP t x✝ n) = ‖x 0‖ * ‖x 1‖ * (ev (pP (x 0) (x 1)) (pQ (x 0) (x 1)) (pW (x 0) (x 1))) (Dr a b 2 P) * (CP t x✝ n * TT t I x✝ (x 0) (x 1)) -/ ring
  simp only [ER, ← mul_assoc (TT _ _ _ _ _), ← sum_mul (range _), e]; clear e
  have N (i : Fin 3) : ∑ k, ‖(cc i).L (Geo.v k)‖^2 = ![3,3,6] i := by fin_cases i <;> simp [cc, Fintype.sum_prod_type, nee]; /-> ⊢ 3 + 3 = 6 -/ norm_num
  have C i : (cc i).gr = fun k x => ![![x 0 k.2, 0], ![0, x 1 k.2], ![x 0 k.2 - x 1 k.2, -(x 0 k.2 - x 1 k.2)]] i k.1 / ![‖x 0‖,‖x 1‖,‖x 0-x 1‖] i := by
    ext ⟨k,a⟩ x; fin_cases i <;> fin_cases k <;> simp [Cen.gr, cc, ee, EuclideanSpace.inner_single_right, div_eq_mul_inv]
  have B i j : ∑ k, (cc i).gr k x * (cc j).gr k x = ![![‖x 0‖^2,0,(‖x 0‖^2-‖x 1‖^2+‖x 0-x 1‖^2)/2], ![0,‖x 1‖^2,(‖x 1‖^2-‖x 0‖^2+‖x 0-x 1‖^2)/2], ![(‖x 0‖^2-‖x 1‖^2+‖x 0-x 1‖^2)/2,(‖x 1‖^2-‖x 0‖^2+‖x 0-x 1‖^2)/2,2*‖x 0-x 1‖^2]] i j / (![‖x 0‖,‖x 1‖,‖x 0-x 1‖] i * ![‖x 0‖,‖x 1‖,‖x 0-x 1‖] j) := by
    simp only [C, div_mul_div_comm, ← sum_div, nsq]; congr 1
    fin_cases i <;> fin_cases j <;> simp [Fintype.sum_prod_type, Fin.sum_univ_three] <;> ring
  have S i : ∑ k, g k x * (cc i).gr k x = ![ll0 t n * TT t I n (x 0) (x 1), ll1 t n * TT t I n (x 0) (x 1), ∑ m ∈ range (nm t), CP t m n * TT t I m (x 0) (x 1)] i / ![‖x 0‖,‖x 1‖,‖x 0-x 1‖] i := by
    rw [← g0, ← g1, ← g2, C]; /-> ⊢ ∑ k, g k x * (fun k x => ![![(x 0).ofLp k.2, 0], ![0, (x 1).ofLp k.2], ![(x 0).ofLp k.2 - (x 1).ofLp k.2, -((x 0).ofLp k.2 - (x 1).ofLp k.2)]] i k.1 / ![‖x 0‖, ‖x 1‖, ‖x 0 - x 1‖] i) k x = ![∑ a, (x 0).ofLp a * g (0, a) x, ∑ a, (x 1).ofLp a * g (1, a) x, ∑ a, ((x 0).ofLp a - (x 1).ofLp a) * (g (0, a) x - g (1, a) x)] i / ![‖x 0‖, ‖x 1‖, ‖x 0 - x 1‖] i -/ fin_cases i <;> simp [Fintype.sum_prod_type, Fin.sum_univ_three] <;> ring
  simp only [← sum_mul (univ : Finset (Fin 2 × Fin 3)), sum_add_distrib, ← mul_sum (univ : Finset (Fin 2 × Fin 3)), N, B, S]
  clear N C B S g0 g1 g2 G L
  simp [Fin.sum_univ_three, cc, opD, ms]
  generalize ‖x 0‖ = r, ‖x 1‖ = v, ‖x 0-x 1‖ = u, EV (x 0) (x 1) = E at *
  --> r v u : ℝ;  E : Pol →+* ℝ;  p : 0 < r;  q : 0 < v;  s : 0 < u  ⊢ (long)
  field_simp; ring
end

/-! ## Projections and Gram sums -/
section
open Numerics (nm nv vs vl kap sb sn sl se sr ea eb dg cty cen cwt aux gd tau xa xb kc th pf)
section
open Real
def FK (t : ℕ) (a b : ℝ) (P : ℕ → Pol) (I : ℕ) (x : X2) : ℝ := ∑ m ∈ range (nm t), TT t I m (x 0) (x 1) * ER a b (P m) (x 0) (x 1)
def FT (t : ℕ) (a b : ℕ → ℝ) (P : ℕ → ℕ → Pol) (I : ℕ) (x : X2) : ℝ := ∑ k ∈ range 17, FK t (a k) (b k) (P k) I x
macro "icase" m:ident h:ident : tactic => `(tactic| (simp only [nm, nv, nI, Nat.reduceEqDiff, ↓reduceIte, OfNat.ofNat_ne_zero, OfNat.ofNat_ne_one, one_ne_zero] at $h:ident; interval_cases $m:ident))
lemma ea_pos (k) : 0 < ea k := by unfold ea; /-> ⊢ 0 < if k = 0 then 1 else if k < 3 then 1 / 2 else 3 ^ (k - 3) * (3 / 2) ^ (k - 8) -/ positivity
lemma eb_pos (k) : 0 < eb k := by unfold eb; /-> ⊢ 0 < if k = 1 then 1 else if k < 3 then 1 / 2 else 3 ^ (k - 3) * (3 / 2) ^ (k - 8) -/ positivity
lemma ER_add (a b P Q x y) : ER a b (P+Q) x y = ER a b P x y + ER a b Q x y := by simp [ER, add_mul]
lemma ER_smul (a b) (c : ℝ) (P x y) : ER a b (c • P) x y = c * ER a b P x y := by simp [ER, EV, mul_assoc]
lemma ER_mul (a b P Q x y) : ER a b (P*Q) x y = EV x y P * ER a b Q x y := by simp [ER, mul_assoc]
lemma ER_sum (a b) (s : Finset ℕ) (P : ℕ → Pol) (x y) : ER a b (∑ i ∈ s, P i) x y = ∑ i ∈ s, ER a b (P i) x y := by simp [ER, sum_mul]
lemma ER_zero (a b x y) : ER a b 0 x y = 0 := by simp [ER]
lemma EV1 (x : X2) : EV (x 0) (x 1) (poly 1) = ms x := by rw [EV_eq, EW, pv1, ms]; ring
lemma EV2 (x y) : EV x y (poly 2) = ‖x‖*‖y‖ := by rw [EV_eq, EW, pv2]; /-> ⊢ (‖y‖ + ‖x - y‖ - ‖x‖) / 2 * ((‖x‖ + ‖x - y‖ - ‖y‖) / 2) + (‖y‖ + ‖x - y‖ - ‖x‖) / 2 * ((‖x‖ + ‖y‖ - ‖x - y‖) / 2) + (‖x‖ + ‖x - y‖ - ‖y‖) / 2 * ((‖x‖ + ‖y‖ - ‖x - y‖) / 2) + ((‖x‖ + ‖y‖ - ‖x - y‖) / 2) ^ 2 = ‖x‖ * ‖y‖ -/ ring
lemma ms_pos {x : X2} (h : x ∈ Geo.U) : 0 < ms x := let ⟨a,b,c⟩ := U2 h; mul_pos (mul_pos a b) c
variable {t : ℕ} {a b : ℕ → ℝ} {P Q : ℕ → ℕ → Pol} {I : ℕ}
lemma FT_add (x) : FT t a b (fun k m => P k m + Q k m) I x = FT t a b P I x + FT t a b Q I x := by simp only [FT, FK, ER_add, mul_add, sum_add_distrib]
lemma FT_smul (c : ℝ) (x) : FT t a b (fun k m => c • P k m) I x = c * FT t a b P I x := by simp only [FT, FK, ER_smul, mul_sum, mul_left_comm]
lemma FT_mul (R x) : FT t a b (fun k m => R * P k m) I x = EV (x 0) (x 1) R * FT t a b P I x := by simp only [FT, FK, ER_mul, mul_sum, mul_left_comm]
def KP (t : ℕ) (E : ℝ) (P : ℕ → ℕ → Pol) (k m : ℕ) : Pol := ∑ n ∈ range (nm t), opP t m n (ea k) (eb k) (P k n) + (-E) • (poly 1 * P k m)
lemma wk_FK (ht : t < 4) (hI : I < nI t) (E : ℝ) (P k) : Wk (hN - E • nn) (FK t (ea k) (eb k) (P k) I) fun x => FK t (ea k) (eb k) (KP t E P k) I x / ms x :=
  ((Wk.sum _ fun n h => wk_one ht hI (mem_range.1 h) (ea_pos k) (eb_pos k) (P k n)).nn E).cg (fun _ => rfl) fun x h => by
    --> ⊢ ∑ i ∈ range (nm t), (∑ m ∈ range (nm t), TT t I m (x 0) (x 1) * ER (ea k) (eb k) (opP t m i (ea k) (eb k) (P k i)) (x 0) (x 1)) / ms x + -E * ∑ i ∈ range (nm t), TT t I i (x 0) (x 1) * ER (ea k) (eb k) (P k i) (x 0) (x 1) = FK t (ea k) (eb k) (KP t E P k) I x / ms x
    have := ms_pos h
    --> this : 0 < ms x
    rw [← sum_div, sum_comm]; simp only [FK, KP, ER_add, ER_sum, ER_smul, ER_mul, EV1, mul_add, sum_add_distrib, add_div, mul_sum]
    congr 1; rw [sum_div]; congr! 1; /-> a✝ : x✝ ∈ range (nm t)  ⊢ -E * (TT t I x✝ (x 0) (x 1) * ER (ea k) (eb k) (P k x✝) (x 0) (x 1)) = TT t I x✝ (x 0) (x 1) * (-E * (ms x * ER (ea k) (eb k) (P k x✝) (x 0) (x 1))) / ms x -/ field_simp
lemma wk_FT (ht : t < 4) (hI : I < nI t) (E : ℝ) (P) : Wk (hN - E • nn) (FT t ea eb P I) fun x => FT t ea eb (KP t E P) I x / ms x :=
  (Wk.sum _ fun k _ => wk_FK ht hI E P k).cg (fun _ => rfl) fun _ _ => (sum_div _ _ _).symm
lemma FT_l2 (ht : t < 4) (hI : I < nI t) (P) : L2 (FT t ea eb P I) := let ⟨u,e,_⟩ := wk_FT ht hI 0 P; e ▸ u.l2

def prv (t v : ℕ) (a b : ℕ → ℝ) (n : ℕ → ℕ) (X Y : ℕ → ℕ → Arr) (z : ℝ) : ℝ :=
  let H (X : ℕ → ℕ → Arr) := HC 17 (fun k => a k + sb (vs t v)) (fun k => n k+9) fun k i j l => ∑ m ∈ range (nm t), mulT (50+(t*4+v)*3+m) (X k m) i j l
  qiv (17+17) (cat 17 (fun k => n k+9) fun k => n k+9) (cat 17 b fun k => a k + sb (vs t v) + b k) (vl t v) (H X) (H Y) z
lemma W_spec {v m} (ht : t < 4) (hv : v < nv t) (hm : m < nm t) (r s u : ℝ) (h : s ≠ 0) :
    EW r s u (poly (50+(t*4+v)*3+m)) = s^vl t v * (sr (vs t v) + Numerics.sq (vs t v) * r) * WZ t v m (r^2) ((r^2+s^2-u^2)/2/s) s := by
  interval_cases t <;> icase v hv <;> icase m hm <;> simp [EW, vl, vs, sr, Numerics.sq, WZ] <;> (try field_simp) <;> ring
lemma Y_sh {v c} (ht : t < 4) (hv : v < nv t) (hc : c < 5) (n) : min c 2 ≠ vs t v → YY t v I c n = 0 := by
  interval_cases t <;> icase v hv <;> interval_cases c <;> red_s [vs, YY, ne_eq, not_true, false_imp_iff, ite_self, implies_true]
lemma ct_eq {n : ℕ → ℕ} {c A} (ht : t < 4) (hI : I < nI t) (hc : c < 5) (ha : ∀ k, 0 < a k) (d : ∀ k m, Deg (P k m) (n k+3)) (l2 : L2 A) (e : ∀ᵐ x, A x = FT t a b P I x / ms x) :
    ∀ᵐ y, ct (orb c) A y = ∑ v ∈ range (nv t), YY t v I c (un y) * (4*π/‖y‖^(2+vl t v) * R1 (17+17) (cat 17 (fun k => n k+9) fun k => n k+9) (cat 17 b fun k => a k + sb (vs t v) + b k)
      (HC 17 (fun k => a k + sb (vs t v)) (fun k => n k+9) fun k => co (∑ m ∈ range (nm t), poly (50+(t*4+v)*3+m) * P k m)) ‖y‖) := by
  have D : ∀ t < 4, ∀ v < nv t, ∀ m < nm t, PD (50+(t*4+v)*3+m) 6 := by decide +kernel
  filter_upwards [aeU (X := Space), ct_has (orb_l2 hc) l2, Measure.ae_ae_of_ae_prod ((mp2.comp Measure.measurePreserving_swap).quasiMeasurePreserving.ae e)] with y hy H e
  --> y : Space;  hy : y ∈ Geo.U;  H : HasI volume (fun x => orb c x * A ![x, y]) (ct (orb c) A y)
  --> e : ∀ᵐ (y_1 : Space), A (((fun z => ![z.1, z.2]) ∘ Prod.swap) (y, y_1)) = FT t a b P I (((fun z => ![z.1, z.2]) ∘ Prod.swap) (y, y_1)) / ms (((fun z => ![z.1, z.2]) ∘ Prod.swap) (y, y_1))
  have y0 := norm_ne_zero_iff.2 hy
  --> y0 : ‖y‖ ≠ 0
  refine (azi (un_n hy) ‖y‖ (nm t) (fun m x => Ac c x * TT t I m x y) (fun m x => ∑ k ∈ range 17, Rad (min c 2) ‖x‖ * ER (a k) (b k) (P k m) x y / (‖x‖*‖y‖*‖x-y‖))
    (fun m x z e f => by rw [un_s] at f; simp only [ER, EV_eq, e, f]) (H.ae (e.mono fun x e => ?_) rfl)).uq
    ((HasI.sum (range (nv t)) fun v hv => (proj_sum 17 b (n := fun k => n k+9) (fun k => add_pos (ha k) (sb_pos (vs t v))) (fun k _ => Deg.sum fun m hm => (d k m).mul (D t ht v (mem_range.1 hv) m (mem_range.1 hm))) hy).smul (YY t v I c (un y) / ‖y‖^vl t v)).cg (fun x => ?_) (sum_congr rfl fun _ _ => by ring))
  --> x : Space;  e : A (… (y, x)) = FT t a b P I (… (y, x)) / ms (… (y, x))
  --> ⊢ orb c x * A ![x, y] = ∑ m ∈ range (nm t), Ac c x * TT t I m x y * ∑ k ∈ range 17, Rad (min c 2) ‖x‖ * ER (a k) (b k) (P k m) x y / (‖x‖ * ‖y‖ * ‖x - y‖)
  · simp only [Function.comp, Prod.swap] at e; rw [e]; simp only [FT, FK, ms, orb, Matrix.cons_val, mul_sum, sum_div]; rw [sum_comm]; congr! 2; /-> e : A ![x, y] = FT t a b P I ![x, y] / ms ![x, y];  a✝¹ : x✝¹ ∈ range (nm t);  a✝ : x✝ ∈ range 17  ⊢ Ac c x * Rad (min c 2) ‖x‖ * (TT t I x✝¹ x y * ER (a x✝) (b x✝) (P x✝ x✝¹) x y / (‖x‖ * ‖y‖ * ‖x - y‖)) = Ac c x * TT t I x✝¹ x y * (Rad (min c 2) ‖x‖ * ER (a x✝) (b x✝) (P x✝ x✝¹) x y / (‖x‖ * ‖y‖ * ‖x - y‖)) -/ ring
  --> x : Space
  --> ⊢ ∑ i ∈ range (nv t), YY t i I c (un y) / ‖y‖ ^ vl t i * ∑ k ∈ range 17, ER (a k + sb (vs t i)) (b k) (∑ k_1 ∈ range (nm t), poly (50 + (t * 4 + i) * 3 + k_1) * P k k_1) x y / (‖x‖ * ‖y‖ * ‖x - y‖) = ∑ m ∈ range (nm t), av (un y) (fun x => Ac c x * TT t I m x y) x * ∑ k ∈ range 17, Rad (min c 2) ‖x‖ * ER (a k) (b k) (P k m) x y / (‖x‖ * ‖y‖ * ‖x - y‖)
  · simp only [ER_sum, sum_div, mul_sum, ER_mul, sum_comm (t := range (nm t))]
    --> ⊢ ∑ y_1 ∈ range (nm t), ∑ x_1 ∈ range (nv t), ∑ i ∈ range 17, YY t x_1 I c (un y) / ‖y‖ ^ vl t x_1 * ((EV x y) (poly (50 + (t * 4 + x_1) * 3 + y_1)) * ER (a i + sb (vs t x_1)) (b i) (P i y_1) x y / (‖x‖ * ‖y‖ * ‖x - y‖)) = ∑ x_1 ∈ range (nm t), ∑ i ∈ range 17, av (un y) (fun x => Ac c x * TT t I x_1 x y) x * (Rad (min c 2) ‖x‖ * ER (a i) (b i) (P i x_1) x y / (‖x‖ * ‖y‖ * ‖x - y‖))
    refine sum_congr rfl fun m hm => ?_; rw [sum_comm]; refine sum_congr rfl fun k _ => ?_
    --> m : ℕ;  hm : m ∈ range (nm t);  k : ℕ;  x✝ : k ∈ range 17
    --> ⊢ ∑ x_1 ∈ range (nv t), … * ((EV x y) (poly (50 + (t * 4 + x_1) * 3 + m)) * ER (a k + sb (vs t x_1)) (b k) (P k m) x y / (‖x‖ * ‖y‖ * ‖x - y‖)) = av (un y) (fun x => Ac c x * TT t I m x y) x * (Rad (min c 2) ‖x‖ * ER (a k) (b k) (P k m) x y / (‖x‖ * ‖y‖ * ‖x - y‖))
    have := avg_all ht m (mem_range.1 hm) I hI c hc (un y) x ‖y‖ (n1 (un_n hy))
    --> this : av (un y) (fun x => Ac c x * TT t I m x (‖y‖ • un y)) x = ∑ v ∈ range (nv t), YY t v I c (un y) * WZ t v m (x.ofLp 0 ^ 2 + x.ofLp 1 ^ 2 + x.ofLp 2 ^ 2) (inner ℝ x (un y)) ‖y‖
    rw [un_s, ← nsq, un_i, inn_n] at this; rw [this, sum_mul]; refine sum_congr rfl fun v hv => ?_
    --> this : av (un y) (fun x => Ac c x * TT t I m x y) x = ∑ v ∈ range (nv t), YY t v I c (un y) * WZ t v m (‖x‖ ^ 2) ((‖x‖ ^ 2 + ‖y‖ ^ 2 - ‖x - y‖ ^ 2) / 2 / ‖y‖) ‖y‖
    --> v : ℕ;  hv : v ∈ range (nv t)
    --> ⊢ YY t v I c (un y) / ‖y‖ ^ vl t v * ((EV x y) (poly (50 + (t * 4 + v) * 3 + m)) * ER (a k + sb (vs t v)) (b k) (P k m) x y / (‖x‖ * ‖y‖ * ‖x - y‖)) = YY t v I c (un y) * WZ t v m (‖x‖ ^ 2) ((‖x‖ ^ 2 + ‖y‖ ^ 2 - ‖x - y‖ ^ 2) / 2 / ‖y‖) ‖y‖ * …
    by_cases s : min c 2 = vs t v; swap; /-> s : ¬min c 2 = vs t v -/ simp [Y_sh ht (mem_range.1 hv) hc _ s]
    --> s : min c 2 = vs t v
    rw [EV_eq, W_spec ht (mem_range.1 hv) (mem_range.1 hm) _ _ _ y0, s]; simp only [ER, Rad, neg_add, add_mul (-a k), exp_add]
    refine Eq.trans ?_ (mul_div_cancel_right₀ _ (pow_ne_zero (vl t v) y0)); ring
lemma proj_all {n : ℕ → ℕ} {A B : ℕ → X2 → ℝ} (ht : t < 4) (ha : ∀ k, 0 < a k) (hb : ∀ k, 0 < b k) (d : ∀ k m, Deg (P k m) (n k+3)) (e : ∀ k m, Deg (Q k m) (n k+3))
    (p : ∀ I < nI t, L2 (A I) ∧ ∀ᵐ x, A I x = FT t a b P I x / ms x) (q : ∀ I < nI t, L2 (B I) ∧ ∀ᵐ x, B I x = FT t a b Q I x / ms x) (z) :
    ∑ I ∈ range (nI t), ∑ c, QJ z (ct (O.φ c) (A I)) (ct (O.φ c) (B I)) = 64*π^2 * ∑ v ∈ range (nv t), kap t v * prv t v a b n (fun k m => co (P k m)) (fun k m => co (Q k m)) z := by
  have m {j} (h : j ∈ range (nI t) ×ˢ range 5) : j.1 < nI t ∧ j.2 < 5 := by simpa using h
  have := kern (range (nI t) ×ˢ range 5) (fun j => sn (min j.2 2)) (nv t) _ (kap t) (vl t) (fun v j => YY t v j.1 j.2) (fun v => cat_pos hb fun k => add_pos (add_pos (ha k) (sb_pos (vs t v))) (hb k))
    (fun v => by unfold vl; split_ifs <;> omega) (fun v hv s hs n y a b => by rw [sum_product]; exact add_all t ht v hv s hs n y (n1 a) (n1 b))
    (fun j h => ⟨ct_l2 (orb_l2 (m h).2) (p _ (m h).1).1, ct_eq ht (m h).1 (m h).2 ha d (p _ (m h).1).1 (p _ (m h).1).2⟩)
    (fun j h => ⟨ct_l2 (orb_l2 (m h).2) (q _ (m h).1).1, ct_eq ht (m h).1 (m h).2 ha e (q _ (m h).1).1 (q _ (m h).1).2⟩) z
  simp only [prv, mulT_co, ← co_sum]
  apply mul_left_cancel₀ pi_ne_zero; refine Eq.trans ?_ (this.trans (by ring))
  --> ⊢ π * … = ∑ j ∈ range (nI t) ×ˢ range 5, sn (min j.2 2) * QJ z (ct (orb j.2) (A j.1)) (ct (orb j.2) (B j.1))
  rw [sum_product, mul_sum]; refine sum_congr rfl fun I _ => ?_; rw [sum_range, mul_sum]; refine sum_congr rfl fun c _ => ?_
  --> I : ℕ;  x✝¹ : I ∈ range (nI t);  c : Fin 5;  x✝ : c ∈ univ
  --> ⊢ π * … = sn (min (I, ↑c).2 2) * QJ z (ct (orb (I, ↑c).2) (A (I, ↑c).1)) (ct (orb (I, ↑c).2) (B (I, ↑c).1))
  have C A : ct (O.φ c) A = fun y => nrm c * ct (orb c) A y := by ext; /-> x✝ : Space  ⊢ ct (O.φ c).f A x✝ = nrm ↑c * ct (orb ↑c) A x✝ -/ simp only [ct, Oφ, mul_assoc, integral_const_mul]
  rw [← (eq_div_iff pi_ne_zero).1 (nrm_sq c)]
  --> ⊢ … = nrm ↑c ^ 2 * π * …
  simp only [C, QJ, ip_smul, ip_smul', sum_range_succ, sum_range_zero]; ring
lemma sw_FT (ht : t < 4) (hI : I < nI t) {A} (h : L2 A ∧ ∀ᵐ x, A x = FT t a b P I x / ms x) : L2 (sw A) ∧ ∀ᵐ x, sw A x = FT t b a (fun k m => tau t • swP (P k (nm t-1-m))) I x / ms x := by
  refine ⟨sw_l2 h.1, ((mp_perm (Equiv.swap 0 1)).quasiMeasurePreserving.ae h.2).mono fun x e => e.trans ?_⟩
  --> x : XX 2
  --> e : A (x ∘ ⇑(Equiv.swap 0 1)) = FT t a b P I (x ∘ ⇑(Equiv.swap 0 1)) / ms (x ∘ ⇑(Equiv.swap 0 1))
  --> ⊢ FT t a b P I (x ∘ ⇑(Equiv.swap 0 1)) / ms (x ∘ ⇑(Equiv.swap 0 1)) = …
  have E a b P x y : ER b a (swP P) x y = ER a b P y x := by simp only [ER, EV_eq, EW, ev_sw, norm_sub_rev, add_comm]
  congr 1; swap; /-> ⊢ ms (x ∘ ⇑(Equiv.swap 0 1)) = ms x -/ simp [ms, norm_sub_rev, mul_comm]
  --> ⊢ FT t a b P I (x ∘ ⇑(Equiv.swap 0 1)) = FT t b a (fun k m => tau t • swP (P k (nm t - 1 - m))) I x
  refine sum_congr rfl fun k _ => ?_
  --> k : ℕ;  x✝ : k ∈ range 17
  --> ⊢ FK t (a k) (b k) (P k) I (x ∘ ⇑(Equiv.swap 0 1)) = FK t (b k) (a k) (… k) I x
  simp only [FK, ER_smul, E, Function.comp, Equiv.swap_apply_left, Equiv.swap_apply_right]; clear E e h
  --> ⊢ ∑ x_1 ∈ range (nm t), TT t I x_1 (x 1) (x 0) * ER (a k) (b k) (P k x_1) (x 1) (x 0) = ∑ x_1 ∈ range (nm t), TT t I x_1 (x 0) (x 1) * (tau t * ER (a k) (b k) (P k (nm t - 1 - x_1)) (x 1) (x 0))
  interval_cases t <;> icase I hI <;> red_s [nm, TT, tau] <;> ring

def GR (z t n n' k j : ℕ) (X Y : ℕ → Arr) (m : ℕ) : ℝ := pf z ((eb k+eb j)*(ea k+ea j)*(ea k+eb k+(ea j+eb j))) *
  gram0 (th z) (eb k+eb j) (ea k+ea j) (ea k+eb k+(ea j+eb j)) (n+gd t) n' (cut (n+gd t) fun i j l => ∑ s ∈ range (nm t), mulT (10+(t*3+m)*3+s) (X s) i j l) (Y m)
lemma G_spec {m n} (ht : t < 4) (hm : m < nm t) (hn : n < nm t) (x y) : EV x y (poly (10+(t*3+m)*3+n)) = ∑ I ∈ range (nI t), TT t I m x y * TT t I n x y := by
  trans GM t m n ‖x‖ ‖y‖ ‖x-y‖
  --> ⊢ (EV x y) (poly (10 + (t * 3 + m) * 3 + n)) = GM t m n ‖x‖ ‖y‖ ‖x - y‖
  · rw [EV_eq]; generalize ‖x‖ = r, ‖y‖ = s, ‖x-y‖ = u
    --> r s u : ℝ  ⊢ (EW r s u) (poly (10 + (t * 3 + m) * 3 + n)) = GM t m n r s u
    interval_cases t <;> icase m hm <;> icase n hn <;> simp [EW, GM] <;> ring
  --> ⊢ GM t m n ‖x‖ ‖y‖ ‖x - y‖ = ∑ I ∈ range (nI t), TT t I m x y * TT t I n x y
  · have (r : ℝ) : r^4 = (r^2)^2 := by ring
    interval_cases t <;> icase m hm <;> icase n hn <;> red_s [GM, nI, TT, this, nsq, PiLp.sub_apply] <;> ring
lemma gram_FK {P Q : ℕ → Pol} {n n'} (ht : t < 4) (z k j) (d : ∀ m, Deg (P m) n) (e : ∀ m, Deg (Q m) n') :
    HasI volume (fun x => ∑ I ∈ range (nI t), FK t (ea k) (eb k) P I x * FK t (ea j) (eb j) Q I x * (wθ (th z) x / ms x)) (16*π^2*Gamma (th z)^3 * ∑ m ∈ range (nm t), GR z t n n' k j (fun m => co (P m)) (fun m => co (Q m)) m) := by
  have D : ∀ t < 4, ∀ m < nm t, ∀ s < nm t, PD (10+(t*3+m)*3+s) (gd t) := by decide +kernel
  have D m (hm : m ∈ range (nm t)) := Deg.sum fun s hs => (d s).mul (D t ht m (mem_range.1 hm) s (mem_range.1 hs))
  --> D : ∀ m ∈ range (nm t), Deg (∑ k ∈ range (nm t), poly (10 + (t * 3 + m) * 3 + k) * P k) (n + gd t)
  have := ea_pos k; have := ea_pos j; have := eb_pos k; have := eb_pos j
  --> this✝² : 0 < ea k;  this✝¹ : 0 < ea j;  this✝ : 0 < eb k;  this : 0 < eb j
  refine (HasI.sum _ fun m hm => gram_int (θ := th z) (by unfold th; positivity) (add_pos (ea_pos k) (ea_pos j)) (add_pos (eb_pos k) (eb_pos j)) (D m hm) (e m)).cg (fun x => ?_) ?_
  --> x : XX 2
  --> ⊢ ∑ i ∈ range (nm t), ER (ea k) (eb k) (∑ k ∈ range (nm t), poly (10 + (t * 3 + i) * 3 + k) * P k) (x 0) (x 1) * ER (ea j) (eb j) (Q i) (x 0) (x 1) * (wθ (th z) x / (‖x 0‖ * ‖x 1‖ * ‖x 0 - x 1‖)) = …
  · simp only [FK, ER_sum, ER_mul, mul_sum, sum_mul, sum_comm (s := range (nI t))]
    --> ⊢ ∑ x_1 ∈ range (nm t), ∑ i ∈ range (nm t), (EV (x 0) (x 1)) (poly (10 + (t * 3 + x_1) * 3 + i)) * ER (ea k) (eb k) (P i) (x 0) (x 1) * ER (ea j) (eb j) (Q x_1) (x 0) (x 1) * … = ∑ x_1 ∈ range (nm t), ∑ y ∈ range (nm t), ∑ x_2 ∈ range (nI t), TT t x_2 y (x 0) (x 1) * ER (ea k) (eb k) (P y) (x 0) (x 1) * (TT t x_2 x_1 (x 0) (x 1) * ER (ea j) (eb j) (Q x_1) (x 0) (x 1)) * (wθ (th z) x / ms x)
    refine sum_congr rfl fun m hm => sum_congr rfl fun s hs => ?_
    --> m : ℕ;  hm : m ∈ range (nm t);  s : ℕ;  hs : s ∈ range (nm t)
    --> ⊢ (EV (x 0) (x 1)) (poly (10 + (t * 3 + m) * 3 + s)) * ER (ea k) (eb k) (P s) (x 0) (x 1) * ER (ea j) (eb j) (Q m) (x 0) (x 1) * … = ∑ x_1 ∈ range (nI t), TT t x_1 s (x 0) (x 1) * ER (ea k) (eb k) (P s) (x 0) (x 1) * (TT t x_1 m (x 0) (x 1) * ER (ea j) (eb j) (Q m) (x 0) (x 1)) * (wθ (th z) x / ms x)
    simp only [G_spec ht (mem_range.1 hm) (mem_range.1 hs), sum_mul, ms]; /-> ⊢ ∑ i ∈ range (nI t), TT t i m (x 0) (x 1) * TT t i s (x 0) (x 1) * ER (ea k) (eb k) (P s) (x 0) (x 1) * ER (ea j) (eb j) (Q m) (x 0) (x 1) * … = ∑ x_1 ∈ range (nI t), … * (wθ (th z) x / (‖x 0‖ * ‖x 1‖ * ‖x 0 - x 1‖)) -/ exact sum_congr rfl fun _ _ => by ring
  --> ⊢ ∑ i ∈ range (nm t), 16 * π ^ 2 * Gamma (th z) ^ 3 * ((((eb k + eb j) * (ea k + ea j) * (ea k + eb k + (ea j + eb j))) ^ th z)⁻¹ * gram0 (th z) (eb k + eb j) (ea k + ea j) (ea k + eb k + (ea j + eb j)) (n + gd t) n' (co (∑ k ∈ range (nm t), poly (10 + (t * 3 + i) * 3 + k) * P k)) (co (Q i))) = 16 * π ^ 2 * Gamma (th z) ^ 3 * …
  · rw [mul_sum]; refine sum_congr rfl fun m hm => ?_
    --> m : ℕ;  hm : m ∈ range (nm t)
    --> ⊢ 16 * π ^ 2 * Gamma (th z) ^ 3 * (… * gram0 (th z) (eb k + eb j) (ea k + ea j) (ea k + eb k + (ea j + eb j)) (n + gd t) n' (co (∑ k ∈ range (nm t), poly (10 + (t * 3 + m) * 3 + k) * P k)) (co (Q m))) = 16 * π ^ 2 * Gamma (th z) ^ 3 * …
    rw [GR, (D m hm).cut (by simp [mulT_co])]; congr 2
    --> ⊢ … = pf z ((eb k + eb j) * (ea k + ea j) * (ea k + eb k + (ea j + eb j)))
    unfold pf th; split; simp; rw [rpow_def_of_pos (by positivity), ← exp_neg]; congr 1; /-> h✝ : ¬z = 0  ⊢ -(log … * (2 / 3)) = -(2 / 3) * log … -/ ring
lemma tri_sym (f : ℕ → ℕ → ℝ) (h : ∀ k j, f k j = f j k) (n) : ∑ k ∈ range n, ∑ j ∈ range n, f k j = ∑ k ∈ range n, ∑ j ∈ range (k+1), (if j = k then 1 else 2) * f k j := by
  induction n with
  | zero => rfl
  | succ n ih =>
    rw [sum_range_succ, sum_range_succ (fun k => ∑ j ∈ range (k+1), _), ← ih]
    simp only [sum_range_succ, sum_add_distrib, h _ n, if_true]
    rw [sum_congr rfl fun j (m : j ∈ range n) => show (if j = n then 1 else 2) * f n j = 2 * f n j by rw [if_neg (mem_range.1 m).ne], ← mul_sum]; ring
lemma gram_FT {n n' : ℕ → ℕ} (ht : t < 4) (z) (d : ∀ k m, Deg (P k m) (n k)) (e : ∀ k m, Deg (Q k m) (n' k)) :
    HasI volume (fun x => ∑ I ∈ range (nI t), FT t ea eb P I x * FT t ea eb Q I x * (wθ (th z) x / ms x)) (16*π^2*Gamma (th z)^3 * ∑ k ∈ range 17, ∑ j ∈ range 17, ∑ m ∈ range (nm t), GR z t (n k) (n' j) k j (fun m => co (P k m)) (fun m => co (Q j m)) m) :=
  (HasI.sum (range 17) fun k _ => HasI.sum (range 17) fun j _ => gram_FK ht z k j (d k) (e j)).cg (fun x => by simp only [FT, sum_mul_sum]; simp only [sum_mul, sum_comm (s := range (nI t))]) (by simp only [mul_sum])
lemma w0 (x) : wθ (th 0) x = 1 := by simp [wθ, th]
lemma w1 : ∀ᵐ x : X2, 1 / (‖x 0‖+‖x 1‖) ≤ wθ (th 1) x / 3.75 := peri_pos.mono fun x ⟨a,b,c⟩ => by
  --> ⊢ 1 / (‖x 0‖ + ‖x 1‖) ≤ wθ (th 1) x / 3.75
  rw [show ‖x 0‖+‖x 1‖ = pP (x 0) (x 1) + pQ (x 0) (x 1) + 2*pW (x 0) (x 1) by unfold pP pQ pW; ring, wθ]
  --> ⊢ 1 / (pP (x 0) (x 1) + pQ (x 0) (x 1) + 2 * pW (x 0) (x 1)) ≤ pP (x 0) (x 1) ^ (th 1 - 1) * pQ (x 0) (x 1) ^ (th 1 - 1) * pW (x 0) (x 1) ^ (th 1 - 1) / 3.75
  generalize pP (x 0) (x 1) = p, pQ (x 0) (x 1) = q, pW (x 0) (x 1) = w at *
  --> p q w : ℝ;  x✝ : 0 < p ∧ 0 < q ∧ 0 < w;  a : 0 < p;  b : 0 < q;  c : 0 < w
  --> ⊢ 1 / (p + q + 2 * w) ≤ p ^ (th 1 - 1) * q ^ (th 1 - 1) * w ^ (th 1 - 1) / 3.75
  have e {p : ℝ} (h : 0 < p) : (p^(th 1-1))^3 = p⁻¹ := by rw [← rpow_natCast, ← rpow_mul h.le]; /-> ⊢ p ^ ((th 1 - 1) * ↑3) = p⁻¹ -/ norm_num [th, rpow_neg_one]
  refine le_of_pow_le_pow_left₀ (n := 3) (by simp) (by positivity) ?_
  --> ⊢ (1 / (p + q + 2 * w)) ^ 3 ≤ (p ^ (th 1 - 1) * q ^ (th 1 - 1) * w ^ (th 1 - 1) / 3.75) ^ 3
  simp only [div_pow, mul_pow, e a, e b, e c]; field_simp
  --> ⊢ p * q * w * 3.75 ^ 3 ≤ (p + q + 2 * w) ^ 3
  nlinarith [(by positivity : 0 ≤ w*(p-q)^2), (by positivity : 0 ≤ (p+q-4*w)^2*(2*(p+q)+w)), mul_pos (mul_pos a b) c]
lemma gam23 : Gamma (th 1) ≤ 1.5 := by
  have cv := convexOn_Gamma.2
  --> cv : ∀ ⦃x : ℝ⦄, x ∈ Set.Ioi 0 → ∀ ⦃y : ℝ⦄, y ∈ Set.Ioi 0 → ∀ ⦃a b : ℝ⦄, 0 ≤ a → 0 ≤ b → a + b = 1 → Gamma (a • x + b • y) ≤ a • Gamma x + b • Gamma y
  have := cv (x := 1) (by simp) (y := 2) (by simp) (a := 1/3) (b := 2/3) (by norm_num) (by norm_num) (by norm_num)
  --> this : Gamma ((1 / 3) • 1 + (2 / 3) • 2) ≤ (1 / 3) • Gamma 1 + (2 / 3) • Gamma 2
  have e := Gamma_add_one (s := 2/3) (by norm_num)
  --> e : Gamma (2 / 3 + 1) = 2 / 3 * Gamma (2 / 3)
  norm_num [th] at this e ⊢; /-> this : Gamma (5 / 3) ≤ 1;  e : Gamma (5 / 3) = 2 / 3 * Gamma (2 / 3)  ⊢ Gamma (2 / 3) ≤ 3 / 2 -/ linarith
def resV (t : ℕ) (n : ℕ → ℕ) (X Y : ℕ → ℕ → Arr) := ∑ k ∈ range 17, ∑ m ∈ range (nm t), ∑ j ∈ range (k+1), (if j = k then 1 else 2) * GR 1 t (n k+3) (n j+3) k j (X k) (Y j) m
lemma res_bd {n : ℕ → ℕ} (ht : t < 4) (d : ∀ k m, Deg (P k m) (n k+3)) (l2 : ∀ I < nI t, L2 fun x => FT t ea eb P I x / ms x) :
    (∀ I ∈ range (nI t), Integrable fun x => (FT t ea eb P I x / ms x)^2 * (ms x / (‖x 0‖+‖x 1‖))) ∧
    ∑ I ∈ range (nI t), 912 * ∫ x, (FT t ea eb P I x / ms x)^2 * (ms x / (‖x 0‖+‖x 1‖)) ≤ π^2 * (13300 * resV t n (fun k m => co (P k m)) fun k m => co (P k m)) := by
  have g : 0 < Gamma (th 1) := Gamma_pos_of_pos (by norm_num [th])
  have G := gram_FT ht 1 d d
  --> G : HasI volume (fun x => ∑ I ∈ range (nI t), FT t ea eb P I x * FT t ea eb P I x * (wθ (th 1) x / ms x)) (16 * π ^ 2 * Gamma (th 1) ^ 3 * ∑ k ∈ range 17, ∑ j ∈ range 17, ∑ m ∈ range (nm t), GR 1 t (n k + 3) (n j + 3) k j (fun m => co (P k m)) (fun m => co (P j m)) m)
  rw [tri_sym _ fun k j => mul_left_cancel₀ (by positivity) ((gram_FK ht 1 k j (d k) (d j)).uq ((gram_FK ht 1 j k (d j) (d k)).cg (fun x => sum_congr rfl fun _ _ => by ring) rfl))] at G
  --> G : HasI volume … (16 * π ^ 2 * Gamma (th 1) ^ 3 * ∑ k ∈ range 17, ∑ j ∈ range (k + 1), (if j = k then 1 else 2) * …)
  have G := (G.cg (fun _ => rfl) (b := 16*π^2*Gamma (th 1)^3 * resV t n (fun k m => co (P k m)) fun k m => co (P k m)) (by congr 1; simp only [resV, mul_sum, sum_comm (s := range (nm t))])).smul (1/3.75)
  --> G : HasI volume (fun x => 1 / 3.75 * …) (1 / 3.75 * (16 * π ^ 2 * Gamma (th 1) ^ 3 * resV t n (fun k m => co (P k m)) fun k m => co (P k m)))
  generalize resV _ _ _ _ = R at *
  --> R : ℝ;  G : HasI volume … (1 / 3.75 * (16 * π ^ 2 * Gamma (th 1) ^ 3 * R))
  --> ⊢ … ∧ … ≤ π ^ 2 * (13300 * R)
  have nn I x : 0 ≤ (FT t ea eb P I x / ms x)^2 * (ms x / (‖x 0‖+‖x 1‖)) := by unfold ms; /-> ⊢ 0 ≤ (FT t ea eb P I x / (‖x 0‖ * ‖x 1‖ * ‖x 0 - x 1‖)) ^ 2 * (‖x 0‖ * ‖x 1‖ * ‖x 0 - x 1‖ / (‖x 0‖ + ‖x 1‖)) -/ positivity
  have L : ∀ᵐ x, ∑ I ∈ range (nI t), (FT t ea eb P I x / ms x)^2 * (ms x / (‖x 0‖+‖x 1‖)) ≤ 1/3.75 * ∑ I ∈ range (nI t), FT t ea eb P I x * FT t ea eb P I x * (wθ (th 1) x / ms x) := by
    filter_upwards [w1, aeU (X := X2)] with x w h
    --> x : X2;  w : 1 / (‖x 0‖ + ‖x 1‖) ≤ wθ (th 1) x / 3.75;  h : x ∈ Geo.U
    have := ms_pos h
    --> this : 0 < ms x
    rw [mul_sum]; refine sum_le_sum fun I _ => ?_; rw [div_eq_mul_one_div (ms x)]; grw [w]; apply le_of_eq; /-> I : ℕ;  x✝ : I ∈ range (nI t)  ⊢ (FT t ea eb P I x / ms x) ^ 2 * (ms x * (wθ (th 1) x / 3.75)) = 1 / 3.75 * (FT t ea eb P I x * FT t ea eb P I x * (wθ (th 1) x / ms x)) -/ field_simp
  have J I (h : I ∈ range (nI t)) : Integrable fun x => (FT t ea eb P I x / ms x)^2 * (ms x / (‖x 0‖+‖x 1‖)) :=
    G.1.mono' (((l2 I (mem_range.1 h)).1.pow 2).mul (Measurable.aestronglyMeasurable (by unfold ms; fun_prop))) (L.mono fun x l => (norm_of_nonneg (nn I x)).trans_le ((single_le_sum (fun I _ => nn I x) h).trans l))
  refine ⟨J, ?_⟩
  --> ⊢ ∑ I ∈ range (nI t), 912 * ∫ (x : X2), (FT t ea eb P I x / ms x) ^ 2 * (ms x / (‖x 0‖ + ‖x 1‖)) ≤ π ^ 2 * (13300 * R)
  have M := (integral_mono_ae (integrable_finsetSum _ J) G.1 L).trans G.2.le
  --> M : ∫ (x : X2), ∑ i ∈ range (nI t), (FT t ea eb P i x / ms x) ^ 2 * (ms x / (‖x 0‖ + ‖x 1‖)) ≤ 1 / 3.75 * (16 * π ^ 2 * Gamma (th 1) ^ 3 * R)
  have p := (integral_nonneg fun x => sum_nonneg fun I _ => nn I x).trans M
  --> p : 0 ≤ 1 / 3.75 * (16 * π ^ 2 * Gamma (th 1) ^ 3 * R)
  have p : 0 ≤ R := nonneg_of_mul_nonneg_right (nonneg_of_mul_nonneg_right p (by norm_num)) (by positivity)
  rw [← mul_sum, ← integral_finsetSum _ J]; grw [M, gam23]; /-> ⊢ 912 * (1 / 3.75 * (16 * π ^ 2 * 1.5 ^ 3 * R)) ≤ π ^ 2 * (13300 * R) -/ linarith [mul_nonneg (sq_nonneg π) p]
def rowV (t : ℕ) (n : ℕ → ℕ) (U K S : ℕ → ℕ → Arr) := ∑ k ∈ range 17, ∑ m ∈ range (nm t), (∑ j ∈ range (k+1), (if j = k then 1 else 2) * GR 0 t (n k) (n j+3) k j (U k) (K j) m + 2 * ∑ j ∈ range 17, GR 0 t (n k) (if j < 4 then 5 else 0) k j (U k) (S j) m)
lemma row_eq {n : ℕ → ℕ} (ht : t < 4) (E) (d : ∀ k m, Deg (P k m) (n k)) (e : ∀ k m, Deg (KP t E P k m) (n k+3)) (f : ∀ k m, Deg (Q k m) (if k < 4 then 5 else 0)) :
    HasI volume (fun x => ∑ I ∈ range (nI t), FT t ea eb P I x * (FT t ea eb (KP t E P) I x / ms x + 2 * (FT t ea eb Q I x / ms x))) (16*π^2 * rowV t n (fun k m => co (P k m)) (fun k m => co (KP t E P k m)) fun k m => co (Q k m)) := by
  have g : Gamma (th 0) = 1 := by simp [th]
  have G := gram_FT ht 0 d e
  --> G : HasI volume (fun x => ∑ I ∈ range (nI t), FT t ea eb P I x * FT t ea eb (KP t E P) I x * (wθ (th 0) x / ms x)) (16 * π ^ 2 * Gamma (th 0) ^ 3 * ∑ k ∈ range 17, ∑ j ∈ range 17, ∑ m ∈ range (nm t), GR 0 t (n k) (n j + 3) k j (fun m => co (P k m)) (fun m => co (KP t E P j m)) m)
  rw [tri_sym _ fun k j => mul_left_cancel₀ (by rw [g]; positivity) ((gram_FK ht 0 k j (d k) (e j)).2.symm.trans (Eq.trans ?_ (gram_FK ht 0 j k (d j) (e k)).2))] at G
  --> G : HasI volume … (16 * π ^ 2 * Gamma (th 0) ^ 3 * ∑ k ∈ range 17, ∑ j ∈ range (k + 1), (if j = k then 1 else 2) * …)
  · refine (G.add ((gram_FT (n' := fun k => if k < 4 then 5 else 0) ht 0 d f).smul 2)).cg (fun x => by simp only [w0, mul_sum, ← sum_add_distrib]; congr! 1; ring) ?_
    --> ⊢ 16 * π ^ 2 * Gamma (th 0) ^ 3 * ∑ k ∈ range 17, ∑ j ∈ range (k + 1), (if j = k then 1 else 2) * ∑ m ∈ range (nm t), GR 0 t (n k) (n j + 3) k j (fun m => co (P k m)) (fun m => co (KP t E P j m)) m + 2 * (16 * π ^ 2 * Gamma (th 0) ^ 3 * ∑ k ∈ range 17, ∑ j ∈ range 17, ∑ m ∈ range (nm t), GR 0 t (n k) (if j < 4 then 5 else 0) k j (fun m => co (P k m)) (fun m => co (Q j m)) m) = 16 * π ^ 2 * …
    rw [g, one_pow, mul_one, mul_left_comm 2, ← mul_add]; congr 1; /-> ⊢ ∑ k ∈ range 17, ∑ j ∈ range (k + 1), (if j = k then 1 else 2) * ∑ m ∈ range (nm t), GR 0 t (n k) (n j + 3) k j (fun m => co (P k m)) (fun m => co (KP t E P j m)) m + 2 * ∑ k ∈ range 17, ∑ j ∈ range 17, ∑ m ∈ range (nm t), GR 0 t (n k) (if j < 4 then 5 else 0) k j (fun m => co (P k m)) (fun m => co (Q j m)) m = rowV t n (fun k m => co (P k m)) (fun k m => co (KP t E P k m)) fun k m => co (Q k m) -/ simp only [rowV, sum_add_distrib, mul_sum, sum_comm (s := range (nm t))]
  --> k j : ℕ
  --> ⊢ ∫ (x : X2), (fun x => ∑ I ∈ range (nI t), FK t (ea k) (eb k) (P k) I x * FK t (ea j) (eb j) (KP t E P j) I x * (wθ (th 0) x / ms x)) x = ∫ (x : X2), (fun x => ∑ I ∈ range (nI t), FK t (ea j) (eb j) (P j) I x * FK t (ea k) (eb k) (KP t E P k) I x * (wθ (th 0) x / ms x)) x
  · simp only [w0, mul_one_div, mul_div_assoc]
    --> ⊢ ∫ (x : X2), ∑ x_1 ∈ range (nI t), FK t (ea k) (eb k) (P k) x_1 x * (FK t (ea j) (eb j) (KP t E P j) x_1 x / ms x) = ∫ (x : X2), ∑ x_1 ∈ range (nI t), FK t (ea j) (eb j) (P j) x_1 x * (FK t (ea k) (eb k) (KP t E P k) x_1 x / ms x)
    have H k j I (h : I ∈ range (nI t)) : Integrable fun x => FK t (ea k) (eb k) (P k) I x * (FK t (ea j) (eb j) (KP t E P j) I x / ms x) := by
      obtain ⟨u,e,_⟩ := wk_FK ht (mem_range.1 h) E P k; obtain ⟨_,_,l,_⟩ := wk_FK ht (mem_range.1 h) E P j; exact imul (e ▸ u.l2) l
    rw [integral_finsetSum _ (H k j), integral_finsetSum _ (H j k)]; refine sum_congr rfl fun I h => ?_
    --> I : ℕ;  h : I ∈ range (nI t)
    --> ⊢ ∫ (a : X2), FK t (ea k) (eb k) (P k) I a * (FK t (ea j) (eb j) (KP t E P j) I a / ms a) = ∫ (a : X2), FK t (ea j) (eb j) (P j) I a * (FK t (ea k) (eb k) (KP t E P k) I a / ms a)
    obtain ⟨u,a,-,b⟩ := wk_FK ht (mem_range.1 h) E P k; obtain ⟨v,c,-,d⟩ := wk_FK ht (mem_range.1 h) E P j
    --> u : HH X2;  a : u.f = FK t (ea k) (eb k) (P k) I
    --> b : ∀ (a : HH X2), ((hN - E • nn) a) u = ip a.f fun x => FK t (ea k) (eb k) (KP t E P k) I x / ms x
    --> v : HH X2;  c : v.f = FK t (ea j) (eb j) (P j) I
    --> d : ∀ (a : HH X2), ((hN - E • nn) a) v = ip a.f fun x => FK t (ea j) (eb j) (KP t E P j) I x / ms x
    rw [← a, ← c]; refine (d u).symm.trans (Eq.trans ?_ (b v))
    --> ⊢ ((hN - E • nn) u) v = ((hN - E • nn) v) u
    simp [hN_eq, kin_eq, kk_comm u, nn_comm u, cou_comm _ u]
end
end

/-! ## The pair channels and the total -/
section
open Numerics (nm nv vs vl kap sb sn sl se sr ea eb dg cty cen cwt aux gd tau xa xb kc th pf)
section
open Real
def prdP (c k m : ℕ) : Pol := poly (100+(c*5+min k 4)*3+m%3) * 1
def ptn (c : ℕ) := if cty c = 0 ∧ 3 ≤ c then 7-c else c
def gQ (c k m : ℕ) : Pol := if k = 3 ∧ cty c ≠ 2 then (if m = nm (cty c) - 1 then gP (aux c) (dg c k) else 0) else 0
def gR (c k m : ℕ) : Pol := if k = 3 ∧ cty c ≠ 2 then (if m = 0 then swP (gP (aux (11+c)) (dg c k)) else 0) else 0
def nulP (c k m : ℕ) : Pol := aux 33 c • prdP c k m + aux 34 c • prdP (ptn c) k m + (gQ c k m + gR c k m)
lemma cfacts : ∀ c < 11, cty c < 4 ∧ ptn c < 11 ∧ cty (ptn c) = cty c ∧ 0 < nm (cty c) ∧ ∀ I < nI (cty c), ∀ i < 3, PL1 c I i < 5 ∧ PL2 c I i < 5 := by decide +kernel
variable {c I : ℕ}
lemma prd_deg (h : c < 11) (k m) : Deg (prdP c k m) 3 := by
  have D : ∀ c < 11, ∀ k < 5, ∀ m < 3, PD (100+(c*5+k)*3+m) 2 := by decide +kernel
  exact Deg.one.mul (D c h _ (by omega) _ (by omega))
lemma prd_co (h : c < 11) (k m) : Numerics.prd c k m = co (prdP c k m) := (prd_deg h k m).cut (X := mulT (100+(c*5+min k 4)*3+m%3) Numerics.dl) (by rw [dl_eq, mulT_co]; intros; /-> ⊢ co (poly (100 + (c * 5 + min k 4) * 3 + m % 3) * 1) i✝ j✝ l✝ = co (prdP c k m) i✝ j✝ l✝ -/ rfl)
lemma src_deg (h : c < 11) (k m) : Deg (poly 2 * prdP c k m) 5 := (prd_deg h k m).mul (e := 2) (by decide +kernel)
lemma src_deg' (h : c < 11) (k m) : Deg (poly 2 * prdP c k m) (if k < 4 then 5 else 0) := by
  have Z : ∀ c < 11, ∀ m < 3, Numerics.cnt (100+(c*5+4)*3+m) = 0 := by decide +kernel
  split_ifs with l
  --> l : k < 4  ⊢ Deg (poly 2 * prdP c k m) 5
  · exact src_deg h k m
  --> l : ¬k < 4  ⊢ Deg (poly 2 * prdP c k m) 0
  · have : prdP c k m = 0 := by simp only [prdP, min_eq_right (not_lt.1 l), poly, Z c h _ (Nat.mod_lt _ three_pos), sum_range_zero, zero_mul]
    rw [this, mul_zero]; /-> ⊢ Deg 0 0 -/ exact fun _ _ _ _ => rfl
lemma src_co (h : c < 11) (k m) : Numerics.src c k m = co (poly 2 * prdP c k m) := (src_deg h k m).cut (X := mulT 2 (Numerics.prd c k m)) (by rw [prd_co h, mulT_co]; intros; /-> ⊢ co (poly 2 * prdP c k m) i✝ j✝ l✝ = co (poly 2 * prdP c k m) i✝ j✝ l✝ -/ rfl)
lemma nul_co (h : c < 11) (k m) : Numerics.nul c k m = co (nulP c k m) := by
  ext i j l; have := (cfacts c h).2.2.2.1
  --> i j l : ℕ;  this : 0 < nm (cty c)  ⊢ Numerics.nul c k m i j l = co (nulP c k m) i j l
  simp only [nulP, co_add, co_smul, ← prd_co h, ← prd_co (cfacts c h).2.1, gQ, gR, co_ite, co_sw, co_gP, show m = nm (cty c)-1 ↔ m+1 = nm (cty c) by omega]
  --> ⊢ Numerics.nul c k m i j l = aux 33 c * Numerics.prd c k m i j l + aux 34 c * Numerics.prd (ptn c) k m i j l + ((if k = 3 ∧ cty c ≠ 2 then if m + 1 = nm (cty c) then if j = 0 ∧ i + l < dg c k then aux c (i + l) * ↑((i + l).choose i) else 0 else 0 else 0) + if k = 3 ∧ cty c ≠ 2 then if m = 0 then if i = 0 ∧ j + l < dg c k then aux (11 + c) (j + l) * ↑((j + l).choose j) else 0 else 0 else 0)
  rw [ite_add_ite, add_zero]; /-> ⊢ Numerics.nul c k m i j l = … + if k = 3 ∧ cty c ≠ 2 then (if m + 1 = nm (cty c) then … else 0) + … else 0 -/ rfl
lemma dg3 (c k) : 3 ≤ dg c k := Nat.le_add_left _ _
lemma nul_deg (h : c < 11) (k m) : Deg (nulP c k m) (dg c k) := ((((prd_deg h k m).smul _).add ((prd_deg (cfacts c h).2.1 k m).smul _)).le (dg3 c k)).add ((((deg_gP _).ite _).ite _).add (((deg_gP _).sw.ite _).ite _))
lemma prd_eq (h : c < 11) (hI : I < nI (cty c)) (x) : FT (cty c) ea eb (prdP c) I x = ∑ i ∈ range 3, PL0 c I i * tp (orb (PL1 c I i)) (orb (PL2 c I i)) x := by
  have Z : ∀ c < 11, ∀ m < 3, Numerics.cnt (100+(c*5+4)*3+m) = 0 := by decide +kernel
  rw [FT, ← sum_ext (n := 4) 17 (by omega) fun k l => by simp only [FK, prdP, min_eq_right l, poly, Z c h _ (Nat.mod_lt _ three_pos), sum_range_zero, zero_mul, ER_zero, mul_zero, sum_const_zero]]
  --> ⊢ ∑ i ∈ range 4, FK (cty c) (ea i) (eb i) (prdP c i) I x = …
  clear Z
  have E := inn_n (x 0) (x 1); rw [inn] at E
  --> E : (x 0).ofLp 0 * (x 1).ofLp 0 + (x 0).ofLp 1 * (x 1).ofLp 1 + (x 0).ofLp 2 * (x 1).ofLp 2 = (‖x 0‖ ^ 2 + ‖x 1‖ ^ 2 - ‖x 0 - x 1‖ ^ 2) / 2
  simp only [FK, ER, EV_eq, tp, orb, Rad, exp_add]
  generalize ‖x 0‖ = r, ‖x 1‖ = s, ‖x 0-x 1‖ = u at *
  --> r s u : ℝ;  E : … = (r ^ 2 + s ^ 2 - u ^ 2) / 2  ⊢ (long)
  interval_cases c <;> simp only [cty, Nat.reduceEqDiff, ↓reduceIte, OfNat.ofNat_ne_zero, OfNat.ofNat_ne_one, one_ne_zero] at hI ⊢ <;> icase I hI <;>
    red_s [nm, prdP, PL0, PL1, PL2, TT, Ac, ea, eb, sb, sr, Numerics.sq, Nat.reduceMod, pow_zero, mul_one, EW] <;> simp [-one_div, -mul_eq_mul_right_iff, -mul_eq_mul_left_iff] <;>
    first | ring1 | linear_combination -exp (-(1/2*r)) * exp (-(1/2*s)) * E
lemma v_orb (F : Frame O) (p) {a} (h : a < 5) : ip (F.v p) (orb a) = 0 := by
  have := F.ov p ⟨a,h⟩; rw [nn_eq, Oφ, ip_smul] at this
  --> this : nrm ↑⟨a, h⟩ * ip (F.v p).f (orb ↑⟨a, h⟩) = 0
  exact (mul_eq_zero.1 this).resolve_left (sqrt_pos.2 (div_pos (sn_pos _) pi_pos)).ne'
lemma prd_me (h : c < 11) (hI : I < nI (cty c)) (F : Frame O) (p q) : F.me p q (FT (cty c) ea eb (prdP c) I) = 0 := by
  have B i (k : i ∈ range 3) := (cfacts c h).2.2.2.2 I hI i (mem_range.1 k)
  --> B : ∀ i ∈ range 3, PL1 c I i < 5 ∧ PL2 c I i < 5
  refine ((HasI.sum (range 3) fun i k => (hasIp (tp_l2 (F.v p).l2 (F.v q).l2) (tp_l2 (orb_l2 (B i k).1) (orb_l2 (B i k).2))).smul (PL0 c I i)).cg (fun x => ?_) (sum_eq_zero fun i k => ?_)).2
  --> x : X2
  --> ⊢ ∑ i ∈ range 3, PL0 c I i * (tp (F.v p).f (F.v q).f x * tp (orb (PL1 c I i)) (orb (PL2 c I i)) x) = tp (F.v p).f (F.v q).f x * FT (cty c) ea eb (prdP c) I x
  · simp only [prd_eq h hI, mul_sum, mul_left_comm]
  --> i : ℕ;  k : i ∈ range 3
  --> ⊢ PL0 c I i * ip (tp (F.v p).f (F.v q).f) (tp (orb (PL1 c I i)) (orb (PL2 c I i))) = 0
  · simp [tp_ip, v_orb F p (B i k).1]
def srcF (c I : ℕ) (x : X2) := FT (cty c) ea eb (fun k m => poly 2 * prdP c k m) I x / ms x
lemma src_eq (h : c < 11) (hI : I < nI (cty c)) : L2 (srcF c I) ∧ ∀ (F : Frame O) p q, F.me p q (srcF c I) = ∑ i ∈ range 3, PL0 c I i * F.me p q (fs (PL1 c I i) (PL2 c I i)) := by
  have B (i : Fin 3) := (cfacts c h).2.2.2.2 I hI i i.2
  --> B : ∀ (i : Fin 3), PL1 c I ↑i < 5 ∧ PL2 c I ↑i < 5
  have L i := (fs_l2 (B i).1 (B i).2).const_mul (PL0 c I i)
  --> L : ∀ (i : Fin 3), MemLp (fun x => PL0 c I ↑i * fs (PL1 c I ↑i) (PL2 c I ↑i) x) 2 volume
  have e : ∀ᵐ x, ∑ i : Fin 3, PL0 c I i * fs (PL1 c I i) (PL2 c I i) x = srcF c I x := aeU.mono fun x hx => by
    --> x : X2;  hx : x ∈ Geo.U  ⊢ ∑ i, PL0 c I ↑i * fs (PL1 c I ↑i) (PL2 c I ↑i) x = srcF c I x
    obtain ⟨_,_,_⟩ := U2 hx
    --> left✝¹ : 0 < ‖x 0‖;  left✝ : 0 < ‖x 1‖;  right✝ : 0 < ‖x 0 - x 1‖
    rw [srcF, FT_mul, EV2, prd_eq h hI, sum_range, mul_sum, sum_div]; congr! 1; simp only [fs, tp, ms]; /-> x✝ : Fin 3;  a✝ : x✝ ∈ univ  ⊢ PL0 c I ↑x✝ * (orb (PL1 c I ↑x✝) (x 0) * orb (PL2 c I ↑x✝) (x 1) / ‖x 0 - x 1‖) = ‖x 0‖ * ‖x 1‖ * (PL0 c I ↑x✝ * (orb (PL1 c I ↑x✝) (x 0) * orb (PL2 c I ↑x✝) (x 1))) / (‖x 0‖ * ‖x 1‖ * ‖x 0 - x 1‖) -/ field_simp
  refine ⟨(l2sum univ L).ae_eq e, fun F p q => ?_⟩
  --> F : Frame O;  p q : Fin F.m
  simp only [Frame.me, ← ip_congr _ e, ip_sum _ (tp_l2 (F.v p).l2 (F.v q).l2) L, ip_smul, sum_range]
lemma nul_me (h : c < 11) (hI : I < nI (cty c)) (F : Frame O) (p q) : F.me p q (FT (cty c) ea eb (nulP c) I) = 0 := by
  obtain ⟨ht,h1,h2,h3,-⟩ := cfacts c h
  --> ht : cty c < 4;  h1 : ptn c < 11;  h2 : cty (ptn c) = cty c;  h3 : 0 < nm (cty c)
  have A (P Q : ℕ → ℕ → Pol) (a : F.me p q (FT (cty c) ea eb P I) = 0) (b : F.me p q (FT (cty c) ea eb Q I) = 0) : F.me p q (FT (cty c) ea eb (fun k m => P k m + Q k m) I) = 0 := by
    unfold Frame.me at *; /-> a : ip (tp (F.v p).f (F.v q).f) (FT (cty c) ea eb P I) = 0;  b : ip (tp (F.v p).f (F.v q).f) (FT (cty c) ea eb Q I) = 0  ⊢ ip (tp (F.v p).f (F.v q).f) (FT (cty c) ea eb (fun k m => P k m + Q k m) I) = 0 -/ rw [funext FT_add, ip_add (tp_l2 (F.v p).l2 (F.v q).l2) (FT_l2 ht hI _) (FT_l2 ht hI _), a, b, add_zero]
  have S (P : ℕ → ℕ → Pol) (z : ℝ) (a : F.me p q (FT (cty c) ea eb P I) = 0) : F.me p q (FT (cty c) ea eb (fun k m => z • P k m) I) = 0 := by
    unfold Frame.me at *; /-> A : ∀ (P Q : ℕ → ℕ → Pol), ip (tp (F.v p).f (F.v q).f) (FT (cty c) ea eb P I) = 0 → ip (tp (F.v p).f (F.v q).f) (FT (cty c) ea eb Q I) = 0 → ip (tp (F.v p).f (F.v q).f) … = 0;  a : ip (tp (F.v p).f (F.v q).f) (FT (cty c) ea eb P I) = 0  ⊢ ip (tp (F.v p).f (F.v q).f) (FT (cty c) ea eb (fun k m => z • P k m) I) = 0 -/ rw [funext (FT_smul z), ip_smul, a, mul_zero]
  have G (m0) (l : m0 < nm (cty c)) (P : ℕ → Pol) (H : cty c ≠ 2 → F.me p q (fun x => TT (cty c) I m0 (x 0) (x 1) * ER (ea 3) (eb 3) (P 3) (x 0) (x 1)) = 0) : F.me p q (FT (cty c) ea eb (fun k m => if k = 3 ∧ cty c ≠ 2 then (if m = m0 then P k else 0) else 0) I) = 0 := by
    unfold FT FK; by_cases e : cty c = 2
    --> e : cty c = 2
    --> ⊢ (F.me p q fun x => ∑ k ∈ range 17, ∑ m ∈ range (nm (cty c)), TT (cty c) I m (x 0) (x 1) * ER (ea k) (eb k) (… k m) (x 0) (x 1)) = 0
    · simp [e, ER_zero, Frame.me, ip]
    --> e : ¬cty c = 2
    --> ⊢ (F.me p q fun x => ∑ k ∈ range 17, ∑ m ∈ range (nm (cty c)), TT (cty c) I m (x 0) (x 1) * ER (ea k) (eb k) (… k m) (x 0) (x 1)) = 0
    · refine Eq.trans ?_ (H e); congr 1; ext x
      --> x : X2  ⊢ … = TT (cty c) I m0 (x 0) (x 1) * ER (ea 3) (eb 3) (P 3) (x 0) (x 1)
      rw [sum_eq_single_of_mem 3 (by simp) fun k _ h => by simp [h, ER_zero], sum_eq_single_of_mem m0 (mem_range.2 l) fun k _ h => by simp [h, ER_zero]]; /-> ⊢ TT (cty c) I m0 (x 0) (x 1) * ER (ea 3) (eb 3) (… 3 m0) (x 0) (x 1) = … -/ simp [e]
  have T t (ht : t < 4) (e : t ≠ 2) x y : TT t I (nm t-1) x y = TT t I (nm t-1) 0 y ∧ TT t I 0 x y = TT t I 0 x 0 := by
    clear * - ht e; interval_cases t <;> first | omega | red_s [TT, nm, and_self]
  have o x : orb 0 x = exp (-‖x‖) := by simp [orb, Ac, Rad, sr, Numerics.sq, sb]
  have e3 : ea 3 = 1 ∧ eb 3 = 1 := by simp [ea, eb]
  refine A _ _ (A _ _ (S _ _ (prd_me h hI F p q)) (S _ _ (h2 ▸ prd_me h1 (h2.symm ▸ hI) F p q))) (A _ _ (G _ (by omega) _ fun e => ?_) (G 0 h3 _ fun e => ?_))
  --> e : cty c ≠ 2
  --> ⊢ (F.me p q fun x => TT (cty c) I (nm (cty c) - 1) (x 0) (x 1) * ER (ea 3) (eb 3) (gP (aux c) (dg c 3)) (x 0) (x 1)) = 0
  · trans F.me p q (tp (orb 0) fun y => TT (cty c) I (nm (cty c)-1) 0 y * (∑ s ∈ range (dg c 3), aux c s * ‖y‖^s) * exp (-‖y‖))
    --> ⊢ … = F.me p q (tp (orb 0) fun y => (TT (cty c) I (nm (cty c) - 1) 0 y * ∑ s ∈ range (dg c 3), aux c s * ‖y‖ ^ s) * rexp (-‖y‖))
    · congr 1; ext x; rw [(T _ ht e _ _).1, ER, EV, ev_gP, show pP (x 0) (x 1) + pW (x 0) (x 1) = ‖x 1‖ by unfold pP pW; ring]; simp only [tp, o, e3, exp_add, neg_one_mul]; /-> x : X2  ⊢ TT (cty c) I (nm (cty c) - 1) 0 (x 1) * ((∑ s ∈ range (dg c 3), aux c s * ‖x 1‖ ^ s) * (rexp (-‖x 0‖) * rexp (-‖x 1‖))) = rexp (-‖x 0‖) * ((TT (cty c) I (nm (cty c) - 1) 0 (x 1) * ∑ s ∈ range (dg c 3), aux c s * ‖x 1‖ ^ s) * rexp (-‖x 1‖)) -/ ring
    --> ⊢ F.me p q (tp (orb 0) fun y => (TT (cty c) I (nm (cty c) - 1) 0 y * ∑ s ∈ range (dg c 3), aux c s * ‖y‖ ^ s) * rexp (-‖y‖)) = 0
    · simp [Frame.me, tp_ip, v_orb]
  --> e : cty c ≠ 2
  --> ⊢ (F.me p q fun x => TT (cty c) I 0 (x 0) (x 1) * ER (ea 3) (eb 3) (swP (gP (aux (11 + c)) (dg c 3))) (x 0) (x 1)) = 0
  · trans F.me p q (tp (fun y => TT (cty c) I 0 y 0 * (∑ s ∈ range (dg c 3), aux (11+c) s * ‖y‖^s) * exp (-‖y‖)) (orb 0))
    --> ⊢ … = F.me p q (tp (fun y => (TT (cty c) I 0 y 0 * ∑ s ∈ range (dg c 3), aux (11 + c) s * ‖y‖ ^ s) * rexp (-‖y‖)) (orb 0))
    · congr 1; ext x; rw [(T _ ht e _ _).2, ER, EV, ev_sw, ev_gP, show pQ (x 0) (x 1) + pW (x 0) (x 1) = ‖x 0‖ by unfold pQ pW; ring]; simp only [tp, o, e3, exp_add, neg_one_mul]; /-> x : X2  ⊢ TT (cty c) I 0 (x 0) 0 * ((∑ s ∈ range (dg c 3), aux (11 + c) s * ‖x 0‖ ^ s) * (rexp (-‖x 0‖) * rexp (-‖x 1‖))) = (TT (cty c) I 0 (x 0) 0 * ∑ s ∈ range (dg c 3), aux (11 + c) s * ‖x 0‖ ^ s) * rexp (-‖x 0‖) * rexp (-‖x 1‖) -/ ring
    --> ⊢ F.me p q (tp (fun y => (TT (cty c) I 0 y 0 * ∑ s ∈ range (dg c 3), aux (11 + c) s * ‖y‖ ^ s) * rexp (-‖y‖)) (orb 0)) = 0
    · simp [Frame.me, tp_ip, v_orb]
def errV (J E m : ℝ) := |J - E/2 - m| + E/2
def aMU (c : ℕ) (U : ℕ → ℕ → Arr) (k m : ℕ) := cut (dg c k+3) (mulT 1 (U k m))
def aKU (c : ℕ) (U : ℕ → ℕ → Arr) (k m : ℕ) := cut (dg c k+3) fun i j l => ∑ n ∈ range (nm (cty c)), ∑ e ∈ range 4, ∑ f ∈ range (e+1), mulT (400+(((cty c*3+m)*3+n)*4+e)*4+f) (dop (ea k) (eb k) e (dop (ea k) (eb k) f (U k n))) i j l + (-cen c) * aMU c U k m i j l
def aRS (c : ℕ) (U : ℕ → ℕ → Arr) (k m : ℕ) := cut (dg c k+3) fun i j l => aKU c U k m i j l + Numerics.src c k m i j l + mulT 1 (Numerics.nul c k m) i j l
def aM (c : ℕ) (U : ℕ → ℕ → Arr) (w k m : ℕ) := cut (dg c k+3) fun i j l => if w = 0 then aMU c U k m i j l else aKU c U k m i j l + 2 * Numerics.src c k m i j l
def aS (t : ℕ) (X : ℕ → ℕ → Arr) (k m : ℕ) : Arr := fun i j l => tau t * X k (nm t-1-m) j i l
def aJ (c : ℕ) (U : ℕ → ℕ → Arr) := rowV (cty c) (dg c) U (aKU c U) (Numerics.src c) - 4 * ∑ v ∈ range (nv (cty c)), kap (cty c) v * prv (cty c) v eb ea (dg c) (aS (cty c) (aM c U 0)) (aS (cty c) (aM c U 1)) 0
  - 4 * ∑ v ∈ range (nv (cty c)), kap (cty c) v * prv (cty c) v ea eb (dg c) (aM c U 0) (aM c U 1) 4
def aE (c : ℕ) (U : ℕ → ℕ → Arr) := resV (cty c) (dg c) (fun k m => cut (dg c k+3) (aRS c U k m)) (aRS c U)
lemma chan_enc (h : c < 11) (U : ℕ → ℕ → Arr) : Enc O (fun F => ∑ I ∈ range (nI (cty c)), F.S2 (cen c) (srcF c I)) (π^2*(16*aJ c fun k m => cut (dg c k) (U k m))) (π^2*(13300*aE c fun k m => cut (dg c k) (U k m))) := by
  choose P e d using fun k m => cut_ex (dg c k) (U k m)
  --> P : ℕ → ℕ → Pol;  e : ∀ (k m : ℕ), cut (dg c k) (U k m) = co (P k m)
  --> d : ∀ (k m : ℕ), Deg (P k m) (dg c k)
  simp only [e]; clear e U
  --> ⊢ Enc O … (π ^ 2 * (16 * aJ c fun k m => co (P k m))) (π ^ 2 * (13300 * aE c fun k m => co (P k m)))
  have ht := (cfacts c h).1
  --> ht : cty c < 4
  have p1 : PD 1 3 := by decide +kernel
  have dM k m := (d k m).mul p1
  --> dM : ∀ (k m : ℕ), Deg (poly 1 * P k m) (dg c k + 3)
  have D (z) (l : 400 ≤ z) : PD z 3 := by
    by_cases b : z < 1000
    --> b : z < 1000
    · revert l; revert z; /-> ⊢ ∀ z < 1000, 400 ≤ z → PD z 3 -/ decide +kernel
    --> b : ¬z < 1000
    · have : Numerics.uid z = 0 := by unfold Numerics.uid; repeat rw [if_neg (by omega)]
      intro t; rw [Numerics.cnt, this]; /-> t : ℕ  ⊢ t < Numerics.ucn 0 → Numerics.pa z t + Numerics.pb z t + Numerics.pc z t ≤ 3 -/ exact fun h => absurd h (Nat.not_lt_zero _)
  have dK k m : Deg (KP (cty c) (cen c) P k m) (dg c k+3) := (Deg.sum fun n _ => Deg.sum fun e _ => Deg.sum fun f _ => (((d k n).dd _ _ _).dd _ _ _).mul (D _ (by omega))).add ((dM k m).smul _)
  have dS k m := (src_deg h k m).le (m := dg c k+3) (by have := dg3 c k; /-> k m : ℕ;  this : 3 ≤ dg c k  ⊢ 5 ≤ dg c k + 3 -/ omega)
  --> dS : ∀ (k m : ℕ), Deg (poly 2 * prdP c k m) (dg c k + 3)
  have dR k m := ((dK k m).add (dS k m)).add ((nul_deg h k m).mul p1)
  --> dR : ∀ (k m : ℕ), Deg (KP (cty c) (cen c) P k m + poly 2 * prdP c k m + poly 1 * nulP c k m) (dg c k + 3)
  have dB k m := (dK k m).add ((dS k m).smul 2)
  --> dB : ∀ (k m : ℕ), Deg (KP (cty c) (cen c) P k m + 2 • (poly 2 * prdP c k m)) (dg c k + 3)
  have eM k m : aMU c (fun k m => co (P k m)) k m = _ := (dM k m).cut (by simp [mulT_co])
  --> eM : ∀ (k m : ℕ), aMU c (fun k m => co (P k m)) k m = co (poly 1 * P k m)
  have eK k m : aKU c (fun k m => co (P k m)) k m = _ := (dK k m).cut (by simp only [eM, dop_co, mulT_co, KP, opP, co_add, co_sum, co_smul, implies_true])
  --> eK : ∀ (k m : ℕ), aKU c (fun k m => co (P k m)) k m = co (KP (cty c) (cen c) P k m)
  have eR k m : aRS c (fun k m => co (P k m)) k m = _ := (dR k m).cut (by simp [eK, src_co h, nul_co h, mulT_co])
  --> eR : ∀ (k m : ℕ), aRS c (fun k m => co (P k m)) k m = co (KP (cty c) (cen c) P k m + poly 2 * prdP c k m + poly 1 * nulP c k m)
  have e0 k m : aM c (fun k m => co (P k m)) 0 k m = _ := (dM k m).cut (by simp [eM])
  --> e0 : ∀ (k m : ℕ), aM c (fun k m => co (P k m)) 0 k m = co (poly 1 * P k m)
  have e1 k m : aM c (fun k m => co (P k m)) 1 k m = _ := (dB k m).cut (by simp [eK, src_co h])
  --> e1 : ∀ (k m : ℕ), aM c (fun k m => co (P k m)) 1 k m = co (KP (cty c) (cen c) P k m + 2 • (poly 2 * prdP c k m))
  have eS t (P : ℕ → ℕ → Pol) : aS t (fun k m => co (P k m)) = fun k m => co (tau t • swP (P k (nm t-1-m))) := by ext; /-> ⊢ aS t (fun k m => co (P k m)) x✝⁴ x✝³ x✝² x✝¹ x✝ = co (tau t • swP (P x✝⁴ (nm t - 1 - x✝³))) x✝² x✝¹ x✝ -/ simp [aS, co_sw]
  have lK I (hI : I < nI (cty c)) := (wk_FT ht hI (cen c) P).choose_spec.2.1
  --> lK : ∀ I < nI (cty c), L2 fun x => FT (cty c) ea eb (KP (cty c) (cen c) P) I x / ms x
  have lS I (hI : I < nI (cty c)) := (src_eq h hI).1
  --> lS : ∀ I < nI (cty c), L2 (srcF c I)
  have lB I hI := l2add (lK I hI) ((lS I hI).const_mul 2)
  --> lB : ∀ I < nI (cty c), L2 fun x => FT (cty c) ea eb (KP (cty c) (cen c) P) I x / ms x + 2 * srcF c I x
  have rE I : ∀ᵐ x, FT (cty c) ea eb (KP (cty c) (cen c) P) I x / ms x + srcF c I x + FT (cty c) ea eb (nulP c) I x = FT (cty c) ea eb (fun k m => KP (cty c) (cen c) P k m + poly 2 * prdP c k m + poly 1 * nulP c k m) I x / ms x := aeU.mono fun x hx => by
    --> I : ℕ;  x : X2;  hx : x ∈ Geo.U
    --> ⊢ FT (cty c) ea eb (KP (cty c) (cen c) P) I x / ms x + srcF c I x + FT (cty c) ea eb (nulP c) I x = FT (cty c) ea eb (fun k m => KP (cty c) (cen c) P k m + poly 2 * prdP c k m + poly 1 * nulP c k m) I x / ms x
    rw [FT_add, FT_add, FT_mul (poly 1), EV1, add_div, add_div, mul_div_cancel_left₀ _ (ms_pos hx).ne']; /-> ⊢ … = FT (cty c) ea eb (KP (cty c) (cen c) P) I x / ms x + FT (cty c) ea eb (fun k m => poly 2 * prdP c k m) I x / ms x + FT (cty c) ea eb (nulP c) I x -/ rfl
  have lR I hI := (l2add (l2add (lK I hI) (lS I hI)) (FT_l2 ht hI (nulP c))).ae_eq (rE I)
  --> lR : ∀ I < nI (cty c), MemLp (fun x => FT (cty c) ea eb (fun k m => KP (cty c) (cen c) P k m + poly 2 * prdP c k m + poly 1 * nulP c k m) I x / ms x) 2 volume
  obtain ⟨r1,r2⟩ := res_bd ht dR lR
  --> r1 : ∀ I ∈ range (nI (cty c)), Integrable (fun x => (FT (cty c) ea eb (fun k m => KP (cty c) (cen c) P k m + poly 2 * prdP c k m + poly 1 * nulP c k m) I x / ms x) ^ 2 * (ms x / (‖x 0‖ + ‖x 1‖))) volume
  --> r2 : ∑ I ∈ range (nI (cty c)), 912 * ∫ (x : X2), (FT (cty c) ea eb (fun k m => KP (cty c) (cen c) P k m + poly 2 * prdP c k m + poly 1 * nulP c k m) I x / ms x) ^ 2 * (ms x / (‖x 0‖ + ‖x 1‖)) ≤ π ^ 2 * (13300 * resV (cty c) (dg c) (fun k m => co (KP (cty c) (cen c) P k m + poly 2 * prdP c k m + poly 1 * nulP c k m)) fun k m => co (KP (cty c) (cen c) P k m + poly 2 * prdP c k m + poly 1 * nulP c k m))
  have hE : cen c ≤ -1/4 := by clear * - h; interval_cases c <;> norm_num [cen]
  refine (Enc.sum _ fun I hI => pair (O := O) hE (wk_FT ht (mem_range.1 hI) (cen c) P) (lS I (mem_range.1 hI)) (lR I (mem_range.1 hI)) (fun F p q => ?_) (r1 I hI)).cg ?_ ?_
  --> I : ℕ;  hI : I ∈ range (nI (cty c));  F : Frame O;  p q : Fin F.m
  --> ⊢ (F.me p q fun x => FT (cty c) ea eb (fun k m => KP (cty c) (cen c) P k m + poly 2 * prdP c k m + poly 1 * nulP c k m) I x / ms x) = (F.me p q fun x => FT (cty c) ea eb (KP (cty c) (cen c) P) I x / ms x) + F.me p q (srcF c I)
  · have hI := mem_range.1 hI; have l := tp_l2 (F.v p).l2 (F.v q).l2
    --> hI : I < nI (cty c);  l : L2 (tp (F.v p).f (F.v q).f)
    rw [Frame.me, ← ip_congr _ (rE I), ip_add l (l2add (lK I hI) (lS I hI)) (FT_l2 ht hI _), ip_add l (lK I hI) (lS I hI)]
    --> ⊢ (ip (tp (F.v p).f (F.v q).f) …) + ip (tp (F.v p).f (F.v q).f) (srcF c I) + ip (tp (F.v p).f (F.v q).f) (FT (cty c) ea eb (nulP c) I) = (F.me p q fun x => FT (cty c) ea eb (KP (cty c) (cen c) P) I x / ms x) + F.me p q (srcF c I)
    exact add_eq_left.2 (nul_me h hI F p q)
  --> ⊢ (∑ i ∈ range (nI (cty c)), QQ O (FT (cty c) ea eb P i) fun x => FT (cty c) ea eb (KP (cty c) (cen c) P) i x / ms x + 2 * srcF c i x) = π ^ 2 * (16 * aJ c fun k m => co (P k m))
  · have A I (hI : I < nI (cty c)) : _ ∧ ∀ᵐ x, FT (cty c) ea eb P I x = FT (cty c) ea eb (fun k m => poly 1 * P k m) I x / ms x := ⟨FT_l2 ht hI P, aeU.mono fun x hx => by rw [FT_mul, EV1, mul_div_cancel_left₀ _ (ms_pos hx).ne']⟩
    --> A : ∀ I < nI (cty c), L2 (FT (cty c) ea eb P I) ∧ ∀ᵐ (x : X2), FT (cty c) ea eb P I x = FT (cty c) ea eb (fun k m => poly 1 * P k m) I x / ms x
    have B I (hI : I < nI (cty c)) : _ ∧ ∀ᵐ x, FT (cty c) ea eb (KP (cty c) (cen c) P) I x / ms x + 2 * srcF c I x = FT (cty c) ea eb (fun k m => KP (cty c) (cen c) P k m + (2:ℝ) • (poly 2 * prdP c k m)) I x / ms x := ⟨lB I hI, ae_of_all _ fun x => by rw [FT_add, FT_smul, srcF]; /-> I : ℕ;  hI : I < nI (cty c);  x : X2  ⊢ FT (cty c) ea eb (KP (cty c) (cen c) P) I x / ms x + 2 * (FT (cty c) ea eb (fun k m => poly 2 * prdP c k m) I x / ms x) = (FT (cty c) ea eb (KP (cty c) (cen c) P) I x + 2 * FT (cty c) ea eb (fun k m => poly 2 * prdP c k m) I x) / ms x -/ ring⟩
    --> B : ∀ I < nI (cty c), (L2 fun x => FT (cty c) ea eb (KP (cty c) (cen c) P) I x / ms x + 2 * srcF c I x) ∧ ∀ᵐ (x : X2), FT (cty c) ea eb (KP (cty c) (cen c) P) I x / ms x + 2 * srcF c I x = FT (cty c) ea eb (fun k m => KP (cty c) (cen c) P k m + 2 • (poly 2 * prdP c k m)) I x / ms x
    have q1 := proj_all ht ea_pos eb_pos dM dB A B 4
    --> q1 : ∑ I ∈ range (nI (cty c)), ∑ c_1, QJ 4 (ct (O.φ c_1).f (FT (cty c) ea eb P I)) (ct (O.φ c_1).f fun x => FT (cty c) ea eb (KP (cty c) (cen c) P) I x / ms x + 2 * srcF c I x) = 64 * π ^ 2 * ∑ v ∈ range (nv (cty c)), kap (cty c) v * prv (cty c) v ea eb (dg c) (fun k m => co (poly 1 * P k m)) (fun k m => co (KP (cty c) (cen c) P k m + 2 • (poly 2 * prdP c k m))) 4
    have A2 I hI := sw_FT ht hI (A I hI)
    --> A2 : ∀ I < nI (cty c), L2 (sw (FT (cty c) ea eb P I)) ∧ ∀ᵐ (x : X2), sw (FT (cty c) ea eb P I) x = FT (cty c) eb ea (fun k m => tau (cty c) • swP (poly 1 * P k (nm (cty c) - 1 - m))) I x / ms x
    have B2 I hI := sw_FT ht hI (B I hI)
    --> B2 : ∀ I < nI (cty c), L2 (sw fun x => FT (cty c) ea eb (KP (cty c) (cen c) P) I x / ms x + 2 * srcF c I x) ∧ ∀ᵐ (x : X2), sw (fun x => FT (cty c) ea eb (KP (cty c) (cen c) P) I x / ms x + 2 * srcF c I x) x = FT (cty c) eb ea (fun k m => tau (cty c) • swP (KP (cty c) (cen c) P k (nm (cty c) - 1 - m) + 2 • (poly 2 * prdP c k (nm (cty c) - 1 - m)))) I x / ms x
    have d2 k m := (dM k (nm (cty c)-1-m)).sw.smul (tau (cty c))
    --> d2 : ∀ (k m : ℕ), Deg (tau (cty c) • swP (poly 1 * P k (nm (cty c) - 1 - m))) (dg c k + 3)
    have d3 k m := (dB k (nm (cty c)-1-m)).sw.smul (tau (cty c))
    --> d3 : ∀ (k m : ℕ), Deg (tau (cty c) • swP (KP (cty c) (cen c) P k (nm (cty c) - 1 - m) + 2 • (poly 2 * prdP c k (nm (cty c) - 1 - m)))) (dg c k + 3)
    have q2 := proj_all ht eb_pos ea_pos d2 d3 A2 B2 0
    have q3 := (HasI.sum _ fun I hI => hasIp (FT_l2 ht (mem_range.1 hI) P) (lB I (mem_range.1 hI))).uq (row_eq ht (cen c) d dK (src_deg' h))
    --> q3 : (∑ i ∈ range (nI (cty c)), ip (FT (cty c) ea eb P i) fun x => FT (cty c) ea eb (KP (cty c) (cen c) P) i x / ms x + 2 * srcF c i x) = 16 * π ^ 2 * rowV (cty c) (dg c) (fun k m => co (P k m)) (fun k m => co (KP (cty c) (cen c) P k m)) fun k m => co (poly 2 * prdP c k m)
    simp only [QJ, zero_div, zero_mul, sub_zero] at q2
    simp only [QQ, sum_sub_distrib, QI_eq]; rw [q1, q2, q3, aJ, funext₂ eK, funext₂ e0, funext₂ e1, funext₂ (src_co h), eS, eS]; ring
  --> ⊢ ∑ i ∈ range (nI (cty c)), 912 * ∫ (x : X2), (FT (cty c) ea eb (fun k m => KP (cty c) (cen c) P k m + poly 2 * prdP c k m + poly 1 * nulP c k m) i x / ms x) ^ 2 * (ms x / (‖x 0‖ + ‖x 1‖)) ≤ π ^ 2 * …
  · rw [aE, funext₂ eR]; simp only [fun k m => (dR k m).cut fun _ _ _ => rfl]; /-> ⊢ … ≤ π ^ 2 * (13300 * resV (cty c) (dg c) (fun k m => co (KP (cty c) (cen c) P k m + poly 2 * prdP c k m + poly 1 * nulP c k m)) fun k m => co (KP (cty c) (cen c) P k m + poly 2 * prdP c k m + poly 1 * nulP c k m)) -/ exact r2
lemma MP_eq (F : Frame O) : F.MP = ∑ s ∈ range 3, 2*sn s/π^3 * ∑ a ∈ (range 5).filter (min · 2 = s), F.S1 (se s) (fk a) + ∑ c ∈ range 11, cwt c/π^2 * ∑ I ∈ range (nI (cty c)), F.S2 (cen c) (srcF c I) := by
  have V (f g : Space → ℝ) (a b : Fin 5) : V2 f g (O.φ a) (O.φ b) = nrm a * nrm b * ip (tp f g) (fs a b) := by
    simp only [V2, ip, ← integral_const_mul, Oφ, tp, fs]; congr 1; ext; /-> x✝ : XX 2  ⊢ f (x✝ 0) * g (x✝ 1) * (nrm ↑a * orb (↑a) (x✝ 0) * (nrm ↑b * orb (↑b) (x✝ 1)) / ‖x✝ 0 - x✝ 1‖) = nrm ↑a * nrm ↑b * (f (x✝ 0) * g (x✝ 1) * (orb (↑a) (x✝ 0) * orb (↑b) (x✝ 1) / ‖x✝ 0 - x✝ 1‖)) -/ ring
  have ε a : O.ε a = se (min a.1 2) := rfl
  unfold Frame.MP MP0; congr 1
  --> ⊢ 2 * ∑ a, ∑ p, Fk F.V p a ^ 2 / (F.ε (Sum.inr p) - F.ε (Sum.inl a)) = …
  · have K p (a : Fin 5) : Fk F.V p a = nrm a / π * ip (F.v p) (fk a) := by
      have l (b a c : Fin 5) := ct_l2 (orb_l2 b.2) (fs_l2 a.2 c.2)
      --> l : ∀ (b a c : Fin 5), L2 (ct (orb ↑b) (fs ↑a ↑c))
      unfold fk; rw [ip_sum _ (F.v p).l2 fun b => (l2add ((l b b a).const_mul 2) ((l b a b).const_mul (-1))).const_mul _, Fk, mul_sum]; refine sum_congr rfl fun b _ => ?_
      --> b : Fin 5;  x✝ : b ∈ univ
      --> ⊢ 2 * F.V (Sum.inr p) (Sum.inl b) a b - F.V (Sum.inr p) (Sum.inl b) b a = nrm ↑a / π * ip (F.v p).f fun x => sn (min (↑b) 2) * (2 * ct (orb ↑b) (fs ↑b ↑a) x + -1 * ct (orb ↑b) (fs ↑a ↑b) x)
      have T g : tp (O.φ b) g = fun x => nrm b * tp (orb b) g x := by ext; /-> x✝ : X2  ⊢ tp (O.φ b).f g x✝ = nrm ↑b * tp (orb ↑b) g x✝ -/ simp only [tp, Oφ, mul_assoc]
      rw [ip_smul, ip_add (F.v p).l2 ((l b b a).const_mul 2) ((l b a b).const_mul (-1)), ip_smul, ip_smul, ct_ip (orb_l2 b.2) (F.v p).l2 (fs_l2 b.2 a.2), ct_ip (orb_l2 b.2) (F.v p).l2 (fs_l2 a.2 b.2), ← (eq_div_iff pi_ne_zero).1 (nrm_sq b)]
      --> ⊢ … = nrm ↑a / π * (nrm ↑b ^ 2 * π * (2 * ip (tp (orb ↑b) (F.v p).f) (fs ↑b ↑a) + -1 * ip (tp (orb ↑b) (F.v p).f) (fs ↑a ↑b)))
      simp only [Frame.V, F.er, F.el, V2_sw (F.v p)]; simp only [V, T, ip_smul']; field_simp; /-> ⊢ nrm ↑b ^ 2 * nrm ↑a * (… - …) = nrm ↑b ^ 2 * nrm ↑a * (2 * ip (tp (orb ↑b) (F.v p).f) (fs ↑b ↑a) + -ip (tp (orb ↑b) (F.v p).f) (fs ↑a ↑b)) -/ ring
    have L (a : Fin 5) : ∑ p, Fk F.V p a^2 / (F.ε (.inr p) - F.ε (.inl a)) = sn (min a.1 2)/π^3 * F.S1 (se (min a.1 2)) (fk a) := by
      simp only [K, Frame.S1, mul_sum, mul_pow, div_pow, nrm_sq, F.εr, F.εl, ε]; congr! 1; /-> x✝ : Fin F.m;  a✝ : x✝ ∈ univ  ⊢ sn (min (↑a) 2) / π / π ^ 2 * ip (F.v x✝).f (fk ↑a) ^ 2 / (F.w x✝ - se (min (↑a) 2)) = sn (min (↑a) 2) / π ^ 3 * (ip (F.v x✝).f (fk ↑a) ^ 2 / (F.w x✝ - se (min (↑a) 2))) -/ ring
    simp only [L]; rw [← sum_range fun a => sn (min a 2)/π^3 * F.S1 (se (min a 2)) (fk a)]; red_s [sum_filter]; /-> ⊢ 2 * (0 + sn 0 / π ^ 3 * F.S1 (se 0) (fk 0) + sn 1 / π ^ 3 * F.S1 (se 1) (fk 1) + sn 2 / π ^ 3 * F.S1 (se 2) (fk 2) + sn 2 / π ^ 3 * F.S1 (se 2) (fk 3) + sn 2 / π ^ 3 * F.S1 (se 2) (fk 4)) = 0 + 2 * sn 0 / π ^ 3 * (0 + F.S1 (se 0) (fk 0) + 0 + 0 + 0 + 0) + 2 * sn 1 / π ^ 3 * (0 + 0 + F.S1 (se 1) (fk 1) + 0 + 0 + 0) + 2 * sn 2 / π ^ 3 * (0 + 0 + 0 + F.S1 (se 2) (fk 2) + F.S1 (se 2) (fk 3) + F.S1 (se 2) (fk 4)) -/ ring
  --> ⊢ ∑ p, ∑ q, ∑ a, ∑ b, F.V (Sum.inr p) (Sum.inr q) a b * (2 * F.V (Sum.inr p) (Sum.inr q) a b - F.V (Sum.inr p) (Sum.inr q) b a) / (F.ε (Sum.inr p) + F.ε (Sum.inr q) - (F.ε (Sum.inl a) + F.ε (Sum.inl b))) = …
  · simp only [Frame.S2, mul_sum _ _ (cwt _/_), sum_comm (s := range _) (t := (univ : Finset (Fin F.m)))]
    --> ⊢ … = ∑ x, ∑ y, ∑ x_1 ∈ range 11, ∑ i ∈ range (nI (cty x_1)), cwt x_1 / π ^ 2 * (F.me x y (srcF x_1 i) ^ 2 / (F.w x + F.w y - cen x_1))
    refine sum_congr rfl fun p _ => sum_congr rfl fun q _ => ?_
    --> p : Fin F.m;  x✝¹ : p ∈ univ;  q : Fin F.m;  x✝ : q ∈ univ
    --> ⊢ … = ∑ x ∈ range 11, ∑ i ∈ range (nI (cty x)), cwt x / π ^ 2 * (F.me p q (srcF x i) ^ 2 / (F.w p + F.w q - cen x))
    rw [eq_comm, sum_congr rfl fun c h => sum_congr rfl fun I k => by rw [(src_eq (mem_range.1 h) (mem_range.1 k)).2]]
    --> ⊢ ∑ c ∈ range 11, ∑ I ∈ range (nI (cty c)), cwt c / π ^ 2 * ((∑ i ∈ range 3, PL0 c I i * F.me p q (fs (PL1 c I i) (PL2 c I i))) ^ 2 / (F.w p + F.w q - cen c)) = …
    trans ∑ a ∈ range 5, ∑ b ∈ range 5, nrm a^2 * nrm b^2 * F.me p q (fs a b) * (2 * F.me p q (fs a b) - F.me p q (fs b a)) / (F.w p + F.w q - (se (min a 2) + se (min b 2)))
    --> ⊢ … = ∑ a ∈ range 5, ∑ b ∈ range 5, nrm a ^ 2 * nrm b ^ 2 * F.me p q (fs a b) * (2 * F.me p q (fs a b) - F.me p q (fs b a)) / (F.w p + F.w q - (se (min a 2) + se (min b 2)))
    · generalize F.w p + F.w q = w
      --> w : ℝ
      --> ⊢ ∑ c ∈ range 11, ∑ I ∈ range (nI (cty c)), cwt c / π ^ 2 * (… / (w - cen c)) = ∑ a ∈ range 5, ∑ b ∈ range 5, … / (w - (se (min a 2) + se (min b 2)))
      red_s [nrm_sq, cty, nI, PL0, PL1, PL2, cwt, cen, sn, se]; ring
    --> ⊢ ∑ a ∈ range 5, ∑ b ∈ range 5, nrm a ^ 2 * nrm b ^ 2 * F.me p q (fs a b) * (2 * F.me p q (fs a b) - F.me p q (fs b a)) / (F.w p + F.w q - (se (min a 2) + se (min b 2))) = …
    · simp only [sum_range, Frame.V, F.er, V, F.εr, F.εl, ε, Frame.me]; congr! 2; ring
def chanV (c : ℕ) (U : ℕ → ℕ → Arr) := errV (16*cwt c*aJ c U) (13300*cwt c*aE c U) (aux 35 c)
theorem final (H : ∀ c, ∃ U : ℕ → ℕ → Arr, Numerics.chan c = chanV c fun k m => cut (dg c k) (U k m)) {lo hi : ℝ} (a : Numerics.mid + Numerics.err < hi) (b : lo < Numerics.mid - Numerics.err) (z : hi ≤ 0) : Claim lo ∧ ¬Claim hi := by
  choose U H using H
  --> U : ℕ → ℕ → ℕ → Arr;  H : ∀ (c : ℕ), Numerics.chan c = chanV c fun k m => cut (dg c k) (U c k m)
  have E1 := Enc.sum (range 3) fun s h => ((sing_enc (mem_range.1 h)).smul (t := 2*sn s/π^3) (by have := sn_pos s; positivity)).cg (K := 128*sn s*Numerics.sing s 1 0 0 0 1 2) (e := 1920*sn s*Numerics.sing s 0 1 1 0 1 1) (by field_simp; ring) (le_of_eq (by field_simp; /-> s : ℕ;  h : s ∈ range 3  ⊢ 2 * sn s * 15 * 64 * Numerics.sing s 0 1 1 0 1 1 = sn s * Numerics.sing s 0 1 1 0 1 1 * 1920 -/ ring))
  --> E1 : Enc O (fun F => ∑ i ∈ range 3, 2 * sn i / π ^ 3 * ∑ a ∈ range 5 with min a 2 = i, F.S1 (se i) (fk a)) (∑ i ∈ range 3, 128 * sn i * Numerics.sing i 1 0 0 0 1 2) (∑ i ∈ range 3, 1920 * sn i * Numerics.sing i 0 1 1 0 1 1)
  have E2 := Enc.sum (range 11) fun c h => ((chan_enc (mem_range.1 h) (U c)).smul (t := cwt c/π^2) (by unfold cwt; positivity)).cg (K := 16*cwt c*aJ c fun k m => cut (dg c k) (U c k m)) (e := 13300*cwt c*aE c fun k m => cut (dg c k) (U c k m)) (by field_simp) (le_of_eq (by field_simp))
  --> E2 : Enc O (fun F => ∑ i ∈ range 11, cwt i / π ^ 2 * ∑ I ∈ range (nI (cty i)), F.S2 (cen i) (srcF i I)) (∑ i ∈ range 11, 16 * cwt i * aJ i fun k m => cut (dg i k) (U i k m)) (∑ i ∈ range 11, 13300 * cwt i * aE i fun k m => cut (dg i k) (U i k m))
  have E := E1.add E2
  simp only [← MP_eq] at E
  --> E : Enc O (fun F => F.MP) (∑ i ∈ range 3, 128 * sn i * Numerics.sing i 1 0 0 0 1 2 + ∑ i ∈ range 11, 16 * cwt i * aJ i fun k m => cut (dg i k) (U i k m)) (∑ i ∈ range 3, 1920 * sn i * Numerics.sing i 0 1 1 0 1 1 + ∑ i ∈ range 11, 13300 * cwt i * aE i fun k m => cut (dg i k) (U i k m))
  have B (n) (J E m : ℕ → ℝ) (e : ℕ → ℝ) (h : ∀ i, e i = errV (J i) (E i) (m i)) : ∑ i ∈ range n, J i ≤ ∑ i ∈ range n, m i + ∑ i ∈ range n, e i ∧ ∑ i ∈ range n, m i - ∑ i ∈ range n, e i ≤ ∑ i ∈ range n, J i - ∑ i ∈ range n, E i := by
    simp only [← sum_add_distrib, ← sum_sub_distrib, h, errV]
    --> ⊢ ∑ i ∈ range n, J i ≤ ∑ x ∈ range n, (m x + (|J x - E x / 2 - m x| + E x / 2)) ∧ ∑ x ∈ range n, (m x - (|J x - E x / 2 - m x| + E x / 2)) ≤ ∑ x ∈ range n, (J x - E x)
    constructor <;> refine sum_le_sum fun i _ => ?_ <;> linarith [le_abs_self (J i - E i/2 - m i), neg_abs_le (J i - E i/2 - m i)]
  obtain ⟨b1,b2⟩ := B 3 (fun s => 128*sn s*Numerics.sing s 1 0 0 0 1 2) (fun s => 1920*sn s*Numerics.sing s 0 1 1 0 1 1) (aux 39) Numerics.serr fun _ => rfl
  --> b1 : ∑ i ∈ range 3, 128 * sn i * Numerics.sing i 1 0 0 0 1 2 ≤ ∑ i ∈ range 3, aux 39 i + ∑ i ∈ range 3, Numerics.serr i
  --> b2 : ∑ i ∈ range 3, aux 39 i - ∑ i ∈ range 3, Numerics.serr i ≤ ∑ i ∈ range 3, 128 * sn i * Numerics.sing i 1 0 0 0 1 2 - ∑ i ∈ range 3, 1920 * sn i * Numerics.sing i 0 1 1 0 1 1
  obtain ⟨b3,b4⟩ := B 11 _ _ (aux 35) Numerics.chan H
  --> b3 : (∑ i ∈ range 11, 16 * cwt i * aJ i fun k m => cut (dg i k) (U i k m)) ≤ ∑ i ∈ range 11, aux 35 i + ∑ i ∈ range 11, Numerics.chan i
  --> b4 : ∑ i ∈ range 11, aux 35 i - ∑ i ∈ range 11, Numerics.chan i ≤ (∑ i ∈ range 11, 16 * cwt i * aJ i fun k m => cut (dg i k) (U i k m)) - ∑ i ∈ range 11, 13300 * cwt i * aE i fun k m => cut (dg i k) (U i k m)
  have e : Numerics.err = ∑ s ∈ range 3, Numerics.serr s + ∑ c ∈ range 11, Numerics.chan c := by simp only [Numerics.err, sum_range_succ, sum_range_zero, zero_add, add_assoc]
  obtain ⟨x,x1,x2⟩ := exists_between a
  --> x : ℝ;  x1 : Numerics.mid + Numerics.err < x;  x2 : x < hi
  rw [e, Numerics.mid] at x1 b
  --> b : lo < ∑ s ∈ range 3, aux 39 s + ∑ c ∈ range 11, aux 35 c - (∑ s ∈ range 3, Numerics.serr s + ∑ c ∈ range 11, Numerics.chan c)
  --> x1 : ∑ s ∈ range 3, aux 39 s + ∑ c ∈ range 11, aux 35 c + (∑ s ∈ range 3, Numerics.serr s + ∑ c ∈ range 11, Numerics.chan c) < x
  have := E.fin (lo := -x) (hi := -lo) (by linarith) (by linarith) (by linarith)
  --> this : - -lo ≤ quantity ∧ quantity ≤ - -x
  unfold Claim; /-> ⊢ lo ≤ quantity ∧ ¬hi ≤ quantity -/ constructor <;> linarith [this.1, this.2]
end
end

/-! ## Agreement with numerics.py -/
section
open Numerics (cty dg ea eb nm) in
set_option maxHeartbeats 100000 in
lemma chan_eq (c : ℕ) : ∃ U : ℕ → ℕ → Arr, Numerics.chan c = chanV c fun k m => cut (dg c k) (U k m) := by
  suffices ∀ z, Numerics.chan c = z → ∃ U : ℕ → ℕ → Arr, z = chanV c fun k m => cut (dg c k) (U k m) from this _ rfl
  --> ⊢ ∀ (z : ℝ), Numerics.chan c = z → ∃ U, z = chanV c fun k m => cut (dg c k) (U k m)
  intro z h
  --> z : ℝ;  h : Numerics.chan c = z
  unfold Numerics.chan at h
  extract_lets -underBinder -merge +onlyGivenNames y C0 C1 C2 C3 U D1 D2 MU KU row RS RC rrow resid MB MS pr1 pr2 J E at h
  --> y : ℕ;  C0 C1 C2 C3 U : ℕ → ℕ → ℕ → ℕ → ℕ → ℝ;  D1 : ℕ → ℕ → ℕ → ℕ → ℕ → ℕ → ℝ
  --> D2 : ℕ → ℕ → ℕ → ℕ → ℕ → ℕ → ℕ → ℝ;  MU KU : ℕ → ℕ → ℕ → ℕ → ℕ → ℝ;  row : ℕ → ℕ → ℝ
  --> RS RC : ℕ → ℕ → ℕ → ℕ → ℕ → ℝ;  rrow : ℕ → ℕ → ℝ;  resid : ℝ;  MB MS : ℕ → ℕ → ℕ → ℕ → ℕ → ℕ → ℝ
  --> pr1 pr2 : ℕ → ℝ;  J E : ℝ;  h : |J - E / 2 - Numerics.aux 35 c| + E / 2 = z
  suffices z = chanV c U from ⟨fun k m i j l => if 2*m < nm y then C3 k m i j l else Numerics.csg c * C3 k 0 j i l, this⟩
  rw [← h]; clear h; clear_value U
  --> ⊢ |J - E / 2 - Numerics.aux 35 c| + E / 2 = chanV c U
  have a1 : MU = aMU c U := rfl
  have a2 : D1 = fun f k m => dop (ea k) (eb k) f (U k m) := rfl
  have a3 : D2 = fun e f k m => dop (ea k) (eb k) e (D1 f k m) := rfl
  have a4 : KU = aKU c U := by unfold KU aKU; rw [a3, a2, a1]; rfl
  have a5 : MB = aM c U := by unfold MB aM; rw [a4, a1]; /-> ⊢ (fun w k m i j l => if i + j + l < dg c k + 3 then if w = 0 then aMU c U k m i j l else aKU c U k m i j l + 2 * Numerics.src c k m i j l else 0) = fun w k m => cut (dg c k + 3) fun i j l => if w = 0 then aMU c U k m i j l else aKU c U k m i j l + 2 * Numerics.src c k m i j l -/ rfl
  have a6 : MS = fun w => aS y (MB w) := rfl
  have a7 : resid = aE c U := by
    unfold aE aRS; rw [← a4]; clear_value KU; /-> ⊢ resid = resV (cty c) (dg c) (fun k m => cut (dg c k + 3) (cut (dg c k + 3) fun i j l => KU k m i j l + Numerics.src c k m i j l + mulT 1 (Numerics.nul c k m) i j l)) fun k m => cut (dg c k + 3) fun i j l => KU k m i j l + Numerics.src c k m i j l + mulT 1 (Numerics.nul c k m) i j l -/ rfl
  have a8 : pr1 = fun v => prv y v ea eb (dg c) (MB 0) (MB 1) 4 := by clear_value MB; rfl
  have a9 : pr2 = fun v => prv y v eb ea (dg c) (MS 0) (MS 1) 0 := by clear_value MS; rfl
  have b1 : ∑ k ∈ range 17, ∑ m ∈ range (nm y), row k m = rowV y (dg c) U KU (Numerics.src c) := by clear_value KU; rfl
  unfold J E chanV errV aJ
  rw [b1, a7, a8, a9, a6, a5, a4]
end
end Ne10
end

theorem main : Facts → Claim (-15.90815920998020795299986174172959737879064644252462231648982042) ∧ ¬Claim (-15.90815920998020795299986174172959737879064644252462231253177810) :=
  fun h => Ne10.final Ne10.chan_eq h.1 h.2.1 (by norm_num)
```
